# Mn²⁰⁺: fourth level: bounds proved in Lean

## Problem

I want rigorous lower and upper bounds on the fourth lowest energy level, in hartree, of the manganese ion Mn²⁰⁺, among states with the symmetry ²S (total spin 1/2, total orbital angular momentum 0 and even parity). Each multiplet counts as one level. The Hamiltonian is the nonrelativistic Coulomb one, with a fixed point nucleus.

## Result

The exact value is between -765.7408 and -765.7135099999. The bounds differ by 0.0036% of the size of the lower one.

## The claim in Lean 4

```lean
import Mathlib

open MeasureTheory

abbrev Space := EuclideanSpace ℝ (Fin 3)

/-- `N` quantum particles: their masses, their potential energy, and a condition on their wave function. -/
structure Particles (N : ℕ) where
  mass : Fin N → ℝ
  potential : (Fin N → Space) → ℝ
  Allowed : ((Fin N → Space) → ℝ) → Prop

def Particles.IsState {N : ℕ} (S : Particles N) (ψ : (Fin N → Space) → ℝ) : Prop :=
  ContDiff ℝ (⊤ : ℕ∞) ψ ∧ HasCompactSupport ψ ∧ S.Allowed ψ ∧ ∫ x, ψ x ^ 2 = 1

noncomputable def kinetic {N : ℕ} (mass : Fin N → ℝ) (ψ : (Fin N → Space) → ℝ)
    (x : Fin N → Space) : ℝ :=
  ∑ i, ∑ k, fderiv ℝ ψ x (Pi.single i (EuclideanSpace.single k 1)) ^ 2 / (2 * mass i)

noncomputable def Particles.energy {N : ℕ} (S : Particles N) (ψ : (Fin N → Space) → ℝ) : ℝ :=
  ∫ x, (kinetic S.mass ψ x + S.potential x * ψ x ^ 2)

noncomputable def Particles.groundEnergy {N : ℕ} (S : Particles N) : ℝ :=
  sInf (S.energy '' {ψ | S.IsState ψ})

/-- The Pauli principle for electrons, of which the first `up` have spin up and the rest spin down. -/
def Pauli {N : ℕ} (up : ℕ) (ψ : (Fin N → Space) → ℝ) : Prop :=
  ∀ i j : Fin N, i ≠ j → (i.val < up ↔ j.val < up) → ∀ x, ψ (x ∘ Equiv.swap i j) = -ψ x

/-- The Coulomb energy of electrons at `x`, among nuclei given as (charge, position). -/
noncomputable def coulomb {N : ℕ} (nuclei : List (ℝ × Space)) (x : Fin N → Space) : ℝ :=
  ∑ i, ((∑ j ∈ Finset.Iio i, 1 / ‖x i - x j‖) - (nuclei.map fun n => n.1 / ‖x i - n.2‖).sum)

/-- The Coulomb repulsion of the nuclei, with each pair counted once. -/
noncomputable def nuclearRepulsion : List (ℝ × Space) → ℝ
  | [] => 0
  | n :: rest => (rest.map fun m => n.1 * m.1 / ‖n.2 - m.2‖).sum + nuclearRepulsion rest

/-- `N` electrons, `up` of them with spin up, among fixed nuclei. -/
noncomputable def molecule (N up : ℕ) (nuclei : List (ℝ × Space)) : Particles N where
  mass _ := 1
  potential x := coulomb nuclei x + nuclearRepulsion nuclei
  Allowed := Pauli up

/-- The same particles, with a further condition on their wave function. -/
def Particles.restrict {N : ℕ} (S : Particles N) (P : ((Fin N → Space) → ℝ) → Prop) : Particles N :=
  { S with Allowed := fun ψ => S.Allowed ψ ∧ P ψ }

/-- The same particles, with `V` added to their potential energy. -/
def Particles.perturb {N : ℕ} (S : Particles N) (V : (Fin N → Space) → ℝ) : Particles N :=
  { S with potential := fun x => S.potential x + V x }

/-- The energy levels, by the min-max principle. They are counted from 0, with multiplicity. -/
noncomputable def Particles.level {N : ℕ} (S : Particles N) (k : ℕ) : ℝ :=
  sInf {E | ∃ ψ : Fin (k + 1) → (Fin N → Space) → ℝ, ∀ c : Fin (k + 1) → ℝ, ∑ a, c a ^ 2 = 1 →
    S.IsState (∑ a, c a • ψ a) ∧ S.energy (∑ a, c a • ψ a) ≤ E}

noncomputable def mean {N : ℕ} (f ψ : (Fin N → Space) → ℝ) : ℝ :=
  ∫ x, f x * ψ x ^ 2

/-- The value of `A` in the ground state, or its least value if there are several: the lower limit of
`A ψ` as the energy of `ψ` tends to the lowest. -/
noncomputable def Particles.groundValue {N : ℕ} (S : Particles N) (A : ((Fin N → Space) → ℝ) → ℝ) : ℝ :=
  sSup {a | ∃ ε > 0, ∀ ψ, S.IsState ψ → S.energy ψ ≤ S.groundEnergy + ε → a ≤ A ψ}

/-- Fock's condition that the spin can't be raised. With `Pauli up`, it makes the total spin exactly `up - N / 2`. -/
def PureSpin {N : ℕ} (up : ℕ) (ψ : (Fin N → Space) → ℝ) : Prop :=
  ∀ j : Fin N, up ≤ j.val → ∀ x, ψ x = ∑ i : Fin N with i.val < up, ψ (x ∘ Equiv.swap i j)

/-- Applying `g` to all the positions at once multiplies `ψ` by `s`. -/
def HasSign {N : ℕ} (g : Space → Space) (s : ℝ) (ψ : (Fin N → Space) → ℝ) : Prop :=
  ∀ x, ψ (g ∘ x) = s * ψ x

/-- The rate of change of `ψ` as all the positions turn from axis `a` towards axis `b`. -/
noncomputable def turn {N : ℕ} (a b : Fin 3) (ψ : (Fin N → Space) → ℝ) (x : Fin N → Space) : ℝ :=
  fderiv ℝ ψ x fun i => EuclideanSpace.single b (x i a) - EuclideanSpace.single a (x i b)

/-- `ψ` has the total orbital angular momentum `L`. -/
def HasOrbitalMomentum {N : ℕ} (L : ℕ) (ψ : (Fin N → Space) → ℝ) : Prop :=
  ∀ x, turn 0 1 (turn 0 1 ψ) x + turn 1 2 (turn 1 2 ψ) x + turn 2 0 (turn 2 0 ψ) x =
    -((L : ℝ) * (L + 1)) * ψ x

noncomputable def nuclei : List (ℝ × Space) :=
  [(25, !₂[0, 0, 0])]

noncomputable def states : Particles 5 :=
  (molecule 5 3 nuclei).restrict fun ψ =>
    PureSpin 3 ψ ∧
    HasOrbitalMomentum 0 ψ ∧
    HasSign (fun r => -r) 1 ψ

noncomputable def quantity : ℝ :=
  states.level 3

def Claim (bound : ℝ) : Prop :=
  bound ≤ quantity
```

## Numerical facts

These assertions were checked in ball arithmetic. The proof assumes them, as the proposition `Facts` about exact real numbers, with their definitions in the namespace `Numerics`. A body of `...` stands for an array in the certificate.

```python
bits = 640
def lo(a: Nat) -> Nat: ...
def yn(a: Nat) -> Nat: ...
def ye(a: Nat, j: Nat, i: Nat) -> Nat: ...
def yc(a: Nat, j: Nat) -> Real: ...
def jt(g: Nat, a: Nat, r: Nat) -> Nat: ...
def jc(g: Nat, a: Nat, r: Nat) -> Real: ...
def dl(a: Nat, b: Nat) -> Real:
    return real(1) if a == b else real(0)
def nd(a: Nat, b: Nat) -> Nat:
    return 1 if a == b else 0
# rd(b, x) is x. In ball arithmetic it shortens the midpoint and widens the radius to match, which makes later products fast.
B1 = real(2) ** 602
B2 = real(2) ** 592
def rd(b: Real, x: Real) -> Real:
    return x + b - b
# ---- spherical harmonics
assert all(lo(a) * lo(a) <= a and a < lo(a) * lo(a) + 2 * lo(a) + 1 for a in range(169))
assert all(ye(a, j, 0) + ye(a, j, 1) + ye(a, j, 2) == lo(a) for a in range(169) for j in range(yn(a)))
assert all(sum(yc(a, j) * ye(a, j, i) * (ye(a, j, i) - 1) if ye(a, j, 0) - nd(i, 0) - nd(i, 0) == p and ye(a, j, 1) - nd(i, 1) - nd(i, 1) == q else real(0) for j in range(yn(a)) for i in range(3)) == 0 for a in range(169) for p in range(13) for q in range(13))
@table(50)
def df(n: Nat) -> Real:
    return real(1) if n == 0 else real(0) if n == 1 else real(n - 1) * df(n - 2)
@table(50)
def dn(n: Nat) -> Real:
    return real(1) if n < 2 else real(n + 1) * dn(n - 2)
@table(169, 20, 20, 20)
def Mo(a: Nat, p: Nat, q: Nat, r: Nat) -> Real:
    return sum(yc(a, j) * (df(ye(a, j, 0) + p) * df(ye(a, j, 1) + q) * df(ye(a, j, 2) + r)) for j in range(yn(a)))
@table(169, 169)
def Ov(a: Nat, b: Nat) -> Real:
    return sum(yc(b, j) * Mo(a, ye(b, j, 0), ye(b, j, 1), ye(b, j, 2)) for j in range(yn(b)))
assert all(0 < Ov(a, a) and all(a == b or Ov(a, b) == 0 for b in range(169)) for a in range(169))
@table(169)
def nr(a: Nat) -> Real:
    return sqrt(Ov(a, a) / dn(lo(a) + lo(a)))
@table(169, 49, 169)
def Gi(a: Nat, b: Nat, c: Nat) -> Real:
    return sum(yc(a, i) * sum(yc(b, j) * Mo(c, ye(a, i, 0) + ye(b, j, 0), ye(a, i, 1) + ye(b, j, 1), ye(a, i, 2) + ye(b, j, 2)) for j in range(yn(b))) for i in range(yn(a)))
@table(169, 49, 169)
def G(a: Nat, b: Nat, c: Nat) -> Real:
    return Gi(a, b, c) / dn(lo(a) + lo(b) + lo(c)) / (nr(a) * nr(b) * nr(c))
def ok(a: Nat, b: Nat, k: Nat) -> Nat:
    return 1 if k <= a + b and a <= k + b and b <= k + a and (a + b + k) % 2 == 0 else 0
assert all(ok(lo(a), lo(b), lo(c)) == 1 or Gi(a, b, c) == 0 for a in range(169) for b in range(49) for c in range(169))
def Jm(u: Nat, v: Nat, a: Nat, b: Nat) -> Real:
    return sum(yc(a, j) * ye(a, j, v) * Mo(b, ye(a, j, 0) - nd(v, 0) + nd(u, 0), ye(a, j, 1) - nd(v, 1) + nd(u, 1), ye(a, j, 2) - nd(v, 2) + nd(u, 2)) for j in range(yn(a)))
assert all(8 * (Jm(g, (g + 1) % 3, a, b) - Jm((g + 1) % 3, g, a, b)) == sum(jc(g, a, r) * Ov(b, jt(g, a, r)) for r in range(2)) for g in range(3) for a in range(49) for b in range(169))
def kk(a: Nat, c: Nat, i: Nat) -> Nat:
    return a + c - 2 * i
def gm(a: Nat, c: Nat, i: Nat, m: Nat) -> Nat:
    return kk(lo(a), lo(c), i) * kk(lo(a), lo(c), i) + m
def A2(a: Nat, c: Nat, b: Nat, d: Nat, i: Nat) -> Real:
    return sum(G(a, c, gm(a, c, i, m)) * G(b, d, gm(a, c, i, m)) for m in range(2 * kk(lo(a), lo(c), i) + 1))
@table(49, 49, 169)
def gz(a: Nat, b: Nat, c: Nat) -> Nat:
    return 0 if Gi(a, b, c) == 0 else 1
# ---- tuples
def sel(i: Nat, a: Nat, b: Nat, c: Nat, d: Nat, e: Nat) -> Nat:
    return a if i == 0 else b if i == 1 else c if i == 2 else d if i == 3 else e
def s0(a: Nat, b: Nat, c: Nat) -> Nat:
    return min(a, min(b, c))
def s2(a: Nat, b: Nat, c: Nat) -> Nat:
    return max(a, max(b, c))
def s1(a: Nat, b: Nat, c: Nat) -> Nat:
    return max(min(a, b), min(max(a, b), c))
def lt(a: Nat, b: Nat) -> Nat:
    return 1 if a < b else 0
def sgn(a: Nat, b: Nat, c: Nat, d: Nat, e: Nat) -> Real:
    return real(0) if a == b or a == c or b == c or d == e else real(1) if (lt(b, a) + lt(c, a) + lt(c, b) + lt(e, d)) % 2 == 0 else -real(1)
def up(m: Nat, i: Nat, x: Nat, a: Nat) -> Nat:
    return x if m == i else a
# ---- basis U
beU = 36.0
EU = -765.71351
DU = 34
DPU = 72
DQU = 72
NSU = 51
NUU = 176
MU = 301
NKU = 4
LPU = 7
def npU(l: Nat) -> Nat: ...
def lsU(s: Nat) -> Nat: ...
def nsU(s: Nat) -> Nat: ...
def sidU(l: Nat, n: Nat) -> Nat: ...
def shU(a: Nat) -> Nat: ...
def alU(a: Nat) -> Nat: ...
def oidU(s: Nat, a: Nat) -> Nat: ...
def uiU(s: Nat, i: Nat) -> Nat: ...
def cuU(u: Nat) -> Nat: ...
def iuU(u: Nat) -> Nat: ...
def coU(l: Nat, n: Nat, j: Nat) -> Real: ...
def joU(g: Nat, a: Nat, r: Nat) -> Nat:
    return oidU(shU(a), jt(g, alU(a), r))
assert all(shU(a) < NSU and alU(a) < LPU * LPU and lo(alU(a)) == lsU(shU(a)) and oidU(shU(a), alU(a)) == a for a in range(MU))
assert all(lsU(s) < LPU and nsU(s) < npU(lsU(s)) and sidU(lsU(s), nsU(s)) == s and all(cuU(uiU(s, i)) == s and iuU(uiU(s, i)) == i for i in range(lsU(s) + 1)) for s in range(NSU))
assert all(joU(g, a, r) < MU and shU(joU(g, a, r)) == shU(a) and alU(joU(g, a, r)) == jt(g, alU(a), r) for g in range(3) for a in range(MU) for r in range(2))
@table(4, 2 * DPU + DQU + 9)
def mmU(t: Nat, n: Nat) -> Real:
    return factorial(n) / (t * beU) ** (n + 1)
@table(13, DPU, DPU)
def lagU(l: Nat, n: Nat, t: Nat) -> Real:
    return real(0) if t < l or n + l < t else sqrt(factorial(n) / factorial(n + 2 * l + 2) * beU ** 3) * beU ** t * (-1) ** (t - l) * choose(n + 2 * l + 2, n + l - t) / factorial(t - l)
@table(LPU, 14, DU)
def rawU(l: Nat, n: Nat, t: Nat) -> Real:
    return sum(coU(l, n, j) * lagU(l, j, t) for j in range(DU - l))
@table(LPU, 14, 14)
def S0U(l: Nat, n: Nat, m: Nat) -> Real:
    return sum(rawU(l, n, i) * rawU(l, m, j) * mmU(1, i + j + 2) for i in range(DU) for j in range(DU))
@table(LPU, 14, 14)
def gsU(l: Nat, n: Nat, t: Nat) -> Real:
    return dl(n, t) - sum(sum(dl(n, i) * gsU(l, m, j) * S0U(l, i, j) for i in range(14) for j in range(14)) / sum(gsU(l, m, i) * gsU(l, m, j) * S0U(l, i, j) for i in range(14) for j in range(14)) * gsU(l, m, t) for m in range(n))
@table(LPU, 14)
def gnU(l: Nat, m: Nat) -> Real:
    return sum(gsU(l, m, i) * gsU(l, m, j) * S0U(l, i, j) for i in range(14) for j in range(14))
assert all(0 < gnU(l, n) for l in range(LPU) for n in range(npU(l)))
@table(NSU, DU)
def PU(s: Nat, t: Nat) -> Real:
    return sum(gsU(lsU(s), nsU(s), i) * rawU(lsU(s), i, t) for i in range(14)) / sqrt(gnU(lsU(s), nsU(s)))
def hmoU(l: Nat, i: Nat, j: Nat) -> Real:
    return (real(i) * j + real(l) * (real(l) + 1)) / 2 * mmU(1, i + j) - (beU * (real(i) + j) / 4 + 25) * mmU(1, i + j + 1) + beU ** 2 / 8 * mmU(1, i + j + 2)
@table(NSU, NSU)
def hrU(s: Nat, u: Nat) -> Real:
    return sum(PU(s, i) * PU(u, j) * hmoU(lsU(s), i, j) for i in range(DU) for j in range(DU))
def hmU(a: Nat, c: Nat) -> Real:
    return hrU(shU(a), shU(c)) if alU(a) == alU(c) else real(0)
@table(NSU, NSU, 2 * DU)
def rhoU(s: Nat, u: Nat, t: Nat) -> Real:
    return sum(PU(s, i) * PU(u, t - i) if i <= t and t - i < DU else real(0) for i in range(DU))
@table(3, 14, DPU + DQU + 6)
def JEU(t: Nat, k: Nat, q: Nat) -> Real:
    return ((log((real(t) + 1) / t) if q == 0 else mmU(t, q - 1) - mmU(t + 1, q - 1)) if k == 0 else (1 / real(k) - t * beU * JEU(t, k - 1, 0) if q == 0 else k * JEU(t, k - 1, q - 1) - mmU(t + 1, q - 1))) / beU
@table(14, DPU)
def yaU(k: Nat, p: Nat) -> Real:
    return mmU(1, p + k) / mmU(1, k) / (2 * real(k) + 1)
@table(14, DPU, DPU)
def ybU(k: Nat, p: Nat, j: Nat) -> Real:
    return ((mmU(1, p - k - 1) / mmU(1, j - k) if k <= j else real(0)) - mmU(1, p + k) / mmU(1, j + k + 1)) / beU / (2 * real(k) + 1) if j < p else real(0)
@table(14, DPU, DQU)
def K1U(k: Nat, p: Nat, q: Nat) -> Real:
    return yaU(k, p) * JEU(1, k, q) + sum(ybU(k, p, j) * mmU(2, j + q) for j in range(DPU))
@table(NSU, NUU, 2 * DU)
def RhU(s: Nat, u: Nat, q: Nat) -> Real:
    return sum(rhoU(s, cuU(u), p) * K1U(kk(lsU(s), lsU(cuU(u)), iuU(u)), p + 2, q + 2) for p in range(2 * DU))
@table(NSU, NUU, NSU, NSU)
def RtU(s: Nat, u: Nat, b: Nat, d: Nat) -> Real:
    return rd(B1, sum(RhU(s, u, q) * rhoU(b, d, q) for q in range(2 * DU))) if b <= d and iuU(u) <= lsU(s) and ok(lsU(b), lsU(d), kk(lsU(s), lsU(cuU(u)), iuU(u))) == 1 else real(0)
@table(LPU * LPU, LPU * LPU, LPU * LPU, LPU * LPU, LPU)
def AtU(a: Nat, c: Nat, b: Nat, d: Nat, i: Nat) -> Real:
    return rd(B1, A2(a, c, b, d, i)) if i < min(lo(a), lo(c)) + 1 else real(0)
@table(LPU * LPU, LPU * LPU, LPU * LPU, LPU * LPU)
def anU(a: Nat, c: Nat, b: Nat, d: Nat) -> Nat:
    return nd(a, c) * nd(b, d) + sum(gz(a, c, gm(a, c, i, m)) * gz(b, d, gm(a, c, i, m)) for i in range(min(lo(a), lo(c)) + 1) for m in range(2 * kk(lo(a), lo(c), i) + 1))
def VmU(a: Nat, b: Nat, c: Nat, d: Nat) -> Real:
    return sum(AtU(alU(a), alU(c), alU(b), alU(d), i) * RtU(shU(a), uiU(shU(c), i), min(shU(b), shU(d)), max(shU(b), shU(d))) for i in range(min(lo(alU(a)), lo(alU(c))) + 1))
def KmU(a: Nat, b: Nat, c: Nat, d: Nat) -> Real:
    return VmU(a, b, c, d) + ((hmU(a, c) * dl(b, d) + hmU(b, d) * dl(a, c)) / 4 - EU / 10 * (dl(a, c) * dl(b, d))) if a == c or b == d else VmU(a, b, c, d)
# ---- trial functions U
def ntU(k: Nat) -> Nat: ...
def t0U(k: Nat) -> Nat: ...
def tpU(t: Nat, m: Nat) -> Nat: ...
def vwU(t: Nat, w: Nat) -> Real: ...
def bcU(h: Nat) -> Nat: ...
def boU(h: Nat) -> Nat: ...
def lxU(p: Nat) -> Nat: ...
def lyU(p: Nat) -> Nat: ...
def h3U(k: Nat, a: Nat, b: Nat, c: Nat) -> Nat:
    return (((k * MU + a) * MU + b) * MU + c) % 16777213
def hsU(k: Nat, i: Nat, j: Nat, a: Nat, b: Nat, c: Nat, d: Nat, e: Nat) -> Nat:
    return h3U(3 * k, s2(a, b, c), s1(a, b, c), s0(a, b, c)) if i == 3 else h3U(3 * k + 1, max(b if i == 0 else a, b if i == 2 else c), min(b if i == 0 else a, b if i == 2 else c), e if j == 3 else d) if 3 <= j else h3U(3 * k + 2, sel(3 - i - j, a, b, c, d, e), max(d, e), min(d, e))
@table(16777213)
def ofU(h: Nat) -> Nat:
    return 0 if h == 0 else ofU(h - 1) + bcU(h - 1)
def tuU(k: Nat, t: Nat, m: Nat) -> Nat:
    return tpU(t0U(k) + t, m)
def cdU(k: Nat, a: Nat, b: Nat, c: Nat, d: Nat, e: Nat) -> Nat:
    return ((((k * 512 + a) * 512 + b) * 512 + c) * 512 + d) * 512 + e
@table(t0U(NKU))
def tcU(t: Nat) -> Nat:
    return cdU(sum(lt(t0U(k + 1), t + 1) for k in range(NKU)), tpU(t, 0), tpU(t, 1), tpU(t, 2), tpU(t, 3), tpU(t, 4))
def bsU(n: Nat, x: Nat, s: Nat) -> Nat:
    return s if n == 0 else bsU(n // 2, x, s + n if s + n < t0U(NKU) and tcU(s + n) <= x else s)
def fndU(k: Nat, a: Nat, b: Nat, c: Nat, d: Nat, e: Nat) -> Nat:
    h = boU(cdU(k, a, b, c, d, e) // 512 % 4194301)
    return bsU(h % 1048576, cdU(k, a, b, c, d, e), h // 1048576) - t0U(k)
@table(t0U(NKU), 2)
def vlU(t: Nat, w: Nat) -> Real:
    return vwU(t, 0) + vwU(t, 1) if w == 0 else rd(B2, (vwU(t, 0) + vwU(t, 1)) / (nr(alU(tpU(t, 0))) * nr(alU(tpU(t, 1))) * nr(alU(tpU(t, 2))) * nr(alU(tpU(t, 3))) * nr(alU(tpU(t, 4)))))
def x1U(w: Nat, k: Nat, a: Nat, b: Nat, c: Nat, d: Nat, e: Nat) -> Real:
    t = fndU(k, a, b, c, d, e)
    return vlU(t0U(k) + t, w) if t < ntU(k) and tuU(k, t, 0) == a and tuU(k, t, 1) == b and tuU(k, t, 2) == c and tuU(k, t, 3) == d and tuU(k, t, 4) == e else real(0)
def phU(w: Nat, k: Nat, a: Nat, b: Nat, c: Nat, d: Nat, e: Nat) -> Real:
    return sgn(a, b, c, d, e) * x1U(w, k, s0(a, b, c), s1(a, b, c), s2(a, b, c), min(d, e), max(d, e))
assert all(tuU(k, t, 0) < tuU(k, t, 1) and tuU(k, t, 1) < tuU(k, t, 2) and tuU(k, t, 2) < MU and tuU(k, t, 3) < tuU(k, t, 4) and tuU(k, t, 4) < MU and fndU(k, tuU(k, t, 0), tuU(k, t, 1), tuU(k, t, 2), tuU(k, t, 3), tuU(k, t, 4)) == t for k in range(NKU) for t in range(ntU(k)))
def J1U(g: Nat, k: Nat, a: Nat, b: Nat, c: Nat, d: Nat, e: Nat) -> Real:
    return sum(real(0) if jc(g, alU(sel(i, a, b, c, d, e)), r) == 0 else jc(g, alU(sel(i, a, b, c, d, e)), r) * phU(0, k, up(0, i, joU(g, sel(i, a, b, c, d, e), r), a), up(1, i, joU(g, sel(i, a, b, c, d, e), r), b), up(2, i, joU(g, sel(i, a, b, c, d, e), r), c), up(3, i, joU(g, sel(i, a, b, c, d, e), r), d), up(4, i, joU(g, sel(i, a, b, c, d, e), r), e)) for i in range(5) for r in range(2))
def J2U(g: Nat, k: Nat, a: Nat, b: Nat, c: Nat, d: Nat, e: Nat) -> Real:
    return sum(real(0) if jc(g, alU(sel(i, a, b, c, d, e)), r) == 0 else jc(g, alU(sel(i, a, b, c, d, e)), r) * J1U(g, k, up(0, i, joU(g, sel(i, a, b, c, d, e), r), a), up(1, i, joU(g, sel(i, a, b, c, d, e), r), b), up(2, i, joU(g, sel(i, a, b, c, d, e), r), c), up(3, i, joU(g, sel(i, a, b, c, d, e), r), d), up(4, i, joU(g, sel(i, a, b, c, d, e), r), e)) for i in range(5) for r in range(2))
assert all(J2U(g, k, tuU(k, t, 0), tuU(k, t, 1), tuU(k, t, 2), tuU(k, t, 3), tuU(k, t, 4)) == 0 for g in range(3) for k in range(NKU) for t in range(ntU(k)))
def cntU(h: Nat, x: Nat, y: Nat) -> Nat:
    return sum(1 if lxU(ofU(h) + p) == x and lyU(ofU(h) + p) == y else 0 for p in range(bcU(h)))
def badU(k: Nat, a: Nat, b: Nat, c: Nat, d: Nat, e: Nat) -> Nat:
    return (0 if phU(0, k, a, b, c, d, e) == phU(0, k, d, b, c, a, e) + phU(0, k, a, d, c, b, e) + phU(0, k, a, b, d, c, e) and (lo(alU(a)) + lo(alU(b)) + lo(alU(c)) + lo(alU(d)) + lo(alU(e))) % 2 == 0 else 1) + sum(0 if cntU(hsU(k, i, j, a, b, c, d, e), sel(i, a, b, c, d, e), sel(j, a, b, c, d, e)) == 1 else 1 for j in range(5) for i in range(j))
def bad2U(k: Nat, a: Nat, b: Nat, c: Nat, d: Nat, e: Nat) -> Nat:
    return badU(k, a, b, c, d, e) + badU(k, a, b, c, e, d)
def bad12U(k: Nat, a: Nat, b: Nat, c: Nat, d: Nat, e: Nat) -> Nat:
    return bad2U(k, a, b, c, d, e) + bad2U(k, a, c, b, d, e) + bad2U(k, b, a, c, d, e) + bad2U(k, b, c, a, d, e) + bad2U(k, c, a, b, d, e) + bad2U(k, c, b, a, d, e)
assert all(bad12U(k, tuU(k, t, 0), tuU(k, t, 1), tuU(k, t, 2), tuU(k, t, 3), tuU(k, t, 4)) == 0 for k in range(NKU) for t in range(ntU(k)))
def ph2U(k: Nat, i: Nat, j: Nat, x: Nat, y: Nat, a: Nat, b: Nat, c: Nat, d: Nat, e: Nat) -> Real:
    return phU(1, k, up(0, i, x, up(0, j, y, a)), up(1, i, x, up(1, j, y, b)), up(2, i, x, up(2, j, y, c)), up(3, i, x, up(3, j, y, d)), up(4, i, x, up(4, j, y, e)))
def gKU(k: Nat, i: Nat, j: Nat, a: Nat, b: Nat, c: Nat, d: Nat, e: Nat) -> Real:
    h = hsU(k, i, j, a, b, c, d, e)
    u = sel(i, a, b, c, d, e)
    v = sel(j, a, b, c, d, e)
    return sum(real(0) if anU(alU(u), alU(lxU(ofU(h) + p)), alU(v), alU(lyU(ofU(h) + p))) == 0 else KmU(u, v, lxU(ofU(h) + p), lyU(ofU(h) + p)) * ph2U(k, i, j, lxU(ofU(h) + p), lyU(ofU(h) + p), a, b, c, d, e) for p in range(bcU(h)))
def HpU(k: Nat, a: Nat, b: Nat, c: Nat, d: Nat, e: Nat) -> Real:
    return sum(gKU(k, i, j, a, b, c, d, e) for j in range(5) for i in range(j))
@table(NKU, NKU, 64)
def HcU(k: Nat, n: Nat, z: Nat) -> Real:
    return sum(phU(1, k, tuU(k, t, 0), tuU(k, t, 1), tuU(k, t, 2), tuU(k, t, 3), tuU(k, t, 4)) * HpU(n, tuU(k, t, 0), tuU(k, t, 1), tuU(k, t, 2), tuU(k, t, 3), tuU(k, t, 4)) if t % 64 == z else real(0) for t in range(ntU(k)))
def HmU(k: Nat, n: Nat) -> Real:
    return sum(HcU(k, n, z) for z in range(64))
assert psd(NKU, lambda k, n: sum(phU(1, k, tuU(k, t, 0), tuU(k, t, 1), tuU(k, t, 2), tuU(k, t, 3), tuU(k, t, 4)) * phU(1, n, tuU(k, t, 0), tuU(k, t, 1), tuU(k, t, 2), tuU(k, t, 3), tuU(k, t, 4)) for t in range(ntU(k))) - 0.5 * dl(k, n))
assert psd(NKU, lambda k, n: -show(HmU(k, n)) - 0.000000001 * dl(k, n))
# ---- basis L
beL = 10.875
EL = -765.7408
DL = 48
DPL = 120
DQL = 100
NSL = 27
NUL = 59
ML = 91
NKL = 8
LPL = 4
def npL(l: Nat) -> Nat: ...
def lsL(s: Nat) -> Nat: ...
def nsL(s: Nat) -> Nat: ...
def sidL(l: Nat, n: Nat) -> Nat: ...
def shL(a: Nat) -> Nat: ...
def alL(a: Nat) -> Nat: ...
def oidL(s: Nat, a: Nat) -> Nat: ...
def uiL(s: Nat, i: Nat) -> Nat: ...
def cuL(u: Nat) -> Nat: ...
def iuL(u: Nat) -> Nat: ...
def coL(l: Nat, n: Nat, j: Nat) -> Real: ...
def joL(g: Nat, a: Nat, r: Nat) -> Nat:
    return oidL(shL(a), jt(g, alL(a), r))
assert all(shL(a) < NSL and alL(a) < LPL * LPL and lo(alL(a)) == lsL(shL(a)) and oidL(shL(a), alL(a)) == a for a in range(ML))
assert all(lsL(s) < LPL and nsL(s) < npL(lsL(s)) and sidL(lsL(s), nsL(s)) == s and all(cuL(uiL(s, i)) == s and iuL(uiL(s, i)) == i for i in range(lsL(s) + 1)) for s in range(NSL))
assert all(joL(g, a, r) < ML and shL(joL(g, a, r)) == shL(a) and alL(joL(g, a, r)) == jt(g, alL(a), r) for g in range(3) for a in range(ML) for r in range(2))
@table(4, 2 * DPL + DQL + 9)
def mmL(t: Nat, n: Nat) -> Real:
    return factorial(n) / (t * beL) ** (n + 1)
@table(13, DPL, DPL)
def lagL(l: Nat, n: Nat, t: Nat) -> Real:
    return real(0) if t < l or n + l < t else sqrt(factorial(n) / factorial(n + 2 * l + 2) * beL ** 3) * beL ** t * (-1) ** (t - l) * choose(n + 2 * l + 2, n + l - t) / factorial(t - l)
@table(LPL, 14, DL)
def rawL(l: Nat, n: Nat, t: Nat) -> Real:
    return sum(coL(l, n, j) * lagL(l, j, t) for j in range(DL - l))
@table(LPL, 14, 14)
def S0L(l: Nat, n: Nat, m: Nat) -> Real:
    return sum(rawL(l, n, i) * rawL(l, m, j) * mmL(1, i + j + 2) for i in range(DL) for j in range(DL))
@table(LPL, 14, 14)
def gsL(l: Nat, n: Nat, t: Nat) -> Real:
    return dl(n, t) - sum(sum(dl(n, i) * gsL(l, m, j) * S0L(l, i, j) for i in range(14) for j in range(14)) / sum(gsL(l, m, i) * gsL(l, m, j) * S0L(l, i, j) for i in range(14) for j in range(14)) * gsL(l, m, t) for m in range(n))
@table(LPL, 14)
def gnL(l: Nat, m: Nat) -> Real:
    return sum(gsL(l, m, i) * gsL(l, m, j) * S0L(l, i, j) for i in range(14) for j in range(14))
assert all(0 < gnL(l, n) for l in range(LPL) for n in range(npL(l)))
@table(NSL, DL)
def PL(s: Nat, t: Nat) -> Real:
    return sum(gsL(lsL(s), nsL(s), i) * rawL(lsL(s), i, t) for i in range(14)) / sqrt(gnL(lsL(s), nsL(s)))
def hmoL(l: Nat, i: Nat, j: Nat) -> Real:
    return (real(i) * j + real(l) * (real(l) + 1)) / 2 * mmL(1, i + j) - (beL * (real(i) + j) / 4 + 25) * mmL(1, i + j + 1) + beL ** 2 / 8 * mmL(1, i + j + 2)
@table(NSL, NSL)
def hrL(s: Nat, u: Nat) -> Real:
    return sum(PL(s, i) * PL(u, j) * hmoL(lsL(s), i, j) for i in range(DL) for j in range(DL))
def hmL(a: Nat, c: Nat) -> Real:
    return hrL(shL(a), shL(c)) if alL(a) == alL(c) else real(0)
@table(NSL, NSL, 2 * DL)
def rhoL(s: Nat, u: Nat, t: Nat) -> Real:
    return sum(PL(s, i) * PL(u, t - i) if i <= t and t - i < DL else real(0) for i in range(DL))
@table(3, 14, DPL + DQL + 6)
def JEL(t: Nat, k: Nat, q: Nat) -> Real:
    return ((log((real(t) + 1) / t) if q == 0 else mmL(t, q - 1) - mmL(t + 1, q - 1)) if k == 0 else (1 / real(k) - t * beL * JEL(t, k - 1, 0) if q == 0 else k * JEL(t, k - 1, q - 1) - mmL(t + 1, q - 1))) / beL
@table(14, DPL)
def yaL(k: Nat, p: Nat) -> Real:
    return mmL(1, p + k) / mmL(1, k) / (2 * real(k) + 1)
@table(14, DPL, DPL)
def ybL(k: Nat, p: Nat, j: Nat) -> Real:
    return ((mmL(1, p - k - 1) / mmL(1, j - k) if k <= j else real(0)) - mmL(1, p + k) / mmL(1, j + k + 1)) / beL / (2 * real(k) + 1) if j < p else real(0)
@table(14, DPL, DQL)
def K1L(k: Nat, p: Nat, q: Nat) -> Real:
    return yaL(k, p) * JEL(1, k, q) + sum(ybL(k, p, j) * mmL(2, j + q) for j in range(DPL))
@table(NSL, NUL, 2 * DL)
def RhL(s: Nat, u: Nat, q: Nat) -> Real:
    return sum(rhoL(s, cuL(u), p) * K1L(kk(lsL(s), lsL(cuL(u)), iuL(u)), p + 2, q + 2) for p in range(2 * DL))
@table(NSL, NUL, NSL, NSL)
def RtL(s: Nat, u: Nat, b: Nat, d: Nat) -> Real:
    return rd(B1, sum(RhL(s, u, q) * rhoL(b, d, q) for q in range(2 * DL))) if b <= d and iuL(u) <= lsL(s) and ok(lsL(b), lsL(d), kk(lsL(s), lsL(cuL(u)), iuL(u))) == 1 else real(0)
@table(LPL * LPL, LPL * LPL, LPL * LPL, LPL * LPL, LPL)
def AtL(a: Nat, c: Nat, b: Nat, d: Nat, i: Nat) -> Real:
    return rd(B1, A2(a, c, b, d, i)) if i < min(lo(a), lo(c)) + 1 else real(0)
@table(LPL * LPL, LPL * LPL, LPL * LPL, LPL * LPL)
def anL(a: Nat, c: Nat, b: Nat, d: Nat) -> Nat:
    return nd(a, c) * nd(b, d) + sum(gz(a, c, gm(a, c, i, m)) * gz(b, d, gm(a, c, i, m)) for i in range(min(lo(a), lo(c)) + 1) for m in range(2 * kk(lo(a), lo(c), i) + 1))
def VmL(a: Nat, b: Nat, c: Nat, d: Nat) -> Real:
    return sum(AtL(alL(a), alL(c), alL(b), alL(d), i) * RtL(shL(a), uiL(shL(c), i), min(shL(b), shL(d)), max(shL(b), shL(d))) for i in range(min(lo(alL(a)), lo(alL(c))) + 1))
def KmL(a: Nat, b: Nat, c: Nat, d: Nat) -> Real:
    return VmL(a, b, c, d) + ((hmL(a, c) * dl(b, d) + hmL(b, d) * dl(a, c)) / 4 - EL / 10 * (dl(a, c) * dl(b, d))) if a == c or b == d else VmL(a, b, c, d)
# ---- trial functions L
def ntL(k: Nat) -> Nat: ...
def t0L(k: Nat) -> Nat: ...
def tpL(t: Nat, m: Nat) -> Nat: ...
def vwL(t: Nat, w: Nat) -> Real: ...
def bcL(h: Nat) -> Nat: ...
def boL(h: Nat) -> Nat: ...
def lxL(p: Nat) -> Nat: ...
def lyL(p: Nat) -> Nat: ...
def h3L(k: Nat, a: Nat, b: Nat, c: Nat) -> Nat:
    return (((k * ML + a) * ML + b) * ML + c) % 18085704
def hsL(k: Nat, i: Nat, j: Nat, a: Nat, b: Nat, c: Nat, d: Nat, e: Nat) -> Nat:
    return h3L(3 * k, s2(a, b, c), s1(a, b, c), s0(a, b, c)) if i == 3 else h3L(3 * k + 1, max(b if i == 0 else a, b if i == 2 else c), min(b if i == 0 else a, b if i == 2 else c), e if j == 3 else d) if 3 <= j else h3L(3 * k + 2, sel(3 - i - j, a, b, c, d, e), max(d, e), min(d, e))
@table(18085704)
def ofL(h: Nat) -> Nat:
    return 0 if h == 0 else ofL(h - 1) + bcL(h - 1)
def tuL(k: Nat, t: Nat, m: Nat) -> Nat:
    return tpL(t0L(k) + t, m)
def cdL(k: Nat, a: Nat, b: Nat, c: Nat, d: Nat, e: Nat) -> Nat:
    return ((((k * 512 + a) * 512 + b) * 512 + c) * 512 + d) * 512 + e
@table(t0L(NKL))
def tcL(t: Nat) -> Nat:
    return cdL(sum(lt(t0L(k + 1), t + 1) for k in range(NKL)), tpL(t, 0), tpL(t, 1), tpL(t, 2), tpL(t, 3), tpL(t, 4))
def bsL(n: Nat, x: Nat, s: Nat) -> Nat:
    return s if n == 0 else bsL(n // 2, x, s + n if s + n < t0L(NKL) and tcL(s + n) <= x else s)
def fndL(k: Nat, a: Nat, b: Nat, c: Nat, d: Nat, e: Nat) -> Nat:
    h = boL(cdL(k, a, b, c, d, e) // 512 % 4194301)
    return bsL(h % 1048576, cdL(k, a, b, c, d, e), h // 1048576) - t0L(k)
@table(t0L(NKL), 2)
def vlL(t: Nat, w: Nat) -> Real:
    return vwL(t, 0) + vwL(t, 1) if w == 0 else rd(B2, (vwL(t, 0) + vwL(t, 1)) / (nr(alL(tpL(t, 0))) * nr(alL(tpL(t, 1))) * nr(alL(tpL(t, 2))) * nr(alL(tpL(t, 3))) * nr(alL(tpL(t, 4)))))
def x1L(w: Nat, k: Nat, a: Nat, b: Nat, c: Nat, d: Nat, e: Nat) -> Real:
    t = fndL(k, a, b, c, d, e)
    return vlL(t0L(k) + t, w) if t < ntL(k) and tuL(k, t, 0) == a and tuL(k, t, 1) == b and tuL(k, t, 2) == c and tuL(k, t, 3) == d and tuL(k, t, 4) == e else real(0)
def phL(w: Nat, k: Nat, a: Nat, b: Nat, c: Nat, d: Nat, e: Nat) -> Real:
    return sgn(a, b, c, d, e) * x1L(w, k, s0(a, b, c), s1(a, b, c), s2(a, b, c), min(d, e), max(d, e))
assert all(tuL(k, t, 0) < tuL(k, t, 1) and tuL(k, t, 1) < tuL(k, t, 2) and tuL(k, t, 2) < ML and tuL(k, t, 3) < tuL(k, t, 4) and tuL(k, t, 4) < ML and fndL(k, tuL(k, t, 0), tuL(k, t, 1), tuL(k, t, 2), tuL(k, t, 3), tuL(k, t, 4)) == t for k in range(NKL) for t in range(ntL(k)))
def J1L(g: Nat, k: Nat, a: Nat, b: Nat, c: Nat, d: Nat, e: Nat) -> Real:
    return sum(real(0) if jc(g, alL(sel(i, a, b, c, d, e)), r) == 0 else jc(g, alL(sel(i, a, b, c, d, e)), r) * phL(0, k, up(0, i, joL(g, sel(i, a, b, c, d, e), r), a), up(1, i, joL(g, sel(i, a, b, c, d, e), r), b), up(2, i, joL(g, sel(i, a, b, c, d, e), r), c), up(3, i, joL(g, sel(i, a, b, c, d, e), r), d), up(4, i, joL(g, sel(i, a, b, c, d, e), r), e)) for i in range(5) for r in range(2))
def J2L(g: Nat, k: Nat, a: Nat, b: Nat, c: Nat, d: Nat, e: Nat) -> Real:
    return sum(real(0) if jc(g, alL(sel(i, a, b, c, d, e)), r) == 0 else jc(g, alL(sel(i, a, b, c, d, e)), r) * J1L(g, k, up(0, i, joL(g, sel(i, a, b, c, d, e), r), a), up(1, i, joL(g, sel(i, a, b, c, d, e), r), b), up(2, i, joL(g, sel(i, a, b, c, d, e), r), c), up(3, i, joL(g, sel(i, a, b, c, d, e), r), d), up(4, i, joL(g, sel(i, a, b, c, d, e), r), e)) for i in range(5) for r in range(2))
assert all(J2L(g, k, tuL(k, t, 0), tuL(k, t, 1), tuL(k, t, 2), tuL(k, t, 3), tuL(k, t, 4)) == 0 for g in range(3) for k in range(NKL) for t in range(ntL(k)))
def cntL(h: Nat, x: Nat, y: Nat) -> Nat:
    return sum(1 if lxL(ofL(h) + p) == x and lyL(ofL(h) + p) == y else 0 for p in range(bcL(h)))
def badL(k: Nat, a: Nat, b: Nat, c: Nat, d: Nat, e: Nat) -> Nat:
    return (0 if phL(0, k, a, b, c, d, e) == phL(0, k, d, b, c, a, e) + phL(0, k, a, d, c, b, e) + phL(0, k, a, b, d, c, e) and (lo(alL(a)) + lo(alL(b)) + lo(alL(c)) + lo(alL(d)) + lo(alL(e))) % 2 == 0 else 1) + sum(0 if cntL(hsL(k, i, j, a, b, c, d, e), sel(i, a, b, c, d, e), sel(j, a, b, c, d, e)) == 1 else 1 for j in range(5) for i in range(j))
def bad2L(k: Nat, a: Nat, b: Nat, c: Nat, d: Nat, e: Nat) -> Nat:
    return badL(k, a, b, c, d, e) + badL(k, a, b, c, e, d)
def bad12L(k: Nat, a: Nat, b: Nat, c: Nat, d: Nat, e: Nat) -> Nat:
    return bad2L(k, a, b, c, d, e) + bad2L(k, a, c, b, d, e) + bad2L(k, b, a, c, d, e) + bad2L(k, b, c, a, d, e) + bad2L(k, c, a, b, d, e) + bad2L(k, c, b, a, d, e)
assert all(bad12L(k, tuL(k, t, 0), tuL(k, t, 1), tuL(k, t, 2), tuL(k, t, 3), tuL(k, t, 4)) == 0 for k in range(NKL) for t in range(ntL(k)))
def ph2L(k: Nat, i: Nat, j: Nat, x: Nat, y: Nat, a: Nat, b: Nat, c: Nat, d: Nat, e: Nat) -> Real:
    return phL(1, k, up(0, i, x, up(0, j, y, a)), up(1, i, x, up(1, j, y, b)), up(2, i, x, up(2, j, y, c)), up(3, i, x, up(3, j, y, d)), up(4, i, x, up(4, j, y, e)))
def gKL(k: Nat, i: Nat, j: Nat, a: Nat, b: Nat, c: Nat, d: Nat, e: Nat) -> Real:
    h = hsL(k, i, j, a, b, c, d, e)
    u = sel(i, a, b, c, d, e)
    v = sel(j, a, b, c, d, e)
    return sum(real(0) if anL(alL(u), alL(lxL(ofL(h) + p)), alL(v), alL(lyL(ofL(h) + p))) == 0 else KmL(u, v, lxL(ofL(h) + p), lyL(ofL(h) + p)) * ph2L(k, i, j, lxL(ofL(h) + p), lyL(ofL(h) + p), a, b, c, d, e) for p in range(bcL(h)))
def HpL(k: Nat, a: Nat, b: Nat, c: Nat, d: Nat, e: Nat) -> Real:
    return sum(gKL(k, i, j, a, b, c, d, e) for j in range(5) for i in range(j))
@table(NKL, NKL, 64)
def HcL(k: Nat, n: Nat, z: Nat) -> Real:
    return sum(phL(1, k, tuL(k, t, 0), tuL(k, t, 1), tuL(k, t, 2), tuL(k, t, 3), tuL(k, t, 4)) * HpL(n, tuL(k, t, 0), tuL(k, t, 1), tuL(k, t, 2), tuL(k, t, 3), tuL(k, t, 4)) if t % 64 == z else real(0) for t in range(ntL(k)))
def HmL(k: Nat, n: Nat) -> Real:
    return sum(HcL(k, n, z) for z in range(64))
# ---- one-electron inequality
NL = 9
DX = 70
RK = 14
DY = DX + DL
w0 = 0.00006602
w2 = 0.02905
def rke(l: Nat) -> Nat: ...
def sge(l: Nat, j: Nat) -> Real: ...
def xe(f: Nat, l: Nat, j: Nat, n: Nat) -> Real: ...
def Kz(l: Nat, i: Nat, j: Nat) -> Real: ...
def Tm(s: Nat, u: Nat) -> Real: ...
def uw(s: Nat) -> Real: ...
def eps(s: Nat) -> Real: ...
eQ = -(beL ** 2 / 8)
assert all(1 <= uw(s) for s in range(NSL))
assert all(l < LPL or npL(l) == 0 for l in range(NL))
assert all(lsL(sidL(l, n)) == l and nsL(sidL(l, n)) == n and all(oidL(sidL(l, n), l * l + m) < ML and shL(oidL(sidL(l, n), l * l + m)) == sidL(l, n) and alL(oidL(sidL(l, n), l * l + m)) == l * l + m for m in range(2 * l + 1)) for l in range(NL) for n in range(npL(l)))
@table(2, NL, RK, DX)
def Xe(f: Nat, l: Nat, j: Nat, t: Nat) -> Real:
    return sum(xe(f, l, j, n) * lagL(l, n, t) for n in range(DX - l))
def lz(z: Nat) -> Nat:
    return z % NL
def rk(z: Nat) -> Nat:
    return rke(z) if z < NL else npL(lz(z))
@table(NL + LPL, RK)
def sg(z: Nat, j: Nat) -> Real:
    return sge(z, j) if z < NL else 3 / 4 + 3 / uw(sidL(lz(z), j))
def Px(s: Nat, t: Nat) -> Real:
    return PL(s, t) if t < DL else real(0)
@table(2 * NL + LPL, RK, DX)
def Xf(z: Nat, j: Nat, t: Nat) -> Real:
    return (Xe(0, z, j, t) if z < NL else Px(sidL(lz(z), j), t) if z < 2 * NL else Xe(1, lz(z), j, t)) if j < rk(z) else real(0)
@table(NL, DX, DX)
def Kh(l: Nat, n: Nat, j: Nat) -> Real:
    return sum(Kz(l, n, m) * lagL(l, m, l + j) for m in range(DX - l))
@table(NL, DX, DX)
def Kk(l: Nat, i: Nat, j: Nat) -> Real:
    return sum(lagL(l, n, l + i) * Kh(l, n, j) for n in range(DX - l))
def fy(j: Nat, l: Nat, x: Nat) -> Real:
    return dl(DX - l + j, x)
def fp(n: Nat, l: Nat, x: Nat) -> Real:
    return dl(DX - l + (DX - l) + n, x)
@table(DX, NL, 2 * DX + 14)
def fz(i: Nat, l: Nat, x: Nat) -> Real:
    return sum(Kk(l, i, j) * fy(j, l, x) for j in range(DX - l))
@table(DX, NL, 2 * DX + 14)
def fS(i: Nat, l: Nat, x: Nat) -> Real:
    return sum((hmoL(l, l + i, l + j) - eQ * mmL(1, l + i + (l + j) + 2)) * dl(j, x) for j in range(DX - l))
@table(DX, NL, 2 * DX + 14)
def fG(i: Nat, l: Nat, x: Nat) -> Real:
    return sum((w0 * mmL(1, l + i + (l + j) + 2) + w2 * mmL(1, l + i + (l + j) + 4)) * fz(j, l, x) for j in range(DX - l - 2))
@table(2, RK, NL, 2 * DX + 14)
def fe(f: Nat, n: Nat, l: Nat, x: Nat) -> Real:
    return sum(Xe(f, l, n, l + j) * fy(j, l, x) for j in range(DX - l))
@table(14, NL, 2 * DX + 14)
def fg(n: Nat, l: Nat, x: Nat) -> Real:
    return sum(Px(sidL(l, n), l + j) * fy(j, l, x) for j in range(DX - l))
@table(14, NL, DX)
def gv(n: Nat, l: Nat, j: Nat) -> Real:
    return sum(Px(sidL(l, n), l + i) * mmL(1, l + i + (l + j) + 2) for i in range(DX - l))
@table(14, NL, 2 * DX + 14)
def fu(n: Nat, l: Nat, x: Nat) -> Real:
    return sum(gv(n, l, j) * dl(j, x) for j in range(DX - l))
def OB(l: Nat, x: Nat, y: Nat) -> Real:
    return (sum(dl(i, x) * (fS(i, l, y) + 2 * fy(i, l, y)) for i in range(DX - l))
        + sum(fz(i, l, x) * (2 * (w0 * fy(i, l, y) + w2 * fy(i + 2, l, y)) - fG(i, l, y)) for i in range(DX - l - 2))
        + sum(fe(0, n, l, x) * (sge(l, n) * fe(0, n, l, y)) for n in range(rke(l)))
        + sum(fu(n, l, x) * (eQ * fu(n, l, y) - 2 * fg(n, l, y) - eps(sidL(l, n)) * (fu(n, l, y) - 2 * fp(n, l, y)) - 2 * sum(hrL(sidL(l, n), sidL(l, m)) * fp(m, l, y) for m in range(npL(l)))) for n in range(npL(l)))
        + sum(fp(n, l, x) * (2 * fe(1, n, l, y) - eps(sidL(l, n)) * fp(n, l, y) + sum((hrL(sidL(l, n), sidL(l, m)) + Tm(sidL(l, n), sidL(l, m))) * fp(m, l, y) for m in range(npL(l)))) for n in range(npL(l))))
assert all(psd(DX - l + (DX - l) + npL(l), lambda x, y: OB(l, x, y)) for l in range(NL))
# ---- crude bound on the repulsion
def wb(c: Nat, a: Nat, b: Nat) -> Real: ...
def lab(a: Nat) -> Nat: ...
def lw(a: Nat) -> Nat: ...
def le(a: Nat) -> Real: ...
def am(k: Nat) -> Real: ...
def zk(k: Nat) -> Nat: ...
def Bz(x: Nat, y: Nat) -> Real: ...
def Kp(k: Nat, p: Nat, q: Nat) -> Real:
    return K1L(k, p + 2, q) + K1L(k, p, q + 2) - 2 * ((real(k) + 1) * K1L(k + 1, p + 1, q + 1) + k * K1L(k - 1, p + 1, q + 1)) / (2 * real(k) + 1)
@table(5, 5, 5, 5)
def Rp(a: Nat, b: Nat, c: Nat, d: Nat) -> Real:
    return sum(A2(alL(a), alL(c), alL(b), alL(d), i) * sum(sum(rhoL(shL(a), shL(c), p) * Kp(kk(lo(alL(a)), lo(alL(c)), i), p + 2, q + 2) for p in range(2 * DL)) * rhoL(shL(b), shL(d), q) for q in range(2 * DL)) for i in range(min(lo(alL(a)), lo(alL(c))) + 1))
assert all(psd(25, lambda x, y: sum(Bz(i, x) * (2 * dl(i, y) - sum(Rp(i // 5, i % 5, j // 5, j % 5) * Bz(j, y) for j in range(25))) for i in range(25)) - sum(dl(i, x) * (wb(c, i // 5, i % 5) * dl(i, y)) for i in range(25))) for c in range(2))
assert all(lab(a) < 8 and (lab(a) == a or (5 <= a and 5 <= lab(a))) and le(lab(a)) <= eps(shL(a)) for a in range(ML))
assert le(8) <= eQ
def a0(a: Nat, b: Nat, c: Nat, d: Nat, e: Nat) -> Real:
    return sum(le(sel(i, a, b, c, d, e)) for i in range(5)) - EL + sum(wb(0 if sum(0 if m == i or m == j else nd(sel(m, a, b, c, d, e), 0) for m in range(5)) == 0 else 1, sel(i, a, b, c, d, e), sel(j, a, b, c, d, e)) if i != j and sel(i, a, b, c, d, e) < 5 and sel(j, a, b, c, d, e) < 5 else real(0) for i in range(5) for j in range(5)) / 2
def ky(a: Nat, b: Nat, c: Nat, d: Nat, e: Nat) -> Nat:
    return lw(a) + lw(b) + lw(c) + lw(d) + lw(e)
assert all((a < 5 and (a == b or a == c)) or (b < 5 and b == c) or (d < 5 and d == e) or (zk(ky(a, b, c, d, e)) == 1 and a < 8 and b < 8 and c < 8 and d < 8 and e < 8) or (zk(ky(a, b, c, d, e)) == 0 and am(ky(a, b, c, d, e)) <= a0(a, b, c, d, e)) for a in range(9) for b in range(9) for c in range(9) for d in range(9) for e in range(9))
assert all(0 < am(ky(a, b, c, d, e)) for a in range(9) for b in range(9) for c in range(9) for d in range(9) for e in range(9))
def kl(a: Nat, b: Nat, c: Nat, d: Nat, e: Nat) -> Nat:
    return ky(lab(a), lab(b), lab(c), lab(d), lab(e))
# ---- symmetry leaves eleven low states
NZ = 574
NR = 574
def zt(t: Nat, m: Nat) -> Nat: ...
def zi(b: Nat, c: Nat, e: Nat) -> Nat: ...
def rt(p: Nat, m: Nat) -> Nat: ...
def zok(a: Nat, b: Nat, c: Nat, d: Nat, e: Nat) -> Nat:
    return 1 if zi(b, c, e) < NZ and zt(zi(b, c, e), 0) == a and zt(zi(b, c, e), 1) == b and zt(zi(b, c, e), 2) == c and zt(zi(b, c, e), 3) == d and zt(zi(b, c, e), 4) == e else 0
assert all(zk(kl(a, b, c, d, e)) != 1 or zok(a, b, c, d, e) == 1 for c in range(ML) for b in range(c) for a in range(b) for e in range(ML) for d in range(e))
def zg(a: Nat, b: Nat, c: Nat, d: Nat, e: Nat) -> Nat:
    return 1 if sgn(a, b, c, d, e) == 0 or zok(s0(a, b, c), s1(a, b, c), s2(a, b, c), min(d, e), max(d, e)) == 1 else 0
def zd(t: Nat, a: Nat, b: Nat, c: Nat, d: Nat, e: Nat) -> Real:
    return sgn(a, b, c, d, e) * dl(zi(s1(a, b, c), s2(a, b, c), max(d, e)), t)
def rel(g: Nat, t: Nat, a: Nat, b: Nat, c: Nat, d: Nat, e: Nat) -> Real:
    return sum(jc(g, alL(sel(i, a, b, c, d, e)), r) * zd(t, up(0, i, joL(g, sel(i, a, b, c, d, e), r), a), up(1, i, joL(g, sel(i, a, b, c, d, e), r), b), up(2, i, joL(g, sel(i, a, b, c, d, e), r), c), up(3, i, joL(g, sel(i, a, b, c, d, e), r), d), up(4, i, joL(g, sel(i, a, b, c, d, e), r), e)) for i in range(5) for r in range(2)) if g < 3 else zd(t, a, b, c, d, e) - (zd(t, d, b, c, a, e) + zd(t, a, d, c, b, e) + zd(t, a, b, d, c, e)) if g == 3 else zd(t, a, b, c, d, e) if (lo(alL(a)) + lo(alL(b)) + lo(alL(c)) + lo(alL(d)) + lo(alL(e))) % 2 == 1 else real(0)
def rok(a: Nat, b: Nat, c: Nat, d: Nat, e: Nat) -> Nat:
    return 1 if a < ML and b < ML and c < ML and d < ML and e < ML and zg(a, b, c, d, e) == 1 and zg(d, b, c, a, e) == 1 and zg(a, d, c, b, e) == 1 and zg(a, b, d, c, e) == 1 and prod(zg(up(0, i, joL(g, sel(i, a, b, c, d, e), r), a), up(1, i, joL(g, sel(i, a, b, c, d, e), r), b), up(2, i, joL(g, sel(i, a, b, c, d, e), r), c), up(3, i, joL(g, sel(i, a, b, c, d, e), r), d), up(4, i, joL(g, sel(i, a, b, c, d, e), r), e)) for g in range(3) for i in range(5) for r in range(2)) == 1 else 0
assert all(rok(rt(p, 0), rt(p, 1), rt(p, 2), rt(p, 3), rt(p, 4)) == 1 for p in range(NR))
@table(NZ, NR)
def row(t: Nat, p: Nat) -> Real:
    return dl(p, t) if p < 11 else rel(rt(p, 5), t, rt(p, 0), rt(p, 1), rt(p, 2), rt(p, 3), rt(p, 4))
assert psd(NZ, lambda x, y: sum(row(x, p) * row(y, p) for p in range(NR)) - 0.000000001 * dl(x, y))
# ---- the cost of the residual outside the basis
@table(2 * NL + LPL, RK, NSL, DY)
def rx(z: Nat, j: Nat, s: Nat, t: Nat) -> Real:
    return sum(PL(s, i) * Xf(z, j, t - i) if i <= t and t - i < DX else real(0) for i in range(DL))
def ku(z: Nat, u: Nat) -> Nat:
    return kk(lz(z), lsL(cuL(u)), iuL(u))
@table(2 * NL + LPL, RK, NUL, 2 * DL)
def Xh(z: Nat, j: Nat, u: Nat, q: Nat) -> Real:
    return sum(rx(z, j, cuL(u), p) * K1L(ku(z, u), p + 2, q + 2) for p in range(DY)) if j < rk(z) else real(0)
def Xr(z: Nat, j: Nat, u: Nat, b: Nat, d: Nat) -> Real:
    return sum(Xh(z, j, u, q) * rhoL(b, d, q) for q in range(2 * DL)) if iuL(u) <= lz(z) and ok(lsL(b), lsL(d), ku(z, u)) == 1 else real(0)
@table(NL, NUL, NSL, NSL, RK)
def Re(l: Nat, u: Nat, b: Nat, d: Nat, j: Nat) -> Real:
    return Xr(l, j, u, b, d)
@table(NSL, NUL, NSL, NSL)
def Rc(s: Nat, u: Nat, b: Nat, d: Nat) -> Real:
    return Xr(2 * NL + lsL(s), nsL(s), u, b, d)
@table(NL, NUL, NSL, NSL, RK)
def Rs(l: Nat, u: Nat, b: Nat, d: Nat, j: Nat) -> Real:
    return sge(l, j) * sg(NL + lsL(b), nsL(b)) * Re(l, u, b, d, j)
def R4f(u: Nat, v: Nat, d: Nat, f: Nat, l: Nat, m: Nat) -> Real:
    return sum(Rs(l, u, sidL(m, n), d, j) * Re(l, v, sidL(m, n), f, j) for n in range(npL(m)) for j in range(rke(l)))
@table(NUL, NUL, NSL, NSL, NL, LPL)
def R4(u: Nat, v: Nat, d: Nat, f: Nat, l: Nat, m: Nat) -> Real:
    return rd(B2, R4f(u, v, d, f, l, m)) if u <= v and ok(m, lsL(d), ku(l, u)) == 1 and ok(m, lsL(f), ku(l, v)) == 1 else real(0)
@table(NL * NL, LPL * LPL, LPL * LPL, LPL * LPL, LPL)
def Ae(a: Nat, c: Nat, b: Nat, d: Nat, i: Nat) -> Real:
    return A2(a, c, b, d, i)
@table(LPL * LPL, LPL * LPL, LPL * LPL, LPL * LPL, NL, LPL, LPL, LPL)
def A4(a: Nat, b: Nat, c: Nat, d: Nat, l: Nat, m: Nat, i: Nat, j: Nat) -> Real:
    return rd(B2, sum(Ae(l * l + x, a, m * m + y, b, i) * Ae(l * l + x, c, m * m + y, d, j) for x in range(2 * l + 1) for y in range(2 * m + 1))) if i <= lo(a) and j <= lo(c) else real(0)
@table(NL + LPL, RK, NUL)
def YA(z: Nat, j: Nat, u: Nat) -> Real:
    return sum(rx(z, j, cuL(u), p) * yaL(ku(z, u), p + 2) for p in range(DY))
@table(NL + LPL, RK, NUL, DPL)
def YB(z: Nat, j: Nat, u: Nat, t: Nat) -> Real:
    return sum(rx(z, j, cuL(u), p) * ybL(ku(z, u), p + 2, t) for p in range(DY))
@table(14, 14, DQL)
def EE(k: Nat, n: Nat, q: Nat) -> Real:
    return (JEL(2, k, 0) + 2 * JEL(2, n, 0) - (JEL(1, n, 0) if k == 0 else k * EE(k - 1, n, 0))) / (real(k) + n + 1) if q == 0 else ((JEL(1, n, q - 1) if k == 0 else k * EE(k - 1, n, q - 1)) - JEL(2, n, q - 1)) / beL
@table(NL + LPL, NUL, NUL, DPL)
def T1(z: Nat, u: Nat, v: Nat, t: Nat) -> Real:
    return sum(sg(z, j) * YA(z, j, u) * YB(z, j, v, t) for j in range(rk(z)))
@table(NL + LPL, NUL, NUL, 2 * DPL)
def T3(z: Nat, u: Nat, v: Nat, t: Nat) -> Real:
    return sum(sg(z, j) * sum(YB(z, j, u, t + 1 - DPL + i) * YB(z, j, v, t - (t + 1 - DPL + i)) for i in range(min(DPL, t + 1) - (t + 1 - DPL))) for j in range(rk(z))) if u <= v and iuL(u) <= lz(z) and iuL(v) <= lz(z) else real(0)
@table(NL + LPL, NUL, NUL, DQL)
def Tq(z: Nat, u: Nat, v: Nat, q: Nat) -> Real:
    return sum(sg(z, j) * YA(z, j, u) * YA(z, j, v) for j in range(rk(z))) * EE(ku(z, u), ku(z, v), q) + sum(T1(z, u, v, t) * JEL(2, ku(z, u), t + q) for t in range(DPL)) + sum(T1(z, v, u, t) * JEL(2, ku(z, v), t + q) for t in range(DPL)) + sum(T3(z, u, v, t) * mmL(3, t + q) for t in range(2 * DPL)) if u <= v else real(0)
@table(NL + LPL, NUL, NUL, 2 * DL)
def Tw(z: Nat, u: Nat, v: Nat, q: Nat) -> Real:
    return Tq(z, u, v, q + 2) if z < NL else w0 * Tq(z, u, v, q + 2) + w2 * Tq(z, u, v, q + 4)
@table(NUL, NUL, NSL, NSL, NL + LPL)
def RY(u: Nat, v: Nat, b: Nat, d: Nat, z: Nat) -> Real:
    return rd(B2, sum(Tw(z, u, v, q) * rhoL(b, d, q) for q in range(2 * DL))) if u <= v and b <= d else real(0)
@table(169, 169, LPL * LPL, LPL * LPL)
def G4(x: Nat, y: Nat, b: Nat, d: Nat) -> Real:
    return sum(G(b, d, gm(b, d, i, m)) * G(x, gm(b, d, i, m), y) for i in range(min(lo(b), lo(d)) + 1) for m in range(2 * kk(lo(b), lo(d), i) + 1))
@table(LPL * LPL, LPL * LPL, NL, LPL, LPL, 25, 25)
def GG(a: Nat, c: Nat, l: Nat, i: Nat, j: Nat, x: Nat, y: Nat) -> Real:
    return sum(G(l * l + m, a, kk(l, lo(a), i) * kk(l, lo(a), i) + x) * G(l * l + m, c, kk(l, lo(c), j) * kk(l, lo(c), j) + y) for m in range(2 * l + 1))
@table(LPL * LPL, LPL * LPL, LPL * LPL, LPL * LPL, NL, LPL, LPL)
def AY(a: Nat, b: Nat, c: Nat, d: Nat, l: Nat, i: Nat, j: Nat) -> Real:
    return rd(B2, sum(GG(a, c, l, i, j, x, y) * G4(kk(l, lo(a), i) * kk(l, lo(a), i) + x, kk(l, lo(c), j) * kk(l, lo(c), j) + y, b, d) for x in range(2 * kk(l, lo(a), i) + 1) for y in range(2 * kk(l, lo(c), j) + 1)))
def YY(z: Nat, a: Nat, b: Nat, c: Nat, d: Nat) -> Real:
    return sum(AY(alL(a), alL(b), alL(c), alL(d), lz(z), i, j) * RY(min(uiL(shL(a), i), uiL(shL(c), j)), max(uiL(shL(a), i), uiL(shL(c), j)), min(shL(b), shL(d)), max(shL(b), shL(d)), z) for i in range(min(lz(z), lo(alL(a))) + 1) for j in range(min(lz(z), lo(alL(c))) + 1))
def VV(a: Nat, b: Nat, c: Nat, d: Nat) -> Real:
    return sum(A4(alL(a), alL(b), alL(c), alL(d), l, m, i, j) * (R4(uiL(shL(a), i), uiL(shL(c), j), shL(b), shL(d), l, m) if uiL(shL(a), i) <= uiL(shL(c), j) else R4(uiL(shL(c), j), uiL(shL(a), i), shL(d), shL(b), l, m)) for l in range(NL) for m in range(LPL) for i in range(min(l, lo(alL(a))) + 1) for j in range(min(l, lo(alL(c))) + 1))
@table(DQL + 20, DQL + 20)
def ch(p: Nat, a: Nat) -> Real:
    return choose(p, a)
@table(DQL + 20)
def m1(b: Nat) -> Real:
    return (-1) ** b
@table(2 * DQL + 40)
def lgw(n: Nat) -> Real:
    return (1 + (-1) ** n) / 2 / (real(n) + 1) ** 2
@table(DQL + 20, DQL + 20)
def LG(p: Nat, q: Nat) -> Real:
    return mmL(1, p + q + 1) / real(2) ** (p + q) * sum(ch(p, a) * ch(q, b) * m1(b) * lgw(a + b) for a in range(p + 1) for b in range(q + 1))
@table(7, DQL + 20, DQL + 20)
def K2(k: Nat, p: Nat, q: Nat) -> Real:
    return (LG(p - 1, q - 1) / 2 if k == 0 else ((2 * real(k) - 1) * (K2(k - 1, p + 1, q - 1) + K2(k - 1, p - 1, q + 1) - dl(k, 1) * (mmL(1, p - 1) * mmL(1, q - 1))) / 2 - (real(k) - 1) * K2(k - 2, p, q)) / k) if p + k < DQL + 20 and q + k < DQL + 20 else real(0)
@table(NSL, NUL, 2 * DL)
def Ch(s: Nat, u: Nat, q: Nat) -> Real:
    return sum(rhoL(s, cuL(u), p) * (w0 * K2(kk(lsL(s), lsL(cuL(u)), iuL(u)), p + 2, q + 2) + w2 * K2(kk(lsL(s), lsL(cuL(u)), iuL(u)), p + 4, q + 2)) for p in range(2 * DL))
@table(NSL, NUL, NSL, NSL)
def Ct(s: Nat, u: Nat, b: Nat, d: Nat) -> Real:
    return sum(Ch(s, u, q) * rhoL(b, d, q) for q in range(2 * DL))
def CW(a: Nat, b: Nat, c: Nat, d: Nat) -> Real:
    return sum(Ae(alL(a), alL(c), alL(b), alL(d), i) * Ct(shL(a), uiL(shL(c), i), shL(b), shL(d)) for i in range(min(lo(alL(a)), lo(alL(c))) + 1))
def VH(a: Nat, b: Nat, c: Nat, d: Nat) -> Real:
    return sum(Ae(alL(a), alL(c), alL(b), alL(d), i) * Rc(shL(a), uiL(shL(c), i), shL(b), shL(d)) for i in range(min(lo(alL(a)), lo(alL(c))) + 1))
def O1(a: Nat, b: Nat, c: Nat, d: Nat) -> Real:
    return (CW(a, b, c, d) + sum(YY(l, a, b, c, d) for l in range(NL))) / 4 + 2 * VH(a, b, c, d) + dl(alL(a), alL(c)) * Tm(shL(a), shL(c)) * dl(b, d) / 4
def O2(a: Nat, b: Nat, c: Nat, d: Nat) -> Real:
    return sum(YY(NL + l, b, a, d, c) for l in range(LPL)) + VV(a, b, c, d)
# The flag only chooses between two ways to compute the same number.
def us(a: Nat, b: Nat, c: Nat, d: Nat) -> Nat: ...
@table(32)
def pw(n: Nat) -> Nat:
    return 2 ** n
def ev(a: Nat, b: Nat, c: Nat, d: Nat) -> Nat:
    return us(a, b, c, d // 32) // pw(d % 32) % 2
def Of(a: Nat, b: Nat, c: Nat, d: Nat, w: Nat) -> Real:
    return O1(a, b, c, d) + O1(b, a, d, c) if w == 0 else O2(a, b, c, d) + O2(b, a, d, c)
@table(ML, ML, ML, ML)
def Ot(a: Nat, b: Nat, c: Nat, d: Nat) -> Real:
    return rd(B2, Of(a, b, c, d, lt(b, a))) if ev(a, b, c, d) == 0 else real(0)
@table(ML, ML, ML)
def Od(a: Nat, c: Nat, d: Nat) -> Real:
    return Of(a, a, c, d, 1)
def Og(a: Nat, b: Nat, c: Nat, d: Nat, r: Real) -> Real:
    return (Ot(a, b, c, d) + r * (Od(a, c, d) if a == b else Ot(b, a, d, c)) if a <= b else Ot(b, a, d, c) + r * Ot(a, b, c, d)) if ev(a, b, c, d) == 0 and ev(b, a, d, c) == 0 else Of(a, b, c, d, 0) + r * Of(a, b, c, d, 1)
def gC1(k: Nat, i: Nat, j: Nat, x: Nat, y: Nat, r: Real, a: Nat, b: Nat, c: Nat, d: Nat, e: Nat) -> Real:
    f = ph2L(k, i, j, x, y, a, b, c, d, e)
    return Og(sel(i, a, b, c, d, e), sel(j, a, b, c, d, e), x, y, r) * f
def gC(k: Nat, i: Nat, j: Nat, a: Nat, b: Nat, c: Nat, d: Nat, e: Nat) -> Real:
    h = hsL(k, i, j, a, b, c, d, e)
    r = rd(B1, (sum(uw(shL(sel(m, a, b, c, d, e))) for m in range(5)) - uw(shL(sel(i, a, b, c, d, e))) - uw(shL(sel(j, a, b, c, d, e)))) / 3)
    return sum(gC1(k, i, j, lxL(ofL(h) + p), lyL(ofL(h) + p), r, a, b, c, d, e) for p in range(bcL(h)))
@table(NKL, NKL, 64)
def Cc(k: Nat, n: Nat, z: Nat) -> Real:
    return sum(phL(1, k, tuL(k, t, 0), tuL(k, t, 1), tuL(k, t, 2), tuL(k, t, 3), tuL(k, t, 4)) * sum(gC(n, i, j, tuL(k, t, 0), tuL(k, t, 1), tuL(k, t, 2), tuL(k, t, 3), tuL(k, t, 4)) for j in range(5) for i in range(j)) if t % 64 == z else real(0) for t in range(ntL(k)))
def Cm(k: Nat, n: Nat) -> Real:
    return sum(Cc(k, n, z) for z in range(64))
@table(3, LPL * LPL)
def pc(g: Nat, a: Nat) -> Nat:
    return ye(a, 0, g) % 2
assert all(anL(a, c, b, d) == 0 or (pc(g, a) + pc(g, b) + pc(g, c) + pc(g, d)) % 2 == 0 for g in range(3) for a in range(LPL * LPL) for b in range(LPL * LPL) for c in range(LPL * LPL) for d in range(LPL * LPL))
def pa(g: Nat, a: Nat, b: Nat, c: Nat, d: Nat, e: Nat) -> Nat:
    return (pc(g, alL(a)) + pc(g, alL(b)) + pc(g, alL(c)) + pc(g, alL(d)) + pc(g, alL(e))) % 2
assert all(pa(g, tuL(k, t, 0), tuL(k, t, 1), tuL(k, t, 2), tuL(k, t, 3), tuL(k, t, 4)) == 0 for g in range(3) for k in range(NKL) for t in range(ntL(k)))
def skip(k: Nat, a: Nat, b: Nat, c: Nat, d: Nat, e: Nat) -> Nat:
    return 1 if pa(0, a, b, c, d, e) == 1 or pa(1, a, b, c, d, e) == 1 or pa(2, a, b, c, d, e) == 1 or sum(bcL(hsL(k, i, j, a, b, c, d, e)) for j in range(5) for i in range(j)) == 0 else 0
@table(NKL, ML, ML)
def rs(k: Nat, c: Nat, e: Nat) -> Real:
    return sum(real(0) if skip(k, a, b, c, d, e) == 1 or zk(kl(a, b, c, d, e)) == 1 else HpL(k, a, b, c, d, e) ** 2 / am(kl(a, b, c, d, e)) for b in range(c) for a in range(b) for d in range(e))
def res(k: Nat) -> Real:
    return sum(rs(k, c, e) for c in range(ML) for e in range(ML))
def wk(k: Nat) -> Real: ...
assert all(0 < wk(k) for k in range(NKL)) and sum(wk(k) for k in range(NKL)) <= 1
assert psd(NKL, lambda k, n: HmL(k, n) - Cm(k, n) - (res(k) / wk(k) + 0.000000001) * dl(k, n))
```

The certificate's arrays, by value or by size: lo: 169; yn: 169; ye: 169 × 28 × 3; yc: 169 × 28; jt: 3 × 49 × 2; jc: 3 × 49 × 2; npU = [11, 9, 8, 7, 6, 5, 5, 0, 0, 0, 0, 0, 0, 0, 0, 0, 0, 0, 0, 0]; lsU: 51; nsU: 51; sidU: 13 × 99; shU: 301; alU: 301; oidU: 51 × 49; uiU: 51 × 7; cuU: 176; iuU: 176; coU: 7 × 14 × 34; ntU = [1623, 3193, 6841, 144858]; t0U = [0, 1623, 4816, 11657, 156515]; tpU: 156515 × 5; vwU: 156515 × 2; bcU: 16777213; boU: 4194301; lxU: 2190901; lyU: 2190901; npL = [9, 8, 6, 4, 0, 0, 0, 0, 0, 0, 0, 0, 0, 0, 0, 0, 0]; lsL = [0, 0, 0, 0, 0, 0, 0, 0, 0, 1, 1, 1, 1, 1, 1, 1, 1, 2, 2, 2, 2, 2, 2, 3, 3, 3, 3]; nsL = [0, 1, 2, 3, 4, 5, 6, 7, 8, 0, 1, 2, 3, 4, 5, 6, 7, 0, 1, 2, 3, 4, 5, 0, 1, 2, 3]; sidL: 13 × 99; shL: 91; alL: 91; oidL: 27 × 49; uiL: 27 × 7; cuL: 59; iuL: 59; coL: 4 × 14 × 48; ntL = [55155, 8406, 10687, 1128, 1982, 2306, 2369, 1836]; t0L = [0, 55155, 63561, 74248, 75376, 77358, 79664, 82033, 83869]; tpL: 83869 × 5; vwL: 83869 × 2; bcL: 18085704; boL: 4194301; lxL: 1174166; lyL: 1174166; us: 91 × 91 × 91 × 3; rke = [14, 14, 12, 12, 10, 9, 8, 6, 4]; sge: 9 × 99; xe: 2 × 9 × 99 × 70; Kz: 9 × 70 × 70; Tm: 27 × 27; eps: 27; uw: 27; wk = [0.85, 0.035, 0.04, 0.012, 0.017, 0.017, 0.017, 0.0119]; wb: 2 × 5 × 5; lab: 91; lw = [1, 6, 6, 6, 6, 36, 216, 0, 1296]; le = [-312.51, -78.135, -78.135, -78.135, -78.135, -34.74, -19.55, -13.5, -14.783203125]; am: 6481; zk: 6481; Bz: 25 × 25; zt: 574 × 5; zi: 91 × 91 × 91; rt: 574 × 6.

The calls to `show` printed:

```text
[-34.07714090883729735607702 +/- 4.05e-10]
[-0.0008301002141573720569997453 +/- 4.02e-11]
[-0.0008301002141573720569997453 +/- 3.79e-11]
[-3.830256798401125556530271 +/- 1.54e-10]
[0.0003158174948151189630126869 +/- 9.03e-11]
[0.0003158174948151189630126869 +/- 9.27e-11]
[0.0007122798779094644208343296 +/- 8.98e-11]
[0.0007122798779094644208343296 +/- 9.55e-11]
[-1.056922927684066139542823 +/- 3.57e-10]
[-1.907870241893061698948024e-5 +/- 1.03e-10]
[-1.907870241893061698948024e-5 +/- 1.03e-10]
[-1.405556616093432406115047e-6 +/- 1.30e-10]
[-1.405556616093432406115047e-6 +/- 1.34e-10]
[-1.040852990623029865816182e-5 +/- 2.82e-10]
[-1.040852990623029865816182e-5 +/- 2.81e-10]
[-7.725073049781292091510993e-7 +/- 3.99e-10]
```

## Proof

Comments that start with `-->` or `/->` are Lean's own output: what is new in the first goal and its hypotheses before the next tactic, apart from very long entries. In them, … is a subterm that hasn't changed since that goal or hypothesis was last shown.

```lean
-- Left out here: 29 repetitive declarations (FF, fLo, fDeg, …, fLab).
noncomputable section
open MeasureTheory Numerics Filter Topology
open Finset (range sum_congr mem_range mul_sum sum_mul sum_add_distrib sum_sub_distrib sum_comm sum_le_sum sum_nonneg sum_div sum_range_succ sum_mul_sum sum_eq_zero)
open Set (Ioi Icc)
namespace W
section
theorem fLe [h : FF] : ((Numerics.«le» (8 : ℕ)) ≤ Numerics.«eQ») := h.h.2.2.2.2.2.2.2.2.2.2.2.2.2.2.2.2.2.2.2.2.2.2.2.2.2.2.2.2.1

-- Left out here: 11 repetitive declarations (fA0, fAm, fZok, …, _aux_Proof___macroRules_W_tacticIc__1).
macro "rc " x:ident h:ident : tactic => `(tactic| (refine setIntegral_congr_fun measurableSet_Ioi fun $x $h => ?_; rw [Set.mem_Ioi] at $h:ident; try dsimp only))
macro "sring" : tactic => `(tactic| repeat' first | ring1 | refine Finset.sum_congr rfl fun _ _ => ?_)
theorem _root_.MeasureTheory.Integrable.cg {α} [MeasurableSpace α] {m : Measure α} {f g : α → ℝ} (h : Integrable f m) (e : ∀ x, f x = g x) : Integrable g m := h.congr (.of_forall e)
/-- Has the integral `a`. -/
structure HI {α} [MeasurableSpace α] (m : Measure α) (f : α → ℝ) (a : ℝ) : Prop where
  i : Integrable f m
  e : ∫ x, f x ∂m = a
section
variable {α : Type*} [MeasurableSpace α] {m : Measure α} {f g : α → ℝ} {a b : ℝ}
theorem _root_.MeasureTheory.Integrable.hi (h : Integrable f m) : HI m f (∫ x, f x ∂m) := ⟨h, rfl⟩
theorem HI.add (h : HI m f a) (k : HI m g b) : HI m (fun x => f x + g x) (a+b) := ⟨h.i.add k.i, by rw [integral_add h.i k.i, h.e, k.e]⟩
theorem HI.sub (h : HI m f a) (k : HI m g b) : HI m (fun x => f x - g x) (a-b) := ⟨h.i.sub k.i, by rw [integral_sub h.i k.i, h.e, k.e]⟩
theorem HI.mul (h : HI m f a) (c : ℝ) : HI m (fun x => c * f x) (c*a) := ⟨h.i.const_mul c, by rw [integral_const_mul, h.e]⟩
theorem HI.sum {ι} (s : Finset ι) {f : ι → α → ℝ} {a : ι → ℝ} (h : ∀ i ∈ s, HI m (f i) (a i)) : HI m (fun x => ∑ i ∈ s, f i x) (∑ i ∈ s, a i) := …  -- left out, as it's much like another proof
theorem HI.lin {ι} (s : Finset ι) (c : ι → ℝ) {f : ι → α → ℝ} {a : ι → ℝ} (h : ∀ i, HI m (f i) (a i)) : HI m (fun x => ∑ i ∈ s, c i * f i x) (∑ i ∈ s, c i * a i) := HI.sum s fun i _ => (h i).mul _
theorem HI.ae (h : HI m f a) (e : ∀ᵐ x ∂m, f x = g x) (k : a = b) : HI m g b := ⟨h.i.congr e, by rw [← integral_congr_ae e, h.e, k]⟩
theorem HI.cg (h : HI m f a) (e : ∀ x, f x = g x) (k : a = b) : HI m g b := h.ae (.of_forall e) k
theorem HI.le (h : HI m f a) (k : HI m g b) (e : ∀ x, f x ≤ g x) : a ≤ b := by rw [← h.e, ← k.e]; exact integral_mono h.i k.i e
theorem HI.ale (h : HI m f a) (k : HI m g b) (e : ∀ᵐ x ∂m, f x ≤ g x) : a ≤ b := by rw [← h.e, ← k.e]; exact integral_mono_ae h.i k.i e
theorem HI.eq (h : HI m f a) (k : HI m g b) (e : ∀ x, f x = g x) : a = b := (h.cg e rfl).e.symm.trans k.e
theorem HI.zero : HI m (fun _ => 0) 0 := ⟨by simp, by simp⟩
theorem HI.prod {β} [MeasurableSpace β] {n : Measure β} [SFinite m] [SFinite n] {g : β → ℝ} (h : HI m f a) (k : HI n g b) : HI (m.prod n) (fun z => f z.1 * g z.2) (a*b) := ⟨h.i.mul_prod k.i, by rw [integral_prod_mul, h.e, k.e]⟩
theorem mp_int {β} [MeasurableSpace β] {n : Measure β} {φ : β → α} (p : MeasurePreserving φ n m) (h : AEStronglyMeasurable f m) : ∫ x, f (φ x) ∂n = ∫ x, f x ∂m := by
  rw [← integral_map p.aemeasurable (by rwa [p.map_eq]), p.map_eq]
theorem HI.comp {β} [MeasurableSpace β] {n : Measure β} {φ : β → α} (h : HI m f a) (p : MeasurePreserving φ n m) : HI n (fun x => f (φ x)) a :=
  ⟨p.integrable_comp_of_integrable h.i, (mp_int p h.i.1).trans h.e⟩
theorem HI.bil {ι κ} (s : Finset ι) (t : Finset κ) (c : ι → ℝ) (d : κ → ℝ) {f : ι → α → ℝ} {g : κ → α → ℝ} {w : α → ℝ} {A : ι → κ → ℝ}
    (h : ∀ i ∈ s, ∀ j ∈ t, HI m (fun x => f i x * g j x * w x) (A i j)) :
    HI m (fun x => (∑ i ∈ s, c i * f i x) * (∑ j ∈ t, d j * g j x) * w x) (∑ i ∈ s, ∑ j ∈ t, c i * d j * A i j) :=
  (HI.sum s fun i hi => HI.sum t fun j hj => (h i hi j hj).mul (c i * d j)).cg (fun x => by rw [sum_mul_sum]; simp only [sum_mul]; sring) rfl
end
abbrev R0 : Measure ℝ := volume.restrict (Ioi 0)
theorem aeR {P : ℝ → Prop} (h : ∀ r, 0 < r → P r) : ∀ᵐ r ∂ R0, P r := ae_restrict_of_forall_mem measurableSet_Ioi h
theorem HI.rg {f g a b} (h : HI R0 f a) (e : ∀ x, 0 < x → f x = g x) (k : a = b) : HI R0 g b := h.ae (aeR e) k
abbrev Sp := Metric.sphere (0 : Space) 1
def Om : ENNReal := ((volume : Measure Space).toSphere Set.univ)⁻¹
theorem Om0 : Om ≠ 0 := ENNReal.inv_ne_zero.2 (measure_ne_top _ _)
theorem OmT : Om ≠ ⊤ := ENNReal.inv_ne_top.2 (by rw [Ne, Measure.measure_univ_eq_zero]; exact Measure.toSphere_ne_zero _)
def μ : Measure Space := Om • volume
instance : μ.IsAddHaarMeasure := Measure.IsAddHaarMeasure.smul _ Om0 OmT
def ν : Measure Sp := Om • (volume : Measure Space).toSphere
instance : IsProbabilityMeasure ν := ⟨ENNReal.inv_mul_cancel (ENNReal.inv_ne_top.1 OmT) (measure_ne_top _ _)⟩
instance : ν.IsOpenPosMeasure := Measure.isOpenPosMeasure_smul _ Om0
def Rm : Measure ℝ := R0.withDensity fun r => ENNReal.ofReal (r^2)
instance : SigmaFinite Rm := by unfold Rm; infer_instance
theorem polarMP : MeasurePreserving (fun z : ℝ × Sp => z.1 • z.2.1) (Rm.prod ν) μ := by
  have h1 := (volume : Measure Space).measurePreserving_homeomorphUnitSphereProd
  --> h1 : MeasurePreserving (⇑(homeomorphUnitSphereProd Space)) (Measure.comap Subtype.val volume) (volume.toSphere.prod (Measure.volumeIoiPow (Module.finrank ℝ Space - 1)))
  have h2 := MeasurePreserving.symm (homeomorphUnitSphereProd Space).toMeasurableEquiv h1
  --> h2 : MeasurePreserving (⇑(homeomorphUnitSphereProd Space).toMeasurableEquiv.symm) (volume.toSphere.prod (Measure.volumeIoiPow (Module.finrank ℝ Space - 1))) (Measure.comap Subtype.val volume)
  have h3 := (measurePreserving_subtype_coe (μa := (volume : Measure Space)) (measurableSet_singleton 0).compl)
  --> h3 : MeasurePreserving Subtype.val (Measure.comap Subtype.val volume) (volume.restrict {0}ᶜ)
  rw [restrict_compl_singleton] at h3
  --> h3 : MeasurePreserving Subtype.val (Measure.comap Subtype.val volume) volume
  have h4 := ((h3.comp h2).comp Measure.measurePreserving_swap).smul_measure Om
  --> h4 : MeasurePreserving ((Subtype.val ∘ ⇑(homeomorphUnitSphereProd Space).toMeasurableEquiv.symm) ∘ Prod.swap) (Om • (Measure.volumeIoiPow (Module.finrank ℝ Space - 1)).prod volume.toSphere) (Om • volume)
  rw [← Measure.prod_smul_right] at h4
  --> h4 : MeasurePreserving … (… (Om • volume.toSphere)) (Om • volume)
  have h5 : MeasurePreserving Subtype.val (Measure.volumeIoiPow (Module.finrank ℝ Space - 1)) Rm := by
    refine ⟨by fun_prop, ?_⟩
    --> ⊢ Measure.map Subtype.val (Measure.volumeIoiPow (Module.finrank ℝ Space - 1)) = Rm
    ext s hs
    --> s : Set ℝ;  hs : MeasurableSet s
    --> ⊢ (Measure.map Subtype.val (Measure.volumeIoiPow (Module.finrank ℝ Space - 1))) s = Rm s
    rw [Measure.map_apply (by fun_prop) hs, Measure.volumeIoiPow, Rm, withDensity_apply _ hs, withDensity_apply _ (measurable_subtype_coe hs)]
    --> ⊢ ∫⁻ (a : { x // x ∈ Ioi 0 }) in Subtype.val ⁻¹' s, ENNReal.ofReal (↑a ^ (Module.finrank ℝ Space - 1)) ∂Measure.comap Subtype.val volume = ∫⁻ (a : ℝ) in s, ENNReal.ofReal (a ^ 2) ∂ R0
    simpa using (measurePreserving_subtype_coe (μa := (volume : Measure ℝ)) (measurableSet_Ioi (a := 0))).setLIntegral_comp_preimage hs (f := fun r => ENNReal.ofReal (r^2)) (by fun_prop)
  refine ⟨by fun_prop, ?_⟩
  --> ⊢ Measure.map (fun z => z.1 • ↑z.2) (Rm.prod ν) = μ
  rw [← (h5.prod (.id ν)).map_eq, Measure.map_map (by fun_prop) (by fun_prop)]
  --> ⊢ Measure.map ((fun z => z.1 • ↑z.2) ∘ Prod.map Subtype.val id) ((Measure.volumeIoiPow (Module.finrank ℝ Space - 1)).prod ν) = μ
  exact h4.map_eq
theorem Rm_int (f : ℝ → ℝ) : ∫ r, f r ∂ Rm = ∫ r, r^2 * f r ∂ R0 := by
  rw [Rm, integral_withDensity_eq_integral_toReal_smul (by fun_prop) (by simp)]
  simp only [ENNReal.toReal_ofReal (sq_nonneg _), smul_eq_mul]
theorem Rm_ig (f : ℝ → ℝ) : Integrable f Rm ↔ Integrable (fun r => r^2 * f r) R0 := by
  rw [Rm, integrable_withDensity_iff_integrable_smul' (by fun_prop) (by simp)]
  simp only [ENNReal.toReal_ofReal (sq_nonneg _), smul_eq_mul]
def av (f : Space → ℝ) : ℝ := ∫ n : Sp, f n ∂ν
@[simp] theorem nS (n : Sp) : ‖n.1‖ = 1 := by simp
theorem nrS {r : ℝ} (h : 0 < r) (n : Sp) : ‖r • n.1‖ = r := by simp [norm_smul, h.le]
theorem nsq (x : Space) : ‖x‖^2 = x 0^2 + x 1^2 + x 2^2 := by simp [EuclideanSpace.norm_sq_eq, Fin.sum_univ_three]
theorem sqS (n : Sp) : n.1 0^2 + n.1 1^2 + n.1 2^2 = 1 := by rw [← nsq]; simp
theorem polar {f : Space → ℝ} (h : Integrable f μ) : HI R0 (fun r => r^2 * av fun n => f (r • n)) (∫ x, f x ∂μ) := by
  have := h.hi.comp polarMP
  --> this : HI (Rm.prod ν) (fun x => f (x.1 • ↑x.2)) (∫ (x : Space), f x ∂μ)
  exact ⟨(Rm_ig _).1 this.i.integral_prod_left, by rw [← this.e, integral_prod _ this.i, Rm_int]; /-> ⊢ ∫ (x : ℝ), x ^ 2 * av fun n => f (x • n) ∂ R0 = ∫ (r : ℝ), r ^ 2 * ∫ (y : ↑Sp), f ((r, y).1 • ↑(r, y).2) ∂ν ∂ R0 -/ rfl⟩
theorem aeP : ∀ᵐ z ∂ Rm.prod ν, 0 < z.1 := Measure.quasiMeasurePreserving_fst.ae ((withDensity_absolutelyContinuous _ _).ae_le (aeR fun r h => h))
theorem polar_sep {f : Space → ℝ} (m : Measurable f) (F : ℝ → ℝ) (A : Space → ℝ) (e : ∀ r, 0 < r → ∀ n : Sp, f (r • n.1) = F r * A n) :
    ∫ x, f x ∂μ = (∫ r, r^2 * F r ∂ R0) * av A := by
  rw [← mp_int polarMP m.aestronglyMeasurable, ← Rm_int, av, ← integral_prod_mul]
  --> ⊢ ∫ (x : ℝ × ↑Sp), f (x.1 • ↑x.2) ∂ Rm.prod ν = ∫ (z : ℝ × ↑Sp), F z.1 * A ↑z.2 ∂ Rm.prod ν
  exact integral_congr_ae (aeP.mono fun z h => e _ h _)
theorem sI {f : Sp → ℝ} (h : Continuous f) : Integrable f ν := h.integrable_of_hasCompactSupport (.of_compactSpace _)
theorem hav (f : Space → ℝ) (h : Continuous f := by fun_prop) : HI ν (fun n => f n) (av f) := (sI (by fun_prop)).hi
theorem polar_hi {f : Space → ℝ} (m : Measurable f) {F : ℝ → ℝ} {A : Sp → ℝ} {a b} (hF : HI R0 (fun r => r^2 * F r) a) (hA : HI ν A b) (e : ∀ r, 0 < r → ∀ n : Sp, f (r • n.1) = F r * A n) : HI μ f (a*b) := by
  have h : HI Rm F a := ⟨(Rm_ig _).2 hF.i, by rw [Rm_int, hF.e]⟩
  have := (h.prod hA).ae (aeP.mono fun z h => (e _ h z.2).symm) rfl
  --> this : HI (Rm.prod ν) (fun z => f (z.1 • ↑z.2)) (a * b)
  exact ⟨(polarMP.integrable_comp m.aestronglyMeasurable).1 this.i, by rw [← mp_int polarMP m.aestronglyMeasurable, this.e]⟩
def dir (x : Space) : Space := ‖x‖⁻¹ • x
@[fun_prop] theorem dir_m : Measurable dir := by unfold dir; fun_prop
theorem dirS {r : ℝ} (h : 0 < r) (n : Sp) : dir (r • n.1) = n := by rw [dir, nrS h, smul_smul, inv_mul_cancel₀ h.ne', one_smul]
theorem exS {x : Space} (h : x ≠ 0) : ∃ r : ℝ, 0 < r ∧ ∃ n : Sp, x = r • n.1 :=
  ⟨‖x‖, by simpa, ⟨dir x, by simp [dir, norm_smul, h]⟩, by simp [dir, smul_smul, h]⟩
theorem av_cg {f g : Space → ℝ} (h : ∀ n : Sp, f n = g n) : av f = av g := by simp only [av, h]
theorem av_mul (c : ℝ) (f : Space → ℝ) : av (fun x => c * f x) = c * av f := integral_const_mul _ _
def gau (x : ℝ) := Real.exp (-(1/2) * x^2)
theorem gauI (n : ℕ) : Integrable fun x => x^n * gau x := by
  simpa [gau] using integrable_rpow_mul_exp_neg_mul_sq (b := 1/2) (by norm_num) (s := n) (by linarith [n.cast_nonneg (α := ℝ)])
theorem df_s (n : ℕ) : df (n+1) = n * df (n-1) := by rw [df]; cases n <;> simp
theorem df0 : df 0 = 1 := by rw [df]; simp
theorem gauM (n : ℕ) : ∫ x, x^n * gau x = df n * ∫ x, gau x := by
  induction n using Nat.strong_induction_on with | _ n ih =>
  --> ih : ∀ m < n, ∫ (x : ℝ), x ^ m * gau x = df m * ∫ (x : ℝ), gau x
  rcases n with _ | n
  --> ih : ∀ m < 0, ∫ (x : ℝ), x ^ m * gau x = df m * ∫ (x : ℝ), gau x
  --> ⊢ ∫ (x : ℝ), x ^ 0 * gau x = df 0 * ∫ (x : ℝ), gau x
  · simp [df0]
  --> ih : ∀ m < n + 1, ∫ (x : ℝ), x ^ m * gau x = df m * ∫ (x : ℝ), gau x
  --> ⊢ ∫ (x : ℝ), x ^ (n + 1) * gau x = df (n + 1) * ∫ (x : ℝ), gau x
  have h := ((gauI (n-1)).hi.mul n).sub (gauI (n+1)).hi
  --> h : HI volume (fun x => ↑n * (x ^ (n - 1) * gau x) - x ^ (n + 1) * gau x) ((↑n * ∫ (x : ℝ), x ^ (n - 1) * gau x) - ∫ (x : ℝ), x ^ (n + 1) * gau x)
  have := integral_eq_zero_of_hasDerivAt_of_integrable (fun x => ((hasDerivAt_pow n x).mul ((hasDerivAt_pow 2 x).const_mul (-(1/2))).exp).congr_deriv (by simp [gau]; ring)) h.i (gauI n)
  --> this : ∫ (x : ℝ), ↑n * (x ^ (n - 1) * gau x) - x ^ (n + 1) * gau x = 0
  rw [h.e, ih (n-1) (by omega)] at this; rw [df_s]; /-> this : ↑n * (df (n - 1) * ∫ (x : ℝ), gau x) - ∫ (x : ℝ), x ^ (n + 1) * gau x = 0  ⊢ ∫ (x : ℝ), x ^ (n + 1) * gau x = ↑n * df (n - 1) * ∫ (x : ℝ), gau x -/ linarith
theorem gauP (n : ℕ) : 0 < ∫ r, r^n * gau r ∂ R0 := by
  rw [setIntegral_pos_iff_support_of_nonneg_ae (aeR fun r h => by simp only [gau, Pi.zero_apply]; positivity) (gauI n).integrableOn, Set.inter_eq_right.2]
  --> ⊢ 0 < volume (Ioi 0)
  · simp
  --> ⊢ Ioi 0 ⊆ Function.support fun x => x ^ n * gau x
  intro r (h : 0 < r); /-> r : ℝ;  h : 0 < r  ⊢ r ∈ Function.support fun x => x ^ n * gau x -/ simp [gau, h.ne']
theorem df_odd (n : ℕ) (h : n % 2 = 1) : df n = 0 := by
  induction n using Nat.twoStepInduction with
  | zero => omega
  | one => simp [df_s]
  | more n a _ => simp [df_s, a (by omega)]
theorem dn_s (n : ℕ) : dn (n+2) = (n+3) * dn n := by rw [dn, if_neg (by omega)]; simp; left; ring
theorem dn_p (n : ℕ) : 0 < dn n := by
  induction n using Nat.twoStepInduction with
  | more n a _ => rw [dn_s]; positivity
  | _ => rw [dn]; simp
theorem dn_e (n : ℕ) (h : n % 2 = 0) : df (n+2) = dn n := by
  induction n using Nat.twoStepInduction with
  --> h : 0 % 2 = 0  ⊢ df (0 + 2) = dn 0
  | zero => rw [dn]; /-> ⊢ df (0 + 2) = if 0 < 2 then 1 else ↑(0 + 1) * dn (0 - 2) -/ simp [df_s, df0]
  --> h : 1 % 2 = 0  ⊢ df (1 + 2) = dn 1
  | one => omega
  --> a : n % 2 = 0 → df (n + 2) = dn n;  a✝ : (n + 1) % 2 = 0 → df (n + 1 + 2) = dn (n + 1)
  --> h : (n + 2) % 2 = 0  ⊢ df (n + 2 + 2) = dn (n + 2)
  | more n a _ => rw [dn_s, df_s, ← a (by omega)]; /-> ⊢ ↑(n + 3) * df (n + 3 - 1) = (↑n + 3) * df (n + 2) -/ simp
theorem av_mono (a b c : ℕ) : av (fun x => x 0^a * x 1^b * x 2^c) = df a * df b * df c / dn (a+b+c) := by
  have k (a b c : ℕ) : (∫ r, r^(a+b+c+2) * gau r ∂ R0) * av (fun x => x 0^a * x 1^b * x 2^c) = df a * df b * df c * (Om.toReal * (∫ x, gau x)^3) := by
    have := polar_sep (f := fun x => ∏ i, x i^(![a,b,c] i) * gau (x i)) (by unfold gau; fun_prop) (fun r => r^(a+b+c) * gau r) (fun x => x 0^a * x 1^b * x 2^c) (fun r h n => by
      --> r : ℝ;  h : 0 < r;  n : ↑Sp
      --> ⊢ ∏ i, (r • ↑n).ofLp i ^ ![a, b, c] i * gau ((r • ↑n).ofLp i) = r ^ (a + b + c) * gau r * ((↑n).ofLp 0 ^ a * (↑n).ofLp 1 ^ b * (↑n).ofLp 2 ^ c)
      have : gau r = gau (r * n.1 0) * gau (r * n.1 1) * gau (r * n.1 2) := by
        simp only [gau, ← Real.exp_add]; congr 1; /-> ⊢ -(1 / 2) * r ^ 2 = -(1 / 2) * (r * (↑n).ofLp 0) ^ 2 + -(1 / 2) * (r * (↑n).ofLp 1) ^ 2 + -(1 / 2) * (r * (↑n).ofLp 2) ^ 2 -/ linear_combination r^2/2 * sqS n
      simp [Fin.prod_univ_three, this]; /-> ⊢ (r * (↑n).ofLp 0) ^ a * gau (r * (↑n).ofLp 0) * ((r * (↑n).ofLp 1) ^ b * gau (r * (↑n).ofLp 1)) * ((r * (↑n).ofLp 2) ^ c * gau (r * (↑n).ofLp 2)) = r ^ (a + b + c) * (gau (r * (↑n).ofLp 0) * gau (r * (↑n).ofLp 1) * gau (r * (↑n).ofLp 2)) * … -/ ring)
    --> this : ∫ (x : Space), ∏ i, x.ofLp i ^ ![a, b, c] i * gau (x.ofLp i) ∂μ = (∫ (r : ℝ), r ^ 2 * (r ^ (a + b + c) * gau r) ∂ R0) * av fun x => x.ofLp 0 ^ a * x.ofLp 1 ^ b * x.ofLp 2 ^ c
    rw [μ, integral_smul_measure, ← mp_int (PiLp.volume_preserving_toLp (Fin 3)) (Continuous.aestronglyMeasurable (by unfold gau; fun_prop))] at this
    --> this : Om.toReal • ∫ (x : Fin 3 → ℝ), ∏ i, (WithLp.toLp 2 x).ofLp i ^ ![a, b, c] i * gau ((WithLp.toLp 2 x).ofLp i) ∂volume = …
    dsimp only at this
    --> this : Om.toReal • ∫ (x : Fin 3 → ℝ), ∏ i, x i ^ ![a, b, c] i * gau (x i) ∂volume = …
    rw [integral_fintype_prod_volume_eq_prod (fun i x => x^(![a,b,c] i) * gau x)] at this
    --> this : Om.toReal • ∏ i, ∫ (x : ℝ), x ^ ![a, b, c] i * gau x = …
    convert this.symm using 1
    --> ⊢ … = (∫ (r : ℝ), r ^ 2 * (r ^ (a + b + c) * gau r) ∂ R0) * av fun x => x.ofLp 0 ^ a * x.ofLp 1 ^ b * x.ofLp 2 ^ c
    · congr 1; ic r; /-> r : ℝ  ⊢ r ^ (a + b + c + 2) * gau r = r ^ 2 * (r ^ (a + b + c) * gau r) -/ ring
    --> ⊢ … = Om.toReal • ∏ i, ∫ (x : ℝ), x ^ ![a, b, c] i * gau x
    · simp [gauM, Fin.prod_univ_three]; /-> ⊢ … = Om.toReal * ((df a * ∫ (x : ℝ), gau x) * (df b * ∫ (x : ℝ), gau x) * (df c * ∫ (x : ℝ), gau x)) -/ ring
  have e (n : ℕ) (h : n % 2 = 0) : ∫ r, r^(n+2) * gau r ∂ R0 = dn n * (∫ x, gau x) / 2 := by
    have := integral_comp_abs (f := fun r => r^(n+2) * gau r)
    --> this : ∫ (x : ℝ), |x| ^ (n + 2) * gau |x| = 2 * ∫ (x : ℝ) in Ioi 0, x ^ (n + 2) * gau x
    rw [← dn_e n h, ← gauM]; simp only [gau, sq_abs, (Nat.even_iff.2 (by omega) : Even (n+2)).pow_abs] at this ⊢; /-> this : ∫ (x : ℝ), x ^ (n + 2) * Real.exp (-(1 / 2) * x ^ 2) = 2 * ∫ (x : ℝ) in Ioi 0, x ^ (n + 2) * Real.exp (-(1 / 2) * x ^ 2)  ⊢ ∫ (r : ℝ), r ^ (n + 2) * Real.exp (-(1 / 2) * r ^ 2) ∂ R0 = (∫ (r : ℝ), r ^ (n + 2) * Real.exp (-(1 / 2) * r ^ 2)) / 2 -/ linarith
  apply mul_left_cancel₀ (gauP (a+b+c+2)).ne'
  --> ⊢ ((∫ (r : ℝ), r ^ (a + b + c + 2) * gau r ∂ R0) * av …) = (∫ (r : ℝ), r ^ (a + b + c + 2) * gau r ∂ R0) * (df a * df b * df c / dn (a + b + c))
  rw [k]
  --> ⊢ df a * df b * df c * (Om.toReal * (∫ (x : ℝ), gau x) ^ 3) = …
  by_cases h : (a+b+c) % 2 = 0
  --> h : (a + b + c) % 2 = 0
  · have := k 0 0 0
    --> this : ((∫ (r : ℝ), r ^ (0 + 0 + 0 + 2) * gau r ∂ R0) * av fun x => x.ofLp 0 ^ 0 * x.ofLp 1 ^ 0 * x.ofLp 2 ^ 0) = df 0 * df 0 * df 0 * (Om.toReal * (∫ (x : ℝ), gau x) ^ 3)
    rw [e _ rfl, dn] at this; simp [av, df0] at this
    --> this : (∫ (x : ℝ), gau x) / 2 = Om.toReal * (∫ (x : ℝ), gau x) ^ 3
    rw [e _ h, ← this]; have := dn_p (a+b+c); /-> this : 0 < dn (a + b + c)  ⊢ df a * df b * df c * ((∫ (x : ℝ), gau x) / 2) = (dn (a + b + c) * ∫ (x : ℝ), gau x) / 2 * … -/ field_simp
  --> h : ¬(a + b + c) % 2 = 0
  · obtain h|h|h : a % 2 = 1 ∨ b % 2 = 1 ∨ c % 2 = 1 := by omega
    all_goals simp [df_odd _ h]
theorem av_iso (L : Space →ₗᵢ[ℝ] Space) {f : Space → ℝ} (h : Continuous f) : av (fun x => f (L x)) = av f := by
  have k (f : Space → ℝ) (h : Continuous f) := polar_sep (f := fun x => gau ‖x‖ * f (dir x)) (by unfold gau; fun_prop) gau f fun r h n => by simp only [nrS h, dirS h]
  --> k : ∀ (f : Space → ℝ), Continuous f → ∫ (x : Space), gau ‖x‖ * f (dir x) ∂μ = (∫ (r : ℝ), r ^ 2 * gau r ∂ R0) * av f
  apply mul_left_cancel₀ (gauP 2).ne'
  --> ⊢ ((∫ (r : ℝ), r ^ 2 * gau r ∂ R0) * av fun x => f (L x)) = (∫ (r : ℝ), r ^ 2 * gau r ∂ R0) * av f
  rw [← k _ h, ← k _ (by fun_prop), μ]; symm
  --> ⊢ ∫ (x : Space), gau ‖x‖ * f (dir x) ∂Om • volume = ∫ (x : Space), gau ‖x‖ * f (L (dir x)) ∂Om • volume
  rw [← mp_int ((L.toLinearIsometryEquiv rfl).measurePreserving.smul_measure Om) (Measurable.aestronglyMeasurable (by unfold gau; /-> ⊢ Measurable fun x => Real.exp (-(1 / 2) * ‖x‖ ^ 2) * f (dir x) -/ fun_prop))]
  --> ⊢ ∫ (x : Space), gau ‖(L.toLinearIsometryEquiv ⋯) x‖ * f (dir ((L.toLinearIsometryEquiv ⋯) x)) ∂Om • volume = …
  simp [dir]
theorem av_deriv {f g : ℝ → Space → ℝ} (hf : Continuous f.uncurry) (hg : Continuous g.uncurry) (h : ∀ r x, HasDerivAt (f · x) (g r x) r) (r : ℝ) :
    HasDerivAt (fun r => av (f r)) (av (g r)) r := by
  obtain ⟨C, hC⟩ := ((isCompact_closedBall r 1).prod (isCompact_sphere (0:Space) 1)).exists_bound_of_continuousOn hg.continuousOn
  --> C : ℝ;  hC : ∀ x ∈ Metric.closedBall r 1 ×ˢ Metric.sphere 0 1, ‖Function.uncurry g x‖ ≤ C
  exact (hasDerivAt_integral_of_dominated_loc_of_deriv_le (μ := ν) (F := fun r n => f r n) (F' := fun r n => g r n) (bound := fun _ => C) (Metric.closedBall_mem_nhds r one_pos)
    (.of_forall fun r => (hav (f r)).i.1) (hav (f r)).i (hav (g r)).i.1 (.of_forall fun n s hs => hC (s,n) ⟨hs, n.2⟩) (by simp) (.of_forall fun n s _ => h _ _)).2
@[fun_prop] theorem av_cont {f : ℝ → Space → ℝ} (hf : Continuous f.uncurry) : Continuous fun r => av (f r) := by
  simpa [av] using continuous_parametric_integral_of_continuous (μ := ν) (f := fun r (n : Sp) => f r n) (hf.comp (f := fun z : ℝ × Sp => (z.1, z.2.1)) (by fun_prop)) isCompact_univ
def ee (i : Fin 3) : Space := EuclideanSpace.single i 1
def jv (g : Fin 3) (x : Space) : Space := x g • ee (g+1) - x (g+1) • ee g
@[fun_prop] theorem jv_c (g) {n} : ContDiff ℝ n (jv g) := by unfold jv; /-> ⊢ ContDiff ℝ n fun x => x.ofLp g • ee (g + 1) - x.ofLp (g + 1) • ee g -/ fun_prop
@[fun_prop] theorem jv_c0 (g) : Continuous (jv g) := by unfold jv; fun_prop
def JJ (g : Fin 3) (u : Space → ℝ) (x : Space) := fderiv ℝ u x (jv g x)
theorem JJ_c {u} (h : ContDiff ℝ 1 u) (g) : Continuous (JJ g u) := (h.continuous_fderiv one_ne_zero).clm_apply (jv_c0 g)
theorem av_J {u} (h : ContDiff ℝ 1 u) (g) : av (JJ g u) = 0 := by
  let P (x : Space) := x g • ee g + x (g+1) • ee (g+1)
  let L (t : ℝ) (x : Space) := x + (Real.cos t - 1) • P x + Real.sin t • jv g x
  have c := h.continuous; have c' := h.continuous_fderiv one_ne_zero
  --> c : Continuous u;  c' : Continuous (fderiv ℝ u)
  have e (t) : av (fun x => u (L t x)) = av u := av_iso ⟨⟨⟨L t, fun x y => by simp [L, P, jv]; module⟩, fun a x => by simp [L, P, jv]; module⟩, fun x => by
    --> t : ℝ;  x : Space  ⊢ ‖{ toFun := L t, map_add' := ⋯, map_smul' := ⋯ } x‖ = ‖x‖
    rw [← sq_eq_sq₀ (norm_nonneg _) (norm_nonneg _), nsq, nsq]
    --> ⊢ (… x).ofLp 0 ^ 2 + ({ toFun := L t, map_add' := ⋯, map_smul' := ⋯ } x).ofLp 1 ^ 2 + ({ toFun := L t, map_add' := ⋯, map_smul' := ⋯ } x).ofLp 2 ^ 2 = x.ofLp 0 ^ 2 + x.ofLp 1 ^ 2 + x.ofLp 2 ^ 2
    have := Real.sin_sq_add_cos_sq t
    --> this : Real.sin t ^ 2 + Real.cos t ^ 2 = 1
    fin_cases g <;> simp [L, P, jv, ee] <;> grind⟩ c
  have := av_deriv (f := fun t x => u (L t x)) (g := fun t x => fderiv ℝ u (L t x) (-Real.sin t • P x + Real.cos t • jv g x)) (by simp only [L, P]; fun_prop) (by simp only [L, P]; /-> ⊢ Continuous (Function.uncurry fun t x => (fderiv ℝ u (x + (Real.cos t - 1) • (x.ofLp g • ee g + x.ofLp (g + 1) • ee (g + 1)) + Real.sin t • jv g x)) (-Real.sin t • (x.ofLp g • ee g + x.ofLp (g + 1) • ee (g + 1)) + Real.cos t • jv g x)) -/ fun_prop)
    (fun t x => (h.differentiable one_ne_zero _).hasFDerivAt.comp_hasDerivAt t (((((Real.hasDerivAt_cos t).sub_const 1).smul_const _).const_add x).add ((Real.hasDerivAt_sin t).smul_const _))) 0
  --> this : HasDerivAt (fun r => av fun x => u (L r x)) (av fun x => (fderiv ℝ u (L 0 x)) (-Real.sin 0 • P x + Real.cos 0 • jv g x)) 0
  simp only [e] at this
  --> this : HasDerivAt (fun r => av u) (av fun x => (fderiv ℝ u (L 0 x)) (-Real.sin 0 • P x + Real.cos 0 • jv g x)) 0
  unfold JJ; /-> ⊢ (av fun x => (fderiv ℝ u x) (jv g x)) = 0 -/ simpa [L] using this.unique (hasDerivAt_const _ _)
theorem av_JJ {u v} (h : ContDiff ℝ 1 u) (k : ContDiff ℝ 1 v) (g) : av (fun x => u x * JJ g v x) = - av (fun x => JJ g u x * v x) := by
  have := JJ_c h g; have := JJ_c k g; have := h.continuous; have := k.continuous
  --> this✝² : Continuous (JJ g u);  this✝¹ : Continuous (JJ g v);  this✝ : Continuous u
  --> this : Continuous v
  have := ((hav fun x => u x * JJ g v x).add (hav fun x => JJ g u x * v x)).eq (hav _ (JJ_c (h.mul k) g)) fun n => by
    --> n : ↑Sp  ⊢ u ↑n * JJ g v ↑n + JJ g u ↑n * v ↑n = JJ g (fun x => u x * v x) ↑n
    simp [JJ, fderiv_fun_mul (h.differentiable one_ne_zero _) (k.differentiable one_ne_zero _)]; /-> ⊢ (fderiv ℝ u ↑n) (jv g ↑n) * v ↑n = v ↑n * (fderiv ℝ u ↑n) (jv g ↑n) -/ ring
  --> this : ((av fun x => u x * JJ g v x) + av fun x => JJ g u x * v x) = av (JJ g fun x => u x * v x)
  linarith [av_J (h.mul k) g]

section
variable {D : Type*} [AddCommGroup D] [Module ℝ D] (N : D →ₗ[ℝ] D →ₗ[ℝ] ℝ) (sy : ∀ p q, N p q = N q p) (po : ∀ p, 0 ≤ N p p)
include sy po
theorem proj (s : Set D) (hs : s.Finite) : ∀ (L : D →ₗ[ℝ] ℝ) (C : ℝ), (∀ p, 2 * L p - N p p ≤ C) → ∃ v ∈ Submodule.span ℝ s, ∀ q ∈ Submodule.span ℝ s, L q = N v q := by
  induction s, hs using Set.Finite.induction_on with
  --> ⊢ ∀ (L : D →ₗ[ℝ] ℝ) (C : ℝ), (∀ (p : D), 2 * L p - (N p) p ≤ C) → ∃ v ∈ Submodule.span ℝ ∅, ∀ q ∈ Submodule.span ℝ ∅, L q = (N v) q
  | empty => simp
  | @insert a s _ _ ih =>
    --> a : D;  a✝ : a ∉ s
    --> ih : ∀ (L : D →ₗ[ℝ] ℝ) (C : ℝ), (∀ (p : D), 2 * L p - (N p) p ≤ C) → ∃ v ∈ Submodule.span ℝ s, ∀ q ∈ Submodule.span ℝ s, L q = (N v) q
    --> ⊢ ∀ (L : D →ₗ[ℝ] ℝ) (C : ℝ), (∀ (p : D), 2 * L p - (N p) p ≤ C) → ∃ v ∈ Submodule.span ℝ (insert a s), ∀ q ∈ Submodule.span ℝ (insert a s), L q = (N v) q
    intro L C h
    --> L : D →ₗ[ℝ] ℝ;  C : ℝ;  h : ∀ (p : D), 2 * L p - (N p) p ≤ C
    obtain ⟨v, hv, ev⟩ := ih L C h
    --> v : D;  hv : v ∈ Submodule.span ℝ s;  ev : ∀ q ∈ Submodule.span ℝ s, L q = (N v) q
    obtain ⟨w, hw, ew⟩ := ih (N a) (N a a) fun p => by have := po (a-p); simp [sy p a] at this; /-> p : D;  this : (N a) p ≤ (N a) a - (N a) p + (N p) p  ⊢ 2 * (N a) p - (N p) p ≤ (N a) a -/ linarith
    --> w : D;  hw : w ∈ Submodule.span ℝ s;  ew : ∀ q ∈ Submodule.span ℝ s, (N a) q = (N w) q
    obtain ⟨d, rfl⟩ : ∃ d, a = d + w := ⟨a-w, by simp⟩
    --> ⊢ ∃ v ∈ Submodule.span ℝ (insert (d + w) s), ∀ q ∈ Submodule.span ℝ (insert (d + w) s), L q = (N v) q
    have o (q) (hq : q ∈ Submodule.span ℝ s) : N d q = 0 := by simpa using ew q hq
    have z : L d / N d d * N d d = L d := by
      refine div_mul_cancel_of_imp fun h0 => ?_
      --> h0 : (N d) d = 0  ⊢ L d = 0
      by_contra n
      --> n : ¬L d = 0  ⊢ False
      have := h (((C+1)/2/L d) • d); simp [h0, n] at this; /-> this : 2 * ((C + 1) / 2) ≤ C -/ linarith
    refine ⟨v + (L d / N d d) • d, Submodule.mem_span_insert.2 ⟨L d / N d d, _, sub_mem hv (Submodule.smul_mem _ (L d / N d d) hw), by module⟩, fun q h' => ?_⟩
    --> q : D;  h' : q ∈ Submodule.span ℝ (insert (d + w) s)  ⊢ L q = (N (v + (L d / (N d) d) • d)) q
    obtain ⟨t, q, hq, rfl⟩ := Submodule.mem_span_insert.1 h'
    --> t : ℝ;  hq : q ∈ Submodule.span ℝ s;  h' : t • (d + w) + q ∈ Submodule.span ℝ (insert (d + w) s)
    --> ⊢ L (t • (d + w) + q) = (N (v + (L d / (N d) d) • d)) (t • (d + w) + q)
    simp [o q hq, o w hw, sy v d, o v hv, ev q hq, ev w hw]; /-> ⊢ t * L d + t * (N v) w + (N v) q = t * (N v) w + (N v) q + L d / (N d) d * (t * (N d) d) -/ linear_combination -t * z
theorem poinc {ι} (b : ι → D) (dg : ι → ℕ) (fi : ∀ n, {i | dg i < n}.Finite) (top : ∀ p, ∃ n, p ∈ Submodule.span ℝ (b '' {i | dg i < n}))
    (A : D →ₗ[ℝ] D) (sa : ∀ p q, N (A p) q = N (A q) p) (la : ℕ → ℝ) (mo : Monotone la)
    (tr : ∀ i, A (b i) - la (dg i) • b i ∈ Submodule.span ℝ (b '' {j | dg j < dg i}))
    (L : D →ₗ[ℝ] ℝ) (C B : ℝ) (hC : ∀ p, 2 * L p - N p p ≤ C) (de : ∀ c, (∀ p, 2 * L p - N p p ≤ c) → C ≤ c) (hB : ∀ p, 2 * L (A p) - N (A p) p ≤ B) (n : ℕ) (l0 : 0 < la n) :
    ∃ v ∈ Submodule.span ℝ (b '' {i | dg i < n}), (∀ q ∈ Submodule.span ℝ (b '' {i | dg i < n}), L q = N v q) ∧ N (A v) v + la n * (C - N v v) ≤ B := by
  let V (n) := Submodule.span ℝ (b '' {i | dg i < n})
  have vm : Monotone V := fun a c h => Submodule.span_mono (Set.image_mono fun i hi => lt_of_lt_of_le hi h)
  have t (n) : V (n+1) ≤ (V n).comap (A - la n • 1) := by
    refine Submodule.span_le.2 ?_
    --> ⊢ b '' {i | dg i < n + 1} ⊆ ↑(Submodule.comap (A - la n • 1) (V n))
    rintro _ ⟨i, hi, rfl⟩
    --> i : ι;  hi : i ∈ {i | dg i < n + 1}  ⊢ b i ∈ ↑(Submodule.comap (A - la n • 1) (V n))
    obtain h|rfl := Nat.lt_succ_iff_lt_or_eq.1 hi
    --> h : dg i < n
    · have m : b i ∈ V n := Submodule.subset_span ⟨i, h, rfl⟩
      exact (V n).sub_mem (((V n).sub_mem_iff_left ((V n).smul_mem _ m)).1 (vm h.le (tr i))) ((V n).smul_mem _ m)
    --> l0 : 0 < la n;  hi : i ∈ {i_1 | dg i_1 < dg i + 1}
    --> ⊢ b i ∈ ↑(Submodule.comap (A - la (dg i) • 1) (V (dg i)))
    · exact tr i
  have a (n p) (h : p ∈ V n) : A p ∈ V n := ((V n).sub_mem_iff_left ((V n).smul_mem (la n) h)).1 (t n (vm n.le_succ h))
  choose v hv ev using fun n => proj N sy po _ ((fi n).image b) L C hC
  --> v : ℕ → D;  hv : ∀ (n : ℕ), v n ∈ Submodule.span ℝ (b '' {i | dg i < n})
  --> ev : ∀ (n : ℕ), ∀ q ∈ Submodule.span ℝ (b '' {i | dg i < n}), L q = (N (v n)) q
  have k (m) (h : n ≤ m) : N (A (v n)) (v n) + la n * (N (v m) (v m) - N (v n) (v n)) ≤ N (A (v m)) (v m) := by
    induction m, h using Nat.le_induction with
    --> ⊢ (N (A (v n))) (v n) + la n * ((N (v n)) (v n) - (N (v n)) (v n)) ≤ (N (A (v n))) (v n)
    | base => simp
    | succ m h ih =>
      --> ih : (N (A (v n))) (v n) + la n * ((N (v m)) (v m) - (N (v n)) (v n)) ≤ (N (A (v m))) (v m)
      --> ⊢ (N (A (v n))) (v n) + la n * ((N (v (m + 1))) (v (m + 1)) - (N (v n)) (v n)) ≤ (N (A (v (m + 1)))) (v (m + 1))
      have hd := (V (m+1)).sub_mem (hv (m+1)) (vm m.le_succ (hv m))
      --> hd : v (m + 1) - v m ∈ V (m + 1)
      have o (q) (hq : q ∈ V m) : N q (v (m+1) - v m) = 0 := by rw [sy]; /-> ⊢ (N (v (m + 1) - v m)) q = 0 -/ simp [← ev m q hq, ← ev (m+1) q (vm m.le_succ hq)]
      rw [show v (m+1) = v m + (v (m+1) - v m) by simp]
      --> ⊢ (N (A (v n))) (v n) + la n * ((N (v m + (v (m + 1) - v m))) (v m + (v (m + 1) - v m)) - (N (v n)) (v n)) ≤ (N (A (v m + (v (m + 1) - v m)))) (v m + (v (m + 1) - v m))
      generalize v (m+1) - v m = d at *
      --> d : D;  hd : d ∈ V (m + 1);  o : ∀ q ∈ V m, (N q) d = 0
      --> ⊢ (N (A (v n))) (v n) + la n * ((N (v m + d)) (v m + d) - (N (v n)) (v n)) ≤ (N (A (v m + d))) (v m + d)
      have := o _ (t m hd)
      --> this : (N ((A - la m • 1) d)) d = 0
      simp [sa d (v m), sy d (v m), o _ (hv m), o _ (a _ _ (hv m))] at this ⊢
      --> this : (N (A d)) d - la m * (N d) d = 0
      --> ⊢ (N (A (v n))) (v n) + la n * ((N (v m)) (v m) + (N d) d - (N (v n)) (v n)) ≤ (N (A (v m))) (v m) + (N (A d)) d
      nlinarith [po d, mo h]
  refine ⟨v n, hv n, ev n, ?_⟩
  --> ⊢ (N (A (v n))) (v n) + la n * (C - (N (v n)) (v n)) ≤ B
  have := de ((B - N (A (v n)) (v n)) / la n + N (v n) (v n)) fun p => by
    --> p : D  ⊢ 2 * L p - (N p) p ≤ (B - (N (A (v n))) (v n)) / la n + (N (v n)) (v n)
    obtain ⟨m, hm⟩ := top p
    --> m : ℕ;  hm : p ∈ Submodule.span ℝ (b '' {i | dg i < m})
    have h1 := k (m+n) (by omega); have h2 := hB (v (m+n)); have h3 := po (p - v (m+n))
    --> h1 : (N (A (v n))) (v n) + la n * ((N (v (m + n))) (v (m + n)) - (N (v n)) (v n)) ≤ (N (A (v (m + n)))) (v (m + n))
    --> h2 : 2 * L (A (v (m + n))) - (N (A (v (m + n)))) (v (m + n)) ≤ B
    --> h3 : 0 ≤ (N (p - v (m + n))) (p - v (m + n))
    rw [ev _ _ (a _ _ (hv _)), sy] at h2
    --> h2 : 2 * (N (A (v (m + n)))) (v (m + n)) - (N (A (v (m + n)))) (v (m + n)) ≤ B
    simp [sy p (v _)] at h3
    --> h3 : (N (v (m + n))) p ≤ (N p) p - (N (v (m + n))) p + (N (v (m + n))) (v (m + n))
    rw [ev (m+n) p (vm (by omega) hm), ← sub_le_iff_le_add, le_div_iff₀ l0]; /-> ⊢ (2 * (N (v (m + n))) p - (N p) p - (N (v n)) (v n)) * la n ≤ B - (N (A (v n))) (v n) -/ nlinarith
  --> this : C ≤ (B - (N (A (v n))) (v n)) / la n + (N (v n)) (v n)
  rw [← sub_le_iff_le_add, le_div_iff₀ l0] at this; /-> this : (C - (N (v n)) (v n)) * la n ≤ B - (N (A (v n))) (v n) -/ linarith
end
end
section
section
open MvPolynomial
abbrev MP := MvPolynomial (Fin 3) ℝ
def evl (x : Space) : MP →ₐ[ℝ] ℝ := aeval fun i => x i
@[simp] theorem evX (x i) : evl x (X i) = x i := by simp [evl]
@[simp] theorem evC (x c) : evl x (C c) = c := by simp [evl]
@[fun_prop] theorem ev_d (p : MP) {n} : ContDiff ℝ n fun x => evl x p := by
  induction p using MvPolynomial.induction_on <;> simp <;> fun_prop
@[fun_prop] theorem ev_c (p : MP) : Continuous fun x => evl x p := (ev_d p (n := 0)).continuous
theorem ev_f (p : MP) (x v : Space) : fderiv ℝ (fun x => evl x p) x v = ∑ i, v i * evl x (pderiv i p) := by
  have d (p) := (ev_d p).differentiable one_ne_zero x
  --> d : ∀ (p : MP), DifferentiableAt ℝ (fun x => (evl x) p) x
  induction p using MvPolynomial.induction_on with
  --> a : ℝ  ⊢ (fderiv ℝ (fun x => (evl x) (C a)) x) v = ∑ i, v.ofLp i * (evl x) ((pderiv i) (C a))
  | C a => simp
  --> p q : MvPolynomial (Fin 3) ℝ
  --> a : (fderiv ℝ (fun x => (evl x) p) x) v = ∑ i, v.ofLp i * (evl x) ((pderiv i) p)
  --> b : (fderiv ℝ (fun x => (evl x) q) x) v = ∑ i, v.ofLp i * (evl x) ((pderiv i) q)
  --> ⊢ (fderiv ℝ (fun x => (evl x) (p + q)) x) v = ∑ i, v.ofLp i * (evl x) ((pderiv i) (p + q))
  | add p q a b => simp [fderiv_fun_add (d p) (d q), a, b, mul_add, sum_add_distrib]
  | mul_X p i a =>
    --> p : MvPolynomial (Fin 3) ℝ;  i : Fin 3
    --> a : (fderiv ℝ (fun x => (evl x) p) x) v = ∑ i, v.ofLp i * (evl x) ((pderiv i) p)
    --> ⊢ (fderiv ℝ (fun x => (evl x) (p * X i)) x) v = ∑ i_1, v.ofLp i_1 * (evl x) ((pderiv i_1) (p * X i))
    have h : HasFDerivAt (fun x : Space => x i) _ x := (EuclideanSpace.proj i : Space →L[ℝ] ℝ).hasFDerivAt
    --> h : HasFDerivAt (fun x => x.ofLp i) (EuclideanSpace.proj i) x
    simp [fderiv_fun_mul (d p) h.differentiableAt, h.fderiv, a, Fin.sum_univ_three]
    --> ⊢ (evl x) p * v.ofLp i + x.ofLp i * (v.ofLp 0 * (evl x) ((pderiv 0) p) + v.ofLp 1 * (evl x) ((pderiv 1) p) + v.ofLp 2 * (evl x) ((pderiv 2) p)) = v.ofLp 0 * ((evl x) p * (evl x) (Pi.single 0 1 i) + x.ofLp i * (evl x) ((pderiv 0) p)) + v.ofLp 1 * ((evl x) p * (evl x) (Pi.single 1 1 i) + x.ofLp i * (evl x) ((pderiv 1) p)) + v.ofLp 2 * ((evl x) p * (evl x) (Pi.single 2 1 i) + x.ofLp i * (evl x) ((pderiv 2) p))
    fin_cases i <;> simp <;> ring
def La (f : Space → ℝ) (h : Continuous f) : MP →ₗ[ℝ] ℝ where
  toFun p := av fun x => evl x p * f x
  map_add' p q := (((hav fun x => evl x p * f x).add (hav fun x => evl x q * f x)).cg (by simp [add_mul]) rfl).e
  map_smul' c p := by simp [mul_assoc, av_mul]
def ap := La (fun _ => 1) continuous_const
theorem ap_e (p) : ap p = av fun x => evl x p := by simp [ap, La]
theorem hap (p) : HI ν (fun n => evl n p) (ap p) := ap_e p ▸ hav _ (ev_c p)
theorem ap_cg {p q} (h : ∀ n : Sp, evl n p = evl n q) : ap p = ap q := (hap p).eq (hap q) h
def mo (a b c : ℕ) : MP := X 0^a * X 1^b * X 2^c
theorem ap_mo (a b c) : ap (mo a b c) = df a * df b * df c / dn (a+b+c) := by simp [ap_e, mo, av_mono]
theorem mo_mul (a b c d e f) : mo a b c * mo d e f = mo (a+d) (b+e) (c+f) := by simp only [mo]; ring
theorem mo_h (a b c) : (mo a b c).IsHomogeneous (a+b+c) := ((isHomogeneous_X_pow _ _).mul (isHomogeneous_X_pow _ _)).mul (isHomogeneous_X_pow _ _)
theorem mo_d (i a b c) : pderiv i (mo a b c) = ((![a,b,c] i : ℕ) : ℝ) • mo (a - nd i 0) (b - nd i 1) (c - nd i 2) := by
  fin_cases i <;> simp [mo, nd, smul_eq_C_mul] <;> ring
theorem mo_X (i : Fin 3) (a b c) : X i * mo a b c = mo (a + nd i 0) (b + nd i 1) (c + nd i 2) := by
  fin_cases i <;> simp [mo, nd] <;> ring
theorem mo_e (e : Fin 3 →₀ ℕ) (r : ℝ) : monomial e r = r • mo (e 0) (e 1) (e 2) := by simp [monomial_eq, mo, Fin.prod_univ_three, smul_eq_C_mul]
theorem hom_ind {d} {P : MP → Prop} (ad : ∀ p q, P p → P q → P (p+q)) (m : ∀ (r : ℝ) a b c, a+b+c = d → P (r • mo a b c)) {p : MP} (h : p.IsHomogeneous d) : P p := by
  rw [p.as_sum]; refine Finset.sum_induction _ P ad (by simpa using m 0 d 0 0 rfl) fun e he => ?_
  --> e : Fin 3 →₀ ℕ;  he : e ∈ support p  ⊢ P ((monomial e) (coeff e p))
  rw [mo_e]; apply m
  --> ⊢ e 0 + e 1 + e 2 = d
  simpa [Finsupp.weight_apply, Finsupp.sum_fintype, Fin.sum_univ_three] using h (mem_support_iff.1 he)
theorem stein {d} {p : MP} (h : p.IsHomogeneous d) (i) : (d+2) * ap (X i * p) = ap (pderiv i p) := by
  refine hom_ind (P := fun p => (d+2) * ap (X i * p) = ap (pderiv i p)) (by intro p q a b; simp [mul_add, a, b]) ?_ h
  --> ⊢ ∀ (r : ℝ) (a b c : ℕ), a + b + c = d → (↑d + 2) * ap (X i * r • mo a b c) = ap ((pderiv i) (r • mo a b c))
  intro r a b c e
  --> r : ℝ;  a b c : ℕ;  e : a + b + c = d
  have k (n m : ℕ) (h : n+m = d) : (d+2) * (df (n+1) / dn (n+1+m)) = n * (df (n-1) / dn (n-1+m)) := by
    subst h; rw [df_s]; rcases n with _|n
    --> h : IsHomogeneous p (0 + m);  e : a + b + c = 0 + m
    --> ⊢ (↑(0 + m) + 2) * (↑0 * df (0 - 1) / dn (0 + 1 + m)) = ↑0 * (df (0 - 1) / dn (0 - 1 + m))
    · simp
    --> h : IsHomogeneous p (n + 1 + m);  e : a + b + c = n + 1 + m
    --> ⊢ (↑(n + 1 + m) + 2) * (↑(n + 1) * df (n + 1 - 1) / dn (n + 1 + 1 + m)) = ↑(n + 1) * (df (n + 1 - 1) / dn (n + 1 - 1 + m))
    rw [show n+1+1+m = n+m+2 by omega, dn_s]; have := dn_p (n+m); simp; field_simp; /-> this : 0 < dn (n + m)  ⊢ (↑n + 1 + ↑m + 2) * df n = df n * (↑n + ↑m + 3) -/ ring
  suffices (d+2) * ap (X i * mo a b c) = ap (pderiv i (mo a b c)) by simp [← this]; /-> this : (↑d + 2) * ap (X i * mo a b c) = ap ((pderiv i) (mo a b c))  ⊢ (↑d + 2) * (r * ap (X i * mo a b c)) = r * ((↑d + 2) * ap (X i * mo a b c)) -/ ring
  simp only [map_smul, mo_d, mo_X, ap_mo]
  --> ⊢ (↑d + 2) * (df (a + nd (↑i) 0) * df (b + nd (↑i) 1) * df (c + nd (↑i) 2) / dn (a + nd (↑i) 0 + (b + nd (↑i) 1) + (c + nd (↑i) 2))) = ↑(![a, b, c] i) • (df (a - nd (↑i) 0) * df (b - nd (↑i) 1) * df (c - nd (↑i) 2) / dn (a - nd (↑i) 0 + (b - nd (↑i) 1) + (c - nd (↑i) 2)))
  fin_cases i <;> simp [nd]
  --> ⊢ (↑d + 2) * (df (a + 1) * df b * df c / dn (a + 1 + b + c)) = ↑a * (df (a - 1) * df b * df c / dn (a - 1 + b + c))
  · have := k a (b+c) (by omega); ring_nf at this ⊢; /-> this : ↑d * df (1 + a) * (dn (1 + a + b + c))⁻¹ + df (1 + a) * (dn (1 + a + b + c))⁻¹ * 2 = ↑a * df (a - 1) * (dn (b + c + (a - 1)))⁻¹  ⊢ ↑d * df (1 + a) * (dn (1 + a + b + c))⁻¹ * df b * df c + df (1 + a) * (dn (1 + a + b + c))⁻¹ * df b * df c * 2 = ↑a * df (a - 1) * (dn (b + c + (a - 1)))⁻¹ * df b * df c -/ linear_combination df b * df c * this
  --> ⊢ (↑d + 2) * (df a * df (b + 1) * df c / dn (a + (b + 1) + c)) = ↑b * (df a * df (b - 1) * df c / dn (a + (b - 1) + c))
  · have := k b (a+c) (by omega); ring_nf at this ⊢; /-> this : ↑d * df (1 + b) * (dn (1 + b + a + c))⁻¹ + df (1 + b) * (dn (1 + b + a + c))⁻¹ * 2 = ↑b * df (b - 1) * (dn (a + c + (b - 1)))⁻¹  ⊢ ↑d * df (1 + b) * (dn (1 + b + a + c))⁻¹ * df a * df c + df (1 + b) * (dn (1 + b + a + c))⁻¹ * df a * df c * 2 = ↑b * df (b - 1) * (dn (a + c + (b - 1)))⁻¹ * df a * df c -/ linear_combination df a * df c * this
  --> ⊢ (↑d + 2) * (df a * df b * df (c + 1) / dn (a + b + (c + 1))) = ↑c * (df a * df b * df (c - 1) / dn (a + b + (c - 1)))
  · have := k c (a+b) (by omega); ring_nf at this ⊢; /-> this : ↑d * df (1 + c) * (dn (1 + c + a + b))⁻¹ + df (1 + c) * (dn (1 + c + a + b))⁻¹ * 2 = ↑c * df (c - 1) * (dn (a + b + (c - 1)))⁻¹  ⊢ ↑d * df (1 + c) * (dn (1 + c + a + b))⁻¹ * df a * df b + df (1 + c) * (dn (1 + c + a + b))⁻¹ * df a * df b * 2 = ↑c * df (c - 1) * (dn (a + b + (c - 1)))⁻¹ * df a * df b -/ linear_combination df a * df b * this
theorem pdc (i j) (p : MP) : pderiv i (pderiv j p) = pderiv j (pderiv i p) := …  -- left out, as it's much like another proof
def Lap : MP →ₗ[ℝ] MP := ∑ i, (pderiv i).toLinearMap ∘ₗ (pderiv i).toLinearMap
theorem Lap_e (p) : Lap p = ∑ i, pderiv i (pderiv i p) := by simp [Lap]
theorem eul {d} {p : MP} (h : p.IsHomogeneous d) : X 0 * pderiv 0 p + X 1 * pderiv 1 p + X 2 * pderiv 2 p = (d:MP) * p := by simpa [Fin.sum_univ_three] using h.sum_X_mul_pderiv
theorem hom0 {p : MP} (h : p.IsHomogeneous 0) : ∃ c, p = C c := ⟨_, totalDegree_eq_zero_iff_eq_C.1 (Nat.le_zero.1 h.totalDegree_le)⟩
theorem hsm {d} {p : MP} (h : p.IsHomogeneous d) (c : ℝ) : (c • p).IsHomogeneous d := by rw [smul_eq_C_mul]; /-> ⊢ (C c * p).IsHomogeneous d -/ exact h.C_mul c
def Harm (l : ℕ) (p : MP) := p.IsHomogeneous l ∧ Lap p = 0
theorem Harm.d {l p} (h : Harm l p) (i) : Harm (l-1) (pderiv i p) := ⟨h.1.pderiv, by
  --> ⊢ Lap ((pderiv i) p) = 0
  have := congrArg (pderiv i) h.2; simp only [Lap_e, map_sum, map_zero, pdc i] at this ⊢; /-> this : ∑ x, (pderiv x) ((pderiv x) ((pderiv i) p)) = 0  ⊢ ∑ i_1, (pderiv i_1) ((pderiv i_1) ((pderiv i) p)) = 0 -/ exact this⟩

def Lg : ℕ → ℝ → ℝ
  | 0, _ => 1
  | n+1, t => ((2*n+1) * t * Lg n t - n * Lg (n-1) t) / (n+1)
@[fun_prop] theorem Lg_d (n) : ContDiff ℝ 1 (Lg n) := by
  induction n using Nat.strong_induction_on with | _ n ih =>
  --> ih : ∀ m < n, ContDiff ℝ 1 (Lg m)
  show ContDiff ℝ 1 fun t => Lg n t
  rcases n with _|n <;> simp only [Lg]
  --> ih : ∀ m < 0, ContDiff ℝ 1 (Lg m)  ⊢ ContDiff ℝ 1 fun t => 1
  · fun_prop
  --> ih : ∀ m < n + 1, ContDiff ℝ 1 (Lg m)
  --> ⊢ ContDiff ℝ 1 fun t => ((2 * ↑n + 1) * t * Lg n t - ↑n * Lg (n - 1) t) / (↑n + 1)
  have := ih n (by omega); have := ih (n-1) (by omega); /-> this✝ : ContDiff ℝ 1 (Lg n);  this : ContDiff ℝ 1 (Lg (n - 1)) -/ fun_prop
@[fun_prop] theorem Lg_c (n) : Continuous (Lg n) := (Lg_d n).continuous
theorem Lg_r (n : ℕ) (t) : (n+1) * Lg (n+1) t = (2*n+1) * t * Lg n t - n * Lg (n-1) t := by rw [Lg]; field_simp
theorem Lg0 : Lg 0 = fun _ => 1 := by ext; /-> x✝ : ℝ  ⊢ Lg 0 x✝ = 1 -/ rw [Lg]
theorem Lg1 : Lg 1 = fun t => t := by ext; /-> x✝ : ℝ  ⊢ Lg 1 x✝ = x✝ -/ simp [Lg]
theorem Lg_one (n) {t : ℝ} (h : t^2 = 1) : Lg n t = t^n := by
  induction n using Nat.twoStepInduction with
  --> a : Lg n t = t ^ n;  b : Lg (n + 1) t = t ^ (n + 1)  ⊢ Lg (n + 2) t = t ^ (n + 2)
  | more n a b => rw [Lg]; simp [a, b]; field_simp; /-> ⊢ (2 * (↑n + 1) + 1) * t * t ^ (n + 1) - (↑n + 1) * t ^ n = (↑n + 1 + 1) * t ^ (n + 2) -/ linear_combination (n+1) * t^n * h
  | _ => simp [Lg]
theorem Lg_h (n t) : HasDerivAt (Lg n) (deriv (Lg n) t) t := ((Lg_d n).differentiable one_ne_zero t).hasDerivAt
theorem Lg_2 (n : ℕ) (t) : deriv (Lg (n+1)) t = t * deriv (Lg n) t + (n+1) * Lg n t ∧ t * deriv (Lg (n+1)) t = deriv (Lg n) t + (n+1) * Lg (n+1) t := by
  induction n with
  --> ⊢ deriv (Lg (0 + 1)) t = t * deriv (Lg 0) t + (↑0 + 1) * Lg 0 t ∧ t * deriv (Lg (0 + 1)) t = deriv (Lg 0) t + (↑0 + 1) * Lg (0 + 1) t
  | zero => simp [Lg0, Lg1]
  | succ n ih =>
    --> ih : deriv (Lg (n + 1)) t = t * deriv (Lg n) t + (↑n + 1) * Lg n t ∧ t * deriv (Lg (n + 1)) t = deriv (Lg n) t + (↑n + 1) * Lg (n + 1) t
    --> ⊢ deriv (Lg (n + 1 + 1)) t = t * deriv (Lg (n + 1)) t + (↑(n + 1) + 1) * Lg (n + 1) t ∧ t * deriv (Lg (n + 1 + 1)) t = deriv (Lg (n + 1)) t + (↑(n + 1) + 1) * Lg (n + 1 + 1) t
    have r := Lg_r (n+1); simp only [Nat.add_sub_cancel] at r; push_cast at *
    --> r : ∀ (t : ℝ), (↑n + 1 + 1) * Lg (n + 1 + 1) t = (2 * (↑n + 1) + 1) * t * Lg (n + 1) t - (↑n + 1) * Lg n t
    --> ⊢ deriv (Lg (n + 1 + 1)) t = t * deriv (Lg (n + 1)) t + (↑n + 1 + 1) * Lg (n + 1) t ∧ t * deriv (Lg (n + 1 + 1)) t = deriv (Lg (n + 1)) t + (↑n + 1 + 1) * Lg (n + 1 + 1) t
    have := (Lg_h (n+1+1) t).const_mul (n+1+1:ℝ); simp only [r] at this
    --> this : HasDerivAt (fun y => (2 * (↑n + 1) + 1) * y * Lg (n + 1) y - (↑n + 1) * Lg n y) ((↑n + 1 + 1) * deriv (Lg (n + 1 + 1)) t) t
    have := this.unique ((((hasDerivAt_id' t).const_mul _).mul (Lg_h _ t)).sub ((Lg_h _ t).const_mul _))
    --> this : (↑n + 1 + 1) * deriv (Lg (n + 1 + 1)) t = (2 * (↑n + 1) + 1) * 1 * Lg (n + 1) t + (2 * (↑n + 1) + 1) * t * deriv (Lg (n + 1)) t - (↑n + 1) * deriv (Lg n) t
    have a : deriv (Lg (n+1+1)) t = t * deriv (Lg (n+1)) t + (n+1+1) * Lg (n+1) t := by
      apply mul_left_cancel₀ (by positivity : (n+2:ℝ) ≠ 0); /-> ⊢ (↑n + 2) * deriv (Lg (n + 1 + 1)) t = (↑n + 2) * (t * deriv (Lg (n + 1)) t + (↑n + 1 + 1) * Lg (n + 1) t) -/ linear_combination this + (n+1) * ih.2
    exact ⟨a, by linear_combination t * a - r t + t * ih.2 - ih.1⟩
abbrev I1 : Measure ℝ := volume.restrict (Icc (-1) 1)
abbrev CO (f : ℝ → ℝ) := ContinuousOn f (Icc (-1) 1)
def lam (l : ℕ) (f : ℝ → ℝ) := ∫ t, f t * Lg l t / 2 ∂I1
theorem hlam (l) {f} (h : CO f) : HI I1 (fun t => f t * Lg l t / 2) (lam l f) := Integrable.hi ((h.mul (Lg_c l).continuousOn).div_const 2).integrableOn_Icc
theorem aeI {P : ℝ → Prop} (h : ∀ t ∈ Icc (-1) 1, P t) : ∀ᵐ t ∂I1, P t := ae_restrict_of_forall_mem measurableSet_Icc h
theorem HI.ftc {f g F : ℝ → ℝ} {a} (h : HI I1 f a) (d : ∀ t ∈ Icc (-1) 1, HasDerivAt F (g t) t) (e : ∀ t ∈ Icc (-1) 1, g t = f t) : a = F 1 - F (-1) := by
  rw [← h.e, integral_Icc_eq_integral_Ioc, ← intervalIntegral.integral_of_le (by norm_num)]
  --> ⊢ ∫ (x : ℝ) in -1..1, f x = F 1 - F (-1)
  exact intervalIntegral.integral_eq_sub_of_hasDerivAt (fun t ht => by rw [Set.uIcc_of_le (by norm_num)] at ht; exact e t ht ▸ d t ht) ((intervalIntegrable_iff_integrableOn_Icc_of_le (by norm_num)).2 h.i)
theorem Lg_3 (l : ℕ) (t) : (t^2-1) * deriv (Lg l) t = l * (t * Lg l t - Lg (l-1) t) := by
  rcases l with _|l
  --> ⊢ (t ^ 2 - 1) * deriv (Lg 0) t = ↑0 * (t * Lg 0 t - Lg (0 - 1) t)
  · simp [Lg0]
  --> ⊢ (t ^ 2 - 1) * deriv (Lg (l + 1)) t = ↑(l + 1) * (t * Lg (l + 1) t - Lg (l + 1 - 1) t)
  simp; /-> ⊢ (t ^ 2 - 1) * deriv (Lg (l + 1)) t = (↑l + 1) * (t * Lg (l + 1) t - Lg l t) -/ linear_combination t * (Lg_2 l t).2 - (Lg_2 l t).1
theorem lam_p (l j : ℕ) : (j+l+2) * lam l (·^(j+1)) = j * lam l (·^(j-1)) + l * lam (l-1) (·^j) := by
  have h (l j : ℕ) := hlam l (f := (·^j)) (continuousOn_pow j)
  --> h : ∀ (l j : ℕ), HI I1 (fun t => t ^ j * Lg l t / 2) (lam l fun x => x ^ j)
  have := ((((h l (j+1)).mul (j+l+2)).sub ((h l (j-1)).mul j)).sub ((h (l-1) j).mul l)).ftc
    (fun t _ => (((hasDerivAt_pow (j+2) t).fun_sub (hasDerivAt_pow j t)).fun_mul (Lg_h l t)).div_const 2) (fun t _ => by simp; /-> t : ℝ;  x✝ : t ∈ Icc (-1) 1  ⊢ (((↑j + 2) * t ^ (j + 1) - ↑j * t ^ (j - 1)) * Lg l t + (t ^ (j + 2) - t ^ j) * deriv (Lg l) t) / 2 = (↑j + ↑l + 2) * (t ^ (j + 1) * Lg l t / 2) - ↑j * (t ^ (j - 1) * Lg l t / 2) - ↑l * (t ^ j * Lg (l - 1) t / 2) -/ linear_combination t^j/2 * Lg_3 l t)
  --> this : ((((↑j + ↑l + 2) * lam l fun x => x ^ (j + 1)) - ↑j * lam l fun x => x ^ (j - 1)) - ↑l * lam (l - 1) fun x => x ^ j) = (1 ^ (j + 2) - 1 ^ j) * Lg l 1 / 2 - ((-1) ^ (j + 2) - (-1) ^ j) * Lg l (-1) / 2
  simp [pow_add _ j 2] at this; /-> this : ((((↑j + ↑l + 2) * lam l fun x => x ^ (j + 1)) - ↑j * lam l fun x => x ^ (j - 1)) - ↑l * lam (l - 1) fun x => x ^ j) = 0 -/ linarith
theorem Lg_4 (l : ℕ) (t) : HasDerivAt (fun t => Lg (l+2) t - Lg l t) ((2*l+3) * Lg (l+1) t) t :=
  ((Lg_h _ t).fun_sub (Lg_h _ t)).congr_deriv (by rw [(Lg_2 (l+1) t).1, (Lg_2 l t).2]; push_cast; /-> ⊢ deriv (Lg l) t + (↑l + 1) * Lg (l + 1) t + (↑l + 1 + 1) * Lg (l + 1) t - deriv (Lg l) t = (2 * ↑l + 3) * Lg (l + 1) t -/ ring)
theorem lam_1 (l) : lam l (fun _ => 1) = if l = 0 then 1 else 0 := by
  rcases l with _|l
  --> ⊢ (lam 0 fun x => 1) = if 0 = 0 then 1 else 0
  · norm_num [lam, Lg]
  --> ⊢ (lam (l + 1) fun x => 1) = if l + 1 = 0 then 1 else 0
  rw [(hlam (l+1) continuousOn_const).ftc (fun t _ => (Lg_4 l t).div_const (2*(2*l+3))) (fun t _ => by field_simp)]
  --> ⊢ (Lg (l + 2) 1 - Lg l 1) / (2 * (2 * ↑l + 3)) - (Lg (l + 2) (-1) - Lg l (-1)) / (2 * (2 * ↑l + 3)) = if l + 1 = 0 then 1 else 0
  simp [Lg_one, pow_add]
def dot (n x : Space) := n 0 * x 0 + n 1 * x 1 + n 2 * x 2
theorem dot_s (n x) : dot n x = dot x n := by unfold dot; ring
theorem dot_n (n : Sp) : dot n n = 1 := by unfold dot; linarith [sqS n]
theorem dot_m (n m : Sp) : dot n m ∈ Icc (-1) 1 := by
  have := sqS n; have := sqS m; have a := nsq (n.1+m.1); have b := nsq (n.1-m.1); simp at a b
  unfold dot; constructor <;> nlinarith [sq_nonneg ‖n.1+m.1‖, sq_nonneg ‖n.1-m.1‖]
@[fun_prop] theorem dot_c (n) : Continuous (dot n) := by unfold dot; /-> ⊢ Continuous fun x => n.ofLp 0 * x.ofLp 0 + n.ofLp 1 * x.ofLp 1 + n.ofLp 2 * x.ofLp 2 -/ fun_prop
theorem FH0 (n : Sp) (j : ℕ) : ∀ l p, Harm l p → ap ((∑ i, n.1 i • X i)^j * p) = lam l (·^j) * evl n p := by
  have hh : (∑ i, n.1 i • X i : MP).IsHomogeneous 1 := IsHomogeneous.sum _ _ _ fun i _ => hsm (isHomogeneous_X _ _) _
  have hd (i) : pderiv i (∑ i, n.1 i • X i : MP) = n.1 i • 1 := by simp [Pi.single_apply]
  generalize eq : (∑ i, n.1 i • X i : MP) = q at *
  --> q : MP;  eq : ∑ i, (↑n).ofLp i • X i = q;  hh : IsHomogeneous q 1
  --> hd : ∀ (i : Fin 3), (pderiv i) q = (↑n).ofLp i • 1
  --> ⊢ ∀ (l : ℕ) (p : MP), Harm l p → ap (q ^ j * p) = (lam l fun x => x ^ j) * (evl ↑n) p
  induction j using Nat.strong_induction_on with | _ j ih =>
  --> ih : ∀ m < j, ∀ (l : ℕ) (p : MP), Harm l p → ap (q ^ m * p) = (lam l fun x => x ^ m) * (evl ↑n) p
  intro l p h
  --> l : ℕ;  p : MP;  h : Harm l p
  rcases j with _|j
  --> ih : ∀ m < 0, ∀ (l : ℕ) (p : MP), Harm l p → ap (q ^ m * p) = (lam l fun x => x ^ m) * (evl ↑n) p
  --> ⊢ ap (q ^ 0 * p) = (lam l fun x => x ^ 0) * (evl ↑n) p
  · simp [lam_1]; split_ifs with e
    --> e : l = 0  ⊢ ap p = (evl ↑n) p
    · subst e; obtain ⟨c, rfl⟩ := hom0 h.1; /-> c : ℝ;  h : Harm 0 (C c)  ⊢ ap (C c) = (evl ↑n) (C c) -/ simp [ap_e, av]
    --> e : ¬l = 0  ⊢ ap p = 0
    have a := congrArg ap h.1.sum_X_mul_pderiv
    --> a : ap (∑ i, X i * (pderiv i) p) = ap (l • p)
    have b := congrArg ap h.2
    --> b : ap (Lap p) = ap 0
    simp only [Lap_e, map_sum, ← stein (h.1.pderiv (i := _)), ← mul_sum, map_zero, map_nsmul] at a b
    --> a : ∑ x, ap (X x * (pderiv x) p) = l • ap p;  b : (↑(l - 1) + 2) * ∑ i, ap (X i * (pderiv i) p) = 0
    rw [a] at b; /-> b : (↑(l - 1) + 2) * l • ap p = 0 -/ simpa [e] using (mul_eq_zero.1 b).resolve_left (by positivity)
  --> ih : ∀ m < j + 1, ∀ (l : ℕ) (p : MP), Harm l p → ap (q ^ m * p) = (lam l fun x => x ^ m) * (evl ↑n) p
  --> ⊢ ap (q ^ (j + 1) * p) = (lam l fun x => x ^ (j + 1)) * (evl ↑n) p
  have s (i) : (j+l+2) * ap (X i * (q^j * p)) = j * n.1 i * (lam l (·^(j-1)) * evl n p) + lam (l-1) (·^j) * evl n (pderiv i p) := by
    have := stein ((hh.pow j).mul h.1) i
    --> this : (↑(1 * j + l) + 2) * ap (X i * (q ^ j * p)) = ap ((pderiv i) (q ^ j * p))
    rw [show pderiv i (q^j*p) = (j * n.1 i) • (q^(j-1) * p) + q^j * pderiv i p by simp [hd, smul_eq_C_mul]; ring] at this
    --> this : … = ap ((↑j * (↑n).ofLp i) • (q ^ (j - 1) * p) + q ^ j * (pderiv i) p)
    simpa [ih j (by omega) _ _ (h.d i), ih (j-1) (by omega) _ _ h] using this
  rw [show q^(j+1) * p = (∑ i, n.1 i • X i) * (q^j*p) by rw [eq]; /-> ⊢ q ^ (j + 1) * p = q * (q ^ j * p) -/ ring]
  --> ⊢ ap ((∑ i, (↑n).ofLp i • X i) * (q ^ j * p)) = (lam l fun x => x ^ (j + 1)) * (evl ↑n) p
  have e := congrArg (evl n) (eul h.1)
  --> e : (evl ↑n) (X 0 * (pderiv 0) p + X 1 * (pderiv 1) p + X 2 * (pderiv 2) p) = (evl ↑n) (↑l * p)
  simp [Fin.sum_univ_three, add_mul] at e ⊢
  --> e : (↑n).ofLp 0 * (evl ↑n) ((pderiv 0) p) + (↑n).ofLp 1 * (evl ↑n) ((pderiv 1) p) + (↑n).ofLp 2 * (evl ↑n) ((pderiv 2) p) = ↑l * (evl ↑n) p
  --> ⊢ (↑n).ofLp 0 * ap (X 0 * (q ^ j * p)) + (↑n).ofLp 1 * ap (X 1 * (q ^ j * p)) + (↑n).ofLp 2 * ap (X 2 * (q ^ j * p)) = …
  apply mul_left_cancel₀ (by positivity : (j+l+2:ℝ) ≠ 0)
  --> ⊢ (↑j + ↑l + 2) * (… + …) = (↑j + ↑l + 2) * ((lam l fun x => x ^ (j + 1)) * (evl ↑n) p)
  linear_combination n.1 0 * s 0 + n.1 1 * s 1 + n.1 2 * s 2 - evl n p * lam_p l j + lam (l-1) (·^j) * e + j * lam l (·^(j-1)) * evl n p * sqS n
theorem eps0 {a b C : ℝ} (h : ∀ e > 0, a ≤ b + e * C) : a ≤ b :=
  ge_of_tendsto (x := 𝓝[>] (0:ℝ)) (f := fun e => b + e*C) ((Continuous.tendsto' (by fun_prop) _ _ (by simp)).mono_left nhdsWithin_le_nhds) (eventually_nhdsWithin_of_forall h)
theorem FH (n : Sp) {l p} (h : Harm l p) {f} (hf : CO f) : HI ν (fun m => f (dot n m) * evl m p) (lam l f * evl n p) := by
  have k (q : Polynomial ℝ) : HI ν (fun m => q.eval (dot n m) * evl m p) (lam l q.eval * evl n p) := by
    refine (HI.lin (range (q.natDegree+1)) q.coeff fun j => hap ((∑ i, n.1 i • X i)^j * p)).cg (fun m => ?_) ?_
    --> m : ↑Sp  ⊢ ∑ i ∈ range (q.natDegree + 1), q.coeff i * (evl ↑m) ((∑ i, (↑n).ofLp i • X i) ^ i * p) = …
    · simp [Polynomial.eval_eq_sum_range, sum_mul, dot, Fin.sum_univ_three, mul_assoc]
    --> ⊢ ∑ i ∈ range (q.natDegree + 1), q.coeff i * ap ((∑ i, (↑n).ofLp i • X i) ^ i * p) = … * (evl ↑n) p
    rw [← (HI.lin (range (q.natDegree+1)) q.coeff fun j => hlam l (continuousOn_pow j)).eq (hlam l q.continuousOn) (fun t => by simp only [Polynomial.eval_eq_sum_range, sum_mul, sum_div]; /-> t : ℝ  ⊢ ∑ i ∈ range (q.natDegree + 1), q.coeff i * (t ^ i * Lg l t / 2) = ∑ i ∈ range (q.natDegree + 1), q.coeff i * t ^ i * Lg l t / 2 -/ sring)]
    --> ⊢ … = (∑ i ∈ range (q.natDegree + 1), q.coeff i * lam l fun x => x ^ i) * (evl ↑n) p
    simp only [FH0 n _ l p h, sum_mul, mul_assoc]
  have i : Integrable (fun m : Sp => f (dot n m) * evl m p) ν := sI ((hf.comp_continuous (by fun_prop) (dot_m n)).mul (by fun_prop))
  refine ⟨i, eq_of_abs_sub_nonpos (eps0 (C := av (fun x => |evl x p|) + (∫ t, |Lg l t / 2| ∂I1) * |evl n p|) fun e he => ?_)⟩
  --> e : ℝ;  he : e > 0
  --> ⊢ |∫ (x : ↑Sp), f (dot ↑n ↑x) * (evl ↑x) p ∂ν - lam l f * (evl ↑n) p| ≤ 0 + e * ((av fun x => |(evl x) p|) + (∫ (t : ℝ), |Lg l t / 2| ∂I1) * |(evl ↑n) p|)
  obtain ⟨q, hq⟩ := exists_polynomial_near_of_continuousOn _ _ f hf e he
  --> q : Polynomial ℝ;  hq : ∀ x ∈ Icc (-1) 1, |Polynomial.eval x q - f x| < e
  have b (t) (ht : t ∈ Icc (-1:ℝ) 1) (c) : ‖q.eval t * c - f t * c‖ ≤ e * |c| := by rw [← sub_mul, norm_mul]; /-> ⊢ ‖Polynomial.eval t q - f t‖ * ‖c‖ ≤ e * |c| -/ exact mul_le_mul_of_nonneg_right (hq t ht).le (abs_nonneg _)
  have a1 := norm_integral_le_of_norm_le ((hav fun x => |evl x p|).mul e).i (.of_forall fun m => b _ (dot_m n m) (evl m p))
  --> a1 : ‖∫ (x : ↑Sp), Polynomial.eval (dot ↑n ↑x) q * (evl ↑x) p - f (dot ↑n ↑x) * (evl ↑x) p ∂ν‖ ≤ ∫ (x : ↑Sp), e * |(evl ↑x) p| ∂ν
  have a2 := norm_integral_le_of_norm_le (Continuous.integrableOn_Icc (by fun_prop)) (aeI fun t ht => b t ht (Lg l t / 2))
  --> a2 : ‖∫ (x : ℝ) in Icc (-1) 1, Polynomial.eval x q * (Lg l x / 2) - f x * (Lg l x / 2)‖ ≤ ∫ (x : ℝ) in Icc (-1) 1, e * |Lg l x / 2|
  simp only [← mul_div_assoc] at a2
  --> a2 : ‖∫ (x : ℝ) in Icc (-1) 1, Polynomial.eval x q * Lg l x / 2 - f x * Lg l x / 2‖ ≤ …
  rw [((k q).sub i.hi).e, integral_const_mul] at a1
  --> a1 : ‖(lam l fun x => Polynomial.eval x q) * (evl ↑n) p - ∫ (x : ↑Sp), f (dot ↑n ↑x) * (evl ↑x) p ∂ν‖ ≤ e * ∫ (a : ↑Sp), |(evl ↑a) p| ∂ν
  rw [((hlam l q.continuousOn).sub (hlam l hf)).e, integral_const_mul] at a2
  --> a2 : ‖(lam l fun x => Polynomial.eval x q) - lam l f‖ ≤ e * ∫ (a : ℝ) in Icc (-1) 1, |Lg l a / 2|
  have a3 := mul_le_mul_of_nonneg_right a2 (abs_nonneg (evl n p))
  --> a3 : ‖(lam l fun x => Polynomial.eval x q) - lam l f‖ * |(evl ↑n) p| ≤ (e * ∫ (a : ℝ) in Icc (-1) 1, |Lg l a / 2|) * |(evl ↑n) p|
  simp only [Real.norm_eq_abs, ← abs_mul, av, abs_le] at a1 a3 ⊢
  --> a1 : -(e * ∫ (a : ↑Sp), |(evl ↑a) p| ∂ν) ≤ … ∧ (lam l fun x => Polynomial.eval x q) * (evl ↑n) p - ∫ (x : ↑Sp), f (dot ↑n ↑x) * (evl ↑x) p ∂ν ≤ e * ∫ (a : ↑Sp), |(evl ↑a) p| ∂ν
  --> a3 : -(… * |(evl ↑n) p|) ≤ ((lam l fun x => Polynomial.eval x q) - lam l f) * (evl ↑n) p ∧ ((lam l fun x => Polynomial.eval x q) - lam l f) * (evl ↑n) p ≤ (e * ∫ (a : ℝ) in Icc (-1) 1, |Lg l a / 2|) * |(evl ↑n) p|
  --> ⊢ -(0 + e * (∫ (n : ↑Sp), |(evl ↑n) p| ∂ν + …)) ≤ ∫ (x : ↑Sp), f (dot ↑n ↑x) * (evl ↑x) p ∂ν - lam l f * (evl ↑n) p ∧ ∫ (x : ↑Sp), f (dot ↑n ↑x) * (evl ↑x) p ∂ν - lam l f * (evl ↑n) p ≤ 0 + e * (∫ (n : ↑Sp), |(evl ↑n) p| ∂ν + (∫ (t : ℝ), |Lg l t / 2| ∂I1) * |(evl ↑n) p|)
  constructor <;> linarith [a1.1, a1.2, a3.1, a3.2]
theorem FH1 (n : Sp) {f} (hf : CO f) : HI ν (fun m => f (dot n m)) (lam 0 f) := by
  simpa using FH n (l := 0) (p := 1) ⟨isHomogeneous_one _ _, by simp [Lap_e]⟩ hf
theorem lam_t (k : ℕ) {f g} (hf : CO f) (hg : CO g) (a b : ℝ) (e : ∀ t ∈ Icc (-1) 1, g t = (a - b*t) * f t) :
    lam k g = a * lam k f - b * ((k+1) * lam (k+1) f + k * lam (k-1) f) / (2*k+1) := by
  refine ((((hlam k hf).mul a).sub ((((hlam (k+1) hf).mul (k+1)).add ((hlam (k-1) hf).mul k)).mul (b/(2*k+1)))).ae (aeI fun t ht => ?_) (by ring)).e
  --> t : ℝ;  ht : t ∈ Icc (-1) 1
  --> ⊢ a * (f t * Lg k t / 2) - b / (2 * ↑k + 1) * ((↑k + 1) * (f t * Lg (k + 1) t / 2) + ↑k * (f t * Lg (k - 1) t / 2)) = g t * Lg k t / 2
  rw [e t ht, Lg]; field_simp; /-> ⊢ f t * (a * Lg k t * (2 * ↑k + 1) - b * (Lg k t * (2 * ↑k + 1) * t - ↑k * Lg (k - 1) t + ↑k * Lg (k - 1) t)) = f t * Lg k t * (2 * ↑k + 1) * (a - b * t) -/ ring
theorem lam_low (j : ℕ) : ∀ l, j < l → lam l (Lg j) = 0 := by
  induction j using Nat.strong_induction_on with | _ j ih =>
  --> ih : ∀ m < j, ∀ (l : ℕ), m < l → lam l (Lg m) = 0
  intro l h
  --> l : ℕ;  h : j < l
  rcases j with _|j
  --> ih : ∀ m < 0, ∀ (l : ℕ), m < l → lam l (Lg m) = 0;  h : 0 < l  ⊢ lam l (Lg 0) = 0
  · simp [Lg0, lam_1, h.ne']
  --> ih : ∀ m < j + 1, ∀ (l : ℕ), m < l → lam l (Lg m) = 0;  h : j + 1 < l  ⊢ lam l (Lg (j + 1)) = 0
  have c : CO fun t => t * Lg j t := Continuous.continuousOn (by fun_prop)
  have a := lam_t l (Lg_c j).continuousOn c 0 (-1) (by simp)
  --> a : (lam l fun t => t * Lg j t) = 0 * lam l (Lg j) - -1 * ((↑l + 1) * lam (l + 1) (Lg j) + ↑l * lam (l - 1) (Lg j)) / (2 * ↑l + 1)
  refine ((((hlam l c).mul ((2*j+1)/(j+1))).sub ((hlam l (Lg_c (j-1)).continuousOn).mul (j/(j+1)))).cg (fun t => by rw [Lg]; ring) ?_).e
  --> ⊢ ((2 * ↑j + 1) / (↑j + 1) * lam l fun t => t * Lg j t) - ↑j / (↑j + 1) * lam l (Lg (j - 1)) = 0
  simp [a, ih j (by omega) (l+1) (by omega), ih j (by omega) (l-1) (by omega), ih (j-1) (by omega) l (by omega)]
theorem lam_ll (l : ℕ) : lam l (Lg l) = 1/(2*l+1) := by
  induction l with
  --> ⊢ lam 0 (Lg 0) = 1 / (2 * ↑0 + 1)
  | zero => simp [Lg0, lam_1]
  | succ l ih =>
    --> ih : lam l (Lg l) = 1 / (2 * ↑l + 1)  ⊢ lam (l + 1) (Lg (l + 1)) = 1 / (2 * ↑(l + 1) + 1)
    have c : CO fun t => t * Lg l t := Continuous.continuousOn (by fun_prop)
    have a := lam_t (l+1) (Lg_c l).continuousOn c 0 (-1) (by simp)
    --> a : (lam (l + 1) fun t => t * Lg l t) = 0 * lam (l + 1) (Lg l) - -1 * ((↑(l + 1) + 1) * lam (l + 1 + 1) (Lg l) + ↑(l + 1) * lam (l + 1 - 1) (Lg l)) / (2 * ↑(l + 1) + 1)
    refine ((((hlam (l+1) c).mul ((2*l+1)/(l+1))).sub ((hlam (l+1) (Lg_c (l-1)).continuousOn).mul (l/(l+1)))).cg (fun t => by rw [Lg]; ring) ?_).e
    --> ⊢ ((2 * ↑l + 1) / (↑l + 1) * lam (l + 1) fun t => t * Lg l t) - ↑l / (↑l + 1) * lam (l + 1) (Lg (l - 1)) = 1 / (2 * ↑(l + 1) + 1)
    simp [a, ih, lam_low l (l+1+1) (by omega), lam_low (l-1) (l+1) (by omega)]; /-> ⊢ -((2 * ↑l + 1) / (↑l + 1) * (-((↑l + 1) * (2 * ↑l + 1)⁻¹) / (2 * (↑l + 1) + 1))) = (2 * (↑l + 1) + 1)⁻¹ -/ field_simp
theorem lam_sq (l) : lam 0 (fun t => Lg l t^2) = 1/(2*l+1) := by rw [← lam_ll]; /-> ⊢ (lam 0 fun t => Lg l t ^ 2) = lam l (Lg l) -/ simp [lam, Lg0, sq]

theorem dl_e (a b) : dl a b = if a = b then 1 else 0 := by simp [dl]
variable [FF]
theorem lo_e {a} (h : a < 169) : lo a = Nat.sqrt a := by have := fLo a h; /-> this : lo a * lo a ≤ a ∧ a < lo a * lo a + 2 * lo a + 1 -/ exact Nat.eq_sqrt.2 ⟨this.1, by linarith⟩
theorem lo_lt {a n} (h : a < 169) : lo a < n ↔ a < n*n := by rw [lo_e h, Nat.sqrt_lt]
theorem lo13 {a} (h : a < 169) : lo a < 13 := (lo_lt h).2 h
theorem lm_lt {l m n : ℕ} (h : l < n) (k : m < 2*l+1) : l*l+m < n*n := by nlinarith
theorem lo_lm {l m : ℕ} (h : l < 13) (k : m < 2*l+1) : lo (l*l+m) = l := by rw [lo_e (lm_lt h k)]; /-> ⊢ (l * l + m).sqrt = l -/ exact Nat.sqrt_add_eq _ (by omega)
omit [FF] in theorem sum_lm (n) (f : ℕ → ℝ) : ∑ a ∈ range (n*n), f a = ∑ l ∈ range n, ∑ m ∈ range (2*l+1), f (l*l+m) := …  -- left out, as it's much like another proof
def Yp (a : ℕ) : MP := ∑ j ∈ range (yn a), yc a j • mo (ye a j 0) (ye a j 1) (ye a j 2)
omit [FF] in theorem v3 (f : ℕ → ℕ) (i : Fin 3) : ![f 0, f 1, f 2] i = f i := by fin_cases i <;> rfl
theorem Yp_h {a} (h : a < 169) : Harm (lo a) (Yp a) := by
  refine ⟨IsHomogeneous.sum _ _ _ fun j hj => hsm (fDeg a h j (mem_range.1 hj) ▸ mo_h _ _ _) _, ?_⟩
  --> ⊢ Lap (Yp a) = 0
  have := sum_eq_zero fun p hp => sum_eq_zero fun q hq => smul_eq_zero_of_left (fLap a h p (mem_range.1 hp) q (mem_range.1 hq)) (mo p q (lo a - 2 - p - q))
  --> this : ∑ x ∈ range 13, ∑ x_1 ∈ range 13, (∑ j ∈ range (yn a), ∑ i ∈ range 3, if ye a j 0 - nd i 0 - nd i 0 = x ∧ ye a j 1 - nd i 1 - nd i 1 = x_1 then yc a j * ↑(ye a j i) * ↑(ye a j i - 1) else 0) • mo x x_1 (lo a - 2 - x - x_1) = 0
  rw [← this, ← Finset.sum_product']; simp only [Finset.sum_smul]; rw [sum_comm, Yp, map_sum]; sc j hj
  --> j : ℕ;  hj : j < yn a
  --> ⊢ Lap (yc a j • mo (ye a j 0) (ye a j 1) (ye a j 2)) = ∑ x ∈ range 13 ×ˢ range 13, ∑ i ∈ range 3, (if ye a j 0 - nd i 0 - nd i 0 = x.1 ∧ ye a j 1 - nd i 1 - nd i 1 = x.2 then yc a j * ↑(ye a j i) * ↑(ye a j i - 1) else 0) • mo x.1 x.2 (lo a - 2 - x.1 - x.2)
  rw [sum_comm, Finset.sum_range, map_smul, Lap_e, Finset.smul_sum]; sc i hi
  --> i : Fin 3;  hi : i ∈ Finset.univ
  --> ⊢ yc a j • (pderiv i) ((pderiv i) (mo (ye a j 0) (ye a j 1) (ye a j 2))) = ∑ x ∈ range 13 ×ˢ range 13, (if ye a j 0 - nd (↑i) 0 - nd (↑i) 0 = x.1 ∧ ye a j 1 - nd (↑i) 1 - nd (↑i) 1 = x.2 then yc a j * ↑(ye a j ↑i) * ↑(ye a j ↑i - 1) else 0) • mo x.1 x.2 (lo a - 2 - x.1 - x.2)
  have d := fDeg a h j hj; have := lo13 h
  --> d : ye a j 0 + ye a j 1 + ye a j 2 = lo a;  this : lo a < 13
  rw [Finset.sum_eq_single_of_mem (ye a j 0 - nd i 0 - nd i 0, ye a j 1 - nd i 1 - nd i 1) (by simp; omega) (by rintro ⟨p,q⟩ _ n; rw [if_neg (by grind)]; /-> p q : ℕ;  a✝ : (p, q) ∈ range 13 ×ˢ range 13;  n : (p, q) ≠ (ye a j 0 - nd (↑i) 0 - nd (↑i) 0, ye a j 1 - nd (↑i) 1 - nd (↑i) 1)  ⊢ 0 • mo (p, q).1 (p, q).2 (lo a - 2 - (p, q).1 - (p, q).2) = 0 -/ simp)]
  simp only [and_self, if_true, mo_d, Derivation.map_smul, smul_smul, v3 (ye a j), v3 (fun m => ye a j m - nd i m), ← mul_assoc, show nd i i = 1 by simp [nd]]
  --> ⊢ (yc a j * ↑(ye a j ↑i) * ↑(ye a j ↑i - 1)) • mo (ye a j 0 - nd (↑i) 0 - nd (↑i) 0) (ye a j 1 - nd (↑i) 1 - nd (↑i) 1) (ye a j 2 - nd (↑i) 2 - nd (↑i) 2) = (yc a j * ↑(ye a j ↑i) * ↑(ye a j ↑i - 1)) • mo (ye a j 0 - nd (↑i) 0 - nd (↑i) 0) (ye a j 1 - nd (↑i) 1 - nd (↑i) 1) (lo a - 2 - (ye a j 0 - nd (↑i) 0 - nd (↑i) 0) - (ye a j 1 - nd (↑i) 1 - nd (↑i) 1))
  by_cases z : ye a j i - 1 = 0
  --> z : ye a j ↑i - 1 = 0
  · simp [z]
  --> z : ¬ye a j ↑i - 1 = 0
  congr 2; /-> ⊢ ye a j 2 - nd (↑i) 2 - nd (↑i) 2 = … - (ye a j 1 - nd (↑i) 1 - nd (↑i) 1) -/ fin_cases i <;> simp [nd] at z ⊢ <;> omega
theorem ap_Y {a} (h : a < 169) (p q r) : ap (Yp a * mo p q r) = Mo a p q r / dn (lo a + (p+q+r)) := by
  simp only [Yp, sum_mul, map_sum, Mo, sum_div, smul_mul_assoc, mo_mul, map_smul, ap_mo]; sc j hj
  --> j : ℕ;  hj : j < yn a
  --> ⊢ yc a j • (df (ye a j 0 + p) * df (ye a j 1 + q) * df (ye a j 2 + r) / dn (ye a j 0 + p + (ye a j 1 + q) + (ye a j 2 + r))) = yc a j * (df (ye a j 0 + p) * df (ye a j 1 + q) * df (ye a j 2 + r)) / dn (lo a + (p + q + r))
  rw [← fDeg a h j hj]; simp only [smul_eq_mul]; /-> ⊢ yc a j * … = … / dn (ye a j 0 + ye a j 1 + ye a j 2 + (p + q + r)) -/ ring_nf
theorem ap_YY {a b} (h : a < 169) (k : b < 169) : ap (Yp a * Yp b) = Ov a b / dn (lo a + lo b) := by
  rw [Yp.eq_1 b]; simp only [mul_sum, mul_smul_comm, map_sum, map_smul, ap_Y h, Ov, sum_div]; sc j hj
  --> j : ℕ;  hj : j < yn b
  --> ⊢ yc b j • (Mo a (ye b j 0) (ye b j 1) (ye b j 2) / dn (lo a + (ye b j 0 + ye b j 1 + ye b j 2))) = yc b j * Mo a (ye b j 0) (ye b j 1) (ye b j 2) / dn (lo a + lo b)
  rw [fDeg b k j hj, smul_eq_mul]; /-> ⊢ yc b j * (… / dn (lo a + lo b)) = … -/ ring
theorem nr_p {a} (h : a < 169) : 0 < nr a := Real.sqrt_pos.2 (div_pos (by simpa using (fOv a h).1) (dn_p _))
def Yn (a : ℕ) : MP := (nr a)⁻¹ • Yp a
def Y (a) (x : Space) := evl x (Yn a)
@[fun_prop] theorem Y_d (a) {n} : ContDiff ℝ n (Y a) := ev_d _
@[fun_prop] theorem Y_c (a) : Continuous (Y a) := ev_c _
theorem Yn_h {a} (h : a < 169) : Harm (lo a) (Yn a) := ⟨hsm (Yp_h h).1 _, by simp [Yn, (Yp_h h).2]⟩
theorem hYY {a b} (h : a < 169) (k : b < 169) : HI ν (fun n => Y a n * Y b n) (if a = b then 1 else 0) := by
  refine (hap (Yn a * Yn b)).cg (by simp [Y]) ?_
  --> ⊢ ap (Yn a * Yn b) = if a = b then 1 else 0
  simp [Yn, ap_YY h k]; split_ifs with e
  --> e : a = b  ⊢ (nr b)⁻¹ * ((nr a)⁻¹ * (Ov a b / dn (lo a + lo b))) = 1
  · subst e; have := nr_p h
    --> k : a < 169;  this : 0 < nr a  ⊢ (nr a)⁻¹ * ((nr a)⁻¹ * (Ov a a / dn (lo a + lo a))) = 1
    rw [← Real.sq_sqrt (Real.sqrt_pos.1 this).le]; change _ * (_ * nr a^2) = _; /-> ⊢ (nr a)⁻¹ * ((nr a)⁻¹ * nr a ^ 2) = 1 -/ field_simp
  --> e : ¬a = b  ⊢ (nr b)⁻¹ * ((nr a)⁻¹ * (Ov a b / dn (lo a + lo b))) = 0
  · simp [((fOv a h).2 b k).resolve_left e]
theorem hG {a b c} (h : a < 169) (k : b < 169) (m : c < 169) : HI ν (fun n => Y a n * Y b n * Y c n) (G a b c) := by
  refine ((hap (Yp c * (Yp a * Yp b))).mul (nr a * nr b * nr c)⁻¹).cg (fun n => by simp [Y, Yn]; ring) ?_
  --> ⊢ (nr a * nr b * nr c)⁻¹ * ap (Yp c * (Yp a * Yp b)) = G a b c
  rw [G, inv_mul_eq_div]; congr 1
  --> ⊢ ap (Yp c * (Yp a * Yp b)) = Gi a b c / dn (lo a + lo b + lo c)
  rw [Yp.eq_1 a, Yp.eq_1 b, sum_mul_sum]; simp only [mul_sum, mul_smul_comm, smul_mul_assoc, mo_mul, map_sum, map_smul, ap_Y m, Gi, sum_div, smul_eq_mul]; sc i hi; sc j hj
  --> i : ℕ;  hi : i < yn a;  j : ℕ;  hj : j < yn b
  --> ⊢ yc b j * (yc a i * (Mo c (ye a i 0 + ye b j 0) (ye a i 1 + ye b j 1) (ye a i 2 + ye b j 2) / dn (lo c + (ye a i 0 + ye b j 0 + (ye a i 1 + ye b j 1) + (ye a i 2 + ye b j 2))))) = yc a i * (yc b j * Mo c (ye a i 0 + ye b j 0) (ye a i 1 + ye b j 1) (ye a i 2 + ye b j 2)) / dn (lo a + lo b + lo c)
  rw [← fDeg a h i hi, ← fDeg b k j hj]; /-> ⊢ … = … / dn (ye a i 0 + ye a i 1 + ye a i 2 + (ye b j 0 + ye b j 1 + ye b j 2) + lo c) -/ ring_nf
theorem sph0 {f : Sp → ℝ} (c : Continuous f) (p : ∀ n, 0 ≤ f n) (h : HI ν f 0) (n) : f n = 0 :=
  congrFun ((c.ae_eq_iff_eq ν continuous_const).1 ((integral_eq_zero_iff_of_nonneg p h.i).1 h.e)) n
theorem bes {ι} [DecidableEq ι] {α} [MeasurableSpace α] {m : Measure α} (s : Finset ι) {e : ι → α → ℝ} {f : α → ℝ} {c : ι → ℝ} {N}
    (o : ∀ i ∈ s, ∀ j ∈ s, HI m (fun x => e i x * e j x) (if i = j then 1 else 0)) (hc : ∀ i ∈ s, HI m (fun x => e i x * f x) (c i)) (hN : HI m (fun x => f x^2) N) (v : ι → ℝ) :
    HI m (fun x => (f x - ∑ i ∈ s, v i * e i x)^2) (N - ∑ i ∈ s, c i^2 + ∑ i ∈ s, (c i - v i)^2) := by
  refine ((hN.sub ((HI.sum s fun i h => (hc i h).mul (v i)).mul 2)).add (HI.bil (w := fun _ => 1) s s v v fun i h j k => (o i h j k).cg (fun _ => (mul_one _).symm) rfl)).cg (fun x => ?_) ?_
  --> x : α
  --> ⊢ f x ^ 2 - 2 * ∑ i ∈ s, v i * (e i x * f x) + ((∑ i ∈ s, v i * e i x) * ∑ j ∈ s, v j * e j x) * 1 = (f x - ∑ i ∈ s, v i * e i x) ^ 2
  · simp only [← mul_assoc (v _), ← sum_mul]; /-> ⊢ f x ^ 2 - 2 * ((∑ i ∈ s, v i * e i x) * f x) + ((∑ i ∈ s, v i * e i x) * ∑ i ∈ s, v i * e i x) * 1 = (f x - ∑ i ∈ s, v i * e i x) ^ 2 -/ ring
  --> ⊢ (N - 2 * ∑ i ∈ s, v i * c i + ∑ i ∈ s, ∑ j ∈ s, v i * v j * if i = j then 1 else 0) = N - ∑ i ∈ s, c i ^ 2 + ∑ i ∈ s, (c i - v i) ^ 2
  · simp +contextual [sub_sq, sum_add_distrib, mul_sum, Finset.sum_ite_of_true]; ring_nf; simp only [mul_comm (v _) (c _)]; /-> ⊢ N - ∑ x ∈ s, c x * v x * 2 + ∑ x ∈ s, v x ^ 2 = N + ∑ x ∈ s, v x ^ 2 - ∑ x ∈ s, c x * v x * 2 -/ ring
theorem addn {l} (h : l < 13) (n x : Sp) : (2*l+1) * Lg l (dot n x) = ∑ m ∈ range (2*l+1), Y (l*l+m) n * Y (l*l+m) x := by
  have b (m) (k : m ∈ range (2*l+1)) : l*l+m < 169 := lm_lt h (mem_range.1 k)
  have k (n : Sp) := bes (m := ν) (range (2*l+1)) (e := fun m x => Y (l*l+m) x) (f := fun x => (2*l+1) * Lg l (dot n x)) (c := fun m => Y (l*l+m) n) (N := 2*l+1)
    (fun i a j c => by simpa using hYY (b i a) (b j c))
    (fun i a => ((FH n (Yn_h (b i a)) (Lg_c l).continuousOn).mul (2*l+1)).cg (fun _ => by unfold Y; ring) (by rw [lo_lm h (mem_range.1 a), lam_ll, Y]; /-> i : ℕ;  a : i ∈ range (2 * l + 1)  ⊢ (2 * ↑l + 1) * (1 / (2 * ↑l + 1) * (evl ↑n) (Yn (l * l + i))) = (evl ↑n) (Yn (l * l + i)) -/ field_simp))
    (((FH1 n (f := fun t => Lg l t^2) (Continuous.continuousOn (by fun_prop))).mul ((2*l+1)^2)).cg (fun _ => by ring) (by rw [lam_sq]; field_simp)) (fun m => Y (l*l+m) n)
  --> k : ∀ (n : ↑Sp), HI ν (fun x => ((2 * ↑l + 1) * Lg l (dot ↑n ↑x) - ∑ i ∈ range (2 * l + 1), Y (l * l + i) ↑n * Y (l * l + i) ↑x) ^ 2) (2 * ↑l + 1 - ∑ i ∈ range (2 * l + 1), Y (l * l + i) ↑n ^ 2 + ∑ i ∈ range (2 * l + 1), (Y (l * l + i) ↑n - Y (l * l + i) ↑n) ^ 2)
  simp only [sub_self, zero_pow two_ne_zero, Finset.sum_const_zero, add_zero] at k
  --> k : ∀ (n : ↑Sp), HI ν … (2 * ↑l + 1 - …)
  have z := sph0 (f := fun n => 2*l+1 - ∑ m ∈ range (2*l+1), Y (l*l+m) n^2) (by fun_prop) (fun n => HI.zero.le (k n) fun _ => sq_nonneg _)
    (((hav fun _ => 2*l+1).sub (HI.sum _ fun i a => hYY (b i a) (b i a))).cg (by simp [sq]) (by simp [av])) n
  --> z : 2 * ↑l + 1 - ∑ m ∈ range (2 * l + 1), Y (l * l + m) ↑n ^ 2 = 0
  simpa [sub_eq_zero] using sph0 (by fun_prop) (fun _ => sq_nonneg _) ((k n).cg (fun _ => rfl) z) x
def rS : MP →ₗ[ℝ] Sp → ℝ := LinearMap.pi fun n => (evl n).toLinearMap
@[simp] theorem rS_e (p n) : rS p n = evl n p := rfl
def YS (d : ℕ) : Submodule ℝ MP := (Submodule.span ℝ ((fun a => rS (Yn a)) '' (range (d*d) : Finset ℕ))).comap rS
theorem YS_m {d p} : p ∈ YS d ↔ ∃ c : ℕ → ℝ, ∀ n : Sp, ∑ a ∈ range (d*d), c a * Y a n = evl n p := by
  rw [YS, Submodule.mem_comap, Submodule.mem_span_image_finset_iff_exists_fun']; simp only [funext_iff, Finset.sum_apply]; /-> ⊢ (∃ c, ∀ (x : ↑Sp), ∑ c_1 ∈ range (d * d), (c c_1 • rS (Yn c_1)) x = rS p x) ↔ … -/ rfl
theorem YS_cg {d p q} (h : p ∈ YS d) (e : ∀ n : Sp, evl n p = evl n q) : q ∈ YS d := by simpa only [YS_m, e] using h
theorem YS_h {d l p} (h : Harm l p) (k : l < d) (hd : d ≤ 13) : p ∈ YS d := by
  refine YS_cg (Submodule.sum_mem _ fun m (hm : m ∈ range (2*l+1)) => Submodule.smul_mem _ (ap (Yn (l*l+m) * p)) (x := Yn (l*l+m)) (Submodule.subset_span ⟨_, mem_range.2 (lm_lt k (mem_range.1 hm)), rfl⟩)) fun n => ?_
  --> n : ↑Sp  ⊢ (evl ↑n) (∑ i ∈ range (2 * l + 1), ap (Yn (l * l + i) * p) • Yn (l * l + i)) = (evl ↑n) p
  have := (HI.lin (range (2*l+1)) (fun m => Y (l*l+m) n) fun m => hap (Yn (l*l+m) * p)).eq ((FH n h (Lg_c l).continuousOn).mul (2*l+1)) fun x => by
    --> x : ↑Sp
    --> ⊢ ∑ i ∈ range (2 * l + 1), Y (l * l + i) ↑n * (evl ↑x) (Yn (l * l + i) * p) = (2 * ↑l + 1) * (Lg l (dot ↑n ↑x) * (evl ↑x) p)
    rw [← mul_assoc, addn (by omega)]; /-> ⊢ … = (∑ m ∈ range (2 * l + 1), Y (l * l + m) ↑n * Y (l * l + m) ↑x) * (evl ↑x) p -/ simp [sum_mul, Y, mul_assoc]
  --> this : ∑ i ∈ range (2 * l + 1), Y (l * l + i) ↑n * ap (Yn (l * l + i) * p) = (2 * ↑l + 1) * (lam l (Lg l) * (evl ↑n) p)
  rw [lam_ll] at this; convert this using 1
  --> this : … = (2 * ↑l + 1) * (1 / (2 * ↑l + 1) * (evl ↑n) p)
  --> ⊢ … = ∑ i ∈ range (2 * l + 1), Y (l * l + i) ↑n * ap (Yn (l * l + i) * p)
  · simp [Y, mul_comm]
  --> this : … = (2 * ↑l + 1) * (1 / (2 * ↑l + 1) * (evl ↑n) p)
  --> ⊢ (evl ↑n) p = (2 * ↑l + 1) * (1 / (2 * ↑l + 1) * (evl ↑n) p)
  · field_simp
theorem YS_X {d p} (h : p ∈ YS d) (hd : d < 13) (i) : X i * p ∈ YS (d+1) := by
  obtain ⟨c, e⟩ := YS_m.1 h
  --> c : ℕ → ℝ;  e : ∀ (n : ↑Sp), ∑ a ∈ range (d * d), c a * Y a ↑n = (evl ↑n) p
  refine YS_cg (Submodule.sum_mem _ fun a (ha : a ∈ range (d*d)) => Submodule.smul_mem _ (c a) (x := X i * Yn a) ?_) fun n => by simp [← e, mul_sum, Y]; /-> n : ↑Sp  ⊢ ∑ x ∈ range (d * d), c x * ((↑n).ofLp i * (evl ↑n) (Yn x)) = ∑ i_1 ∈ range (d * d), (↑n).ofLp i * (c i_1 * (evl ↑n) (Yn i_1)) -/ sring
  --> a : ℕ;  ha : a ∈ range (d * d)  ⊢ X i * Yn a ∈ YS (d + 1)
  rw [mem_range] at ha; have a9 : a < 169 := by nlinarith
  --> ha : a < d * d
  have H := Yn_h a9; have L := (lo_lt a9).2 ha
  --> H : Harm (lo a) (Yn a);  L : lo a < d
  generalize Yn a = q at *; generalize lo a = l at *
  --> q : MP;  l : ℕ;  L : l < d;  H : Harm l q  ⊢ X i * q ∈ YS (d + 1)
  rcases l with _|l
  --> L : 0 < d;  H : Harm 0 q
  · obtain ⟨c, rfl⟩ := hom0 H.1
    --> e : ∀ (n : ↑Sp), ∑ a ∈ range (d * d), c✝ a * Y a ↑n = (evl ↑n) p;  c : ℝ;  H : Harm 0 (C c)
    --> ⊢ X i * C c ∈ YS (d + 1)
    exact YS_h (l := 1) ⟨(isHomogeneous_X _ _).mul H.1, by fin_cases i <;> simp [Lap_e, Fin.sum_univ_three]⟩ (by omega) hd
  --> L : l + 1 < d;  H : Harm (l + 1) q
  have D : Harm l _ := H.d i
  --> D : Harm l ((pderiv i) q)
  have K : Harm (2+l) ((2*l+3:ℝ) • (X i * q) - (X 0 * X 0 + X 1 * X 1 + X 2 * X 2) * pderiv i q) := by
    have x (i : Fin 3) := (isHomogeneous_X ℝ i).mul (isHomogeneous_X ℝ i)
    --> x : ∀ (i : Fin 3), (X i * X i).IsHomogeneous (1 + 1)
    refine ⟨(hsm (by convert (isHomogeneous_X ℝ i).mul H.1 using 1; omega) _).sub ((((x 0).add (x 1)).add (x 2)).mul D.1), ?_⟩
    --> ⊢ Lap ((2 * ↑l + 3) • (X i * q) - (X 0 * X 0 + X 1 * X 1 + X 2 * X 2) * (pderiv i) q) = 0
    have a := H.2; have b := D.2; have e := eul D.1
    --> ha : a✝ < d * d;  a9 : a✝ < 169;  a : Lap q = 0;  b : Lap ((pderiv i) q) = 0
    --> e : X 0 * (pderiv 0) ((pderiv i) q) + X 1 * (pderiv 1) ((pderiv i) q) + X 2 * (pderiv 2) ((pderiv i) q) = ↑l * (pderiv i) q
    have u : Lap (X i * q) = X i * Lap q + 2 * pderiv i q := by fin_cases i <;> simp [Lap_e, Fin.sum_univ_three] <;> ring
    rw [map_sub, map_smul, u, a]; simp [Lap_e, Fin.sum_univ_three, smul_eq_C_mul, map_ofNat] at b ⊢
    --> b : (pderiv 0) ((pderiv 0) ((pderiv i) q)) + (pderiv 1) ((pderiv 1) ((pderiv i) q)) + (pderiv 2) ((pderiv 2) ((pderiv i) q)) = 0
    --> ⊢ (long)
    linear_combination -4 * e - (X 0 * X 0 + X 1 * X 1 + X 2 * X 2) * b
  refine YS_cg (Submodule.smul_mem _ (2*l+3:ℝ)⁻¹ (add_mem (YS_h K (by omega) hd) (YS_h D (by omega) hd))) fun n => ?_
  --> n : ↑Sp
  --> ⊢ (evl ↑n) ((2 * ↑l + 3)⁻¹ • ((2 * ↑l + 3) • (X i * q) - (X 0 * X 0 + X 1 * X 1 + X 2 * X 2) * (pderiv i) q + (pderiv i) q)) = (evl ↑n) (X i * q)
  simp only [map_smul, map_add, map_sub, map_mul, evX, ← sq, map_pow, sqS, smul_eq_mul]; field_simp; /-> ⊢ (2 * ↑l + 3) * (↑n).ofLp i * (evl ↑n) q - (evl ↑n) ((pderiv i) q) + (evl ↑n) ((pderiv i) q) = (2 * ↑l + 3) * (↑n).ofLp i * (evl ↑n) q -/ ring
theorem YS_mo (d) : ∀ a b c, a+b+c < d → d ≤ 13 → mo a b c ∈ YS d := by
  induction d with
  --> ⊢ ∀ (a b c : ℕ), a + b + c < 0 → 0 ≤ 13 → mo a b c ∈ YS 0
  | zero => simp
  | succ d ih =>
    --> ih : ∀ (a b c : ℕ), a + b + c < d → d ≤ 13 → mo a b c ∈ YS d
    --> ⊢ ∀ (a b c : ℕ), a + b + c < d + 1 → d + 1 ≤ 13 → mo a b c ∈ YS (d + 1)
    rintro (_|a) b c h k
    --> b c : ℕ;  h : 0 + b + c < d + 1;  k : d + 1 ≤ 13  ⊢ mo 0 b c ∈ YS (d + 1)
    · rcases b with _|b
      --> h : 0 + 0 + c < d + 1  ⊢ mo 0 0 c ∈ YS (d + 1)
      · rcases c with _|c
        --> h : 0 + 0 + 0 < d + 1  ⊢ mo 0 0 0 ∈ YS (d + 1)
        · exact YS_h ⟨mo_h _ _ _, by simp [mo, Lap_e]⟩ h k
        --> h : 0 + 0 + (c + 1) < d + 1  ⊢ mo 0 0 (c + 1) ∈ YS (d + 1)
        simpa [mo_X, nd] using YS_X (ih 0 0 c (by omega) (by omega)) k 2
      --> h : 0 + (b + 1) + c < d + 1  ⊢ mo 0 (b + 1) c ∈ YS (d + 1)
      simpa [mo_X, nd] using YS_X (ih 0 b c (by omega) (by omega)) k 1
    --> a b c : ℕ;  h : a + 1 + b + c < d + 1;  k : d + 1 ≤ 13  ⊢ mo (a + 1) b c ∈ YS (d + 1)
    simpa [mo_X, nd] using YS_X (ih a b c (by omega) (by omega)) k 0
theorem YS_hom {d l} {p : MP} (h : p.IsHomogeneous l) (k : l < d) (hd : d ≤ 13) : p ∈ YS d :=
  hom_ind (P := (· ∈ YS d)) (fun _ _ => add_mem) (fun r a b c e => Submodule.smul_mem _ _ (YS_mo d a b c (by omega) hd)) h
theorem YS_e {d p} (h : p ∈ YS d) (hd : d ≤ 13) (n : Sp) : evl n p = ∑ a ∈ range (d*d), ap (p * Yn a) * Y a n := by
  obtain ⟨c, e⟩ := YS_m.1 h
  --> c : ℕ → ℝ;  e : ∀ (n : ↑Sp), ∑ a ∈ range (d * d), c a * Y a ↑n = (evl ↑n) p
  rw [← e]; sc a ha
  --> a : ℕ;  ha : a < d * d  ⊢ c a * Y a ↑n = ap (p * Yn a) * Y a ↑n
  rw [← (HI.sum (range (d*d)) fun b hb => (hYY (a := b) (b := a) (by nlinarith [mem_range.1 hb]) (by nlinarith)).mul (c b)).eq (hap (p * Yn a)) (fun n => by simp [← e, sum_mul, Y, mul_assoc])]
  --> ⊢ c a * Y a ↑n = (∑ i ∈ range (d * d), c i * if i = a then 1 else 0) * Y a ↑n
  simp [ha]
theorem G0 {a b c} (h : a < 169) (k : b < 49) (m : c < 169) (n : ok (lo a) (lo b) (lo c) ≠ 1) : G a b c = 0 := by simp [G, (fSel a h b k c m).resolve_left n]
omit [FF] in theorem ok_e {a b k} : ok a b k = 1 ↔ k ≤ a+b ∧ a ≤ k+b ∧ b ≤ k+a ∧ (a+b+k) % 2 = 0 := by unfold ok; /-> ⊢ (if … then 1 else 0) = 1 ↔ k ≤ a + b ∧ a ≤ k + b ∧ b ≤ k + a ∧ (a + b + k) % 2 = 0 -/ grind
/-- The part of `Y a * Y c` of degree `kk (lo a) (lo c) i`. -/
def Ak (a c i : ℕ) (x : Space) := ∑ m ∈ range (2 * kk (lo a) (lo c) i + 1), G a c (gm a c i m) * Y (gm a c i m) x
structure Pr (a c : ℕ) : Prop where
  l : a < 169
  r : c < 49
  s : lo a + lo c < 13
theorem Pr.g {a c i m} (h : Pr a c) (k : m < 2 * kk (lo a) (lo c) i + 1) : gm a c i m < 169 ∧ lo (gm a c i m) = kk (lo a) (lo c) i := by
  have : kk (lo a) (lo c) i < 13 := by have := h.s; unfold kk; /-> this : lo a + lo c < 13  ⊢ lo a + lo c - 2 * i < 13 -/ omega
  exact ⟨lm_lt this k, lo_lm this k⟩
theorem Ymul {a c} (h : Pr a c) (n : Sp) : Y a n * Y c n = ∑ i ∈ range (min (lo a) (lo c) + 1), Ak a c i n := by
  have c9 : c < 169 := h.r.trans (by decide)
  have := YS_e (YS_hom ((Yn_h h.l).1.mul (Yn_h c9).1) h.s le_rfl) le_rfl n
  --> this : (evl ↑n) (Yn a * Yn c) = ∑ a_1 ∈ range (13 * 13), ap (Yn a * Yn c * Yn a_1) * Y a_1 ↑n
  rw [sum_congr rfl fun b hb => by rw [(hap (Yn a * Yn c * Yn b)).eq (hG h.l c9 (mem_range.1 hb)) (by simp [Y])], sum_lm, map_mul] at this
  --> this : (evl ↑n) (Yn a) * (evl ↑n) (Yn c) = ∑ l ∈ range 13, ∑ m ∈ range (2 * l + 1), G a c (l * l + m) * Y (l * l + m) ↑n
  have s := h.s
  --> s : lo a + lo c < 13
  refine this.trans (Finset.sum_of_injOn (kk (lo a) (lo c)) ?_ ?_ ?_ fun _ _ => rfl).symm
  --> ⊢ Set.InjOn (kk (lo a) (lo c)) ↑(range (min (lo a) (lo c) + 1))
  · intro i a j b; simp [kk] at a b ⊢; /-> h : Pr a✝ c;  this : (evl ↑n) (Yn a✝) * (evl ↑n) (Yn c) = ∑ l ∈ range 13, ∑ m ∈ range (2 * l + 1), G a✝ c (l * l + m) * Y (l * l + m) ↑n;  s : lo a✝ + lo c < 13;  i j : ℕ;  a : i ≤ lo a✝ ∧ i ≤ lo c;  b : j ≤ lo a✝ ∧ j ≤ lo c  ⊢ lo a✝ + lo c - 2 * i = lo a✝ + lo c - 2 * j → i = j -/ omega
  --> ⊢ Set.MapsTo (kk (lo a) (lo c)) ↑(range (min (lo a) (lo c) + 1)) ↑(range 13)
  · intro i a; simp [kk]; /-> h : Pr a✝ c;  this : (evl ↑n) (Yn a✝) * (evl ↑n) (Yn c) = ∑ l ∈ range 13, ∑ m ∈ range (2 * l + 1), G a✝ c (l * l + m) * Y (l * l + m) ↑n;  s : lo a✝ + lo c < 13;  i : ℕ;  a : i ∈ ↑(range (min (lo a✝) (lo c) + 1))  ⊢ lo a✝ + lo c - 2 * i < 13 -/ omega
  --> ⊢ ∀ i ∈ range 13, i ∉ kk (lo a) (lo c) '' ↑(range (min (lo a) (lo c) + 1)) → ∑ m ∈ range (2 * i + 1), G a c (i * i + m) * Y (i * i + m) ↑n = 0
  · intro l hl n; rw [mem_range] at hl; refine sum_eq_zero fun m hm => ?_
    --> this : (evl ↑n✝) (Yn a) * (evl ↑n✝) (Yn c) = ∑ l ∈ range 13, ∑ m ∈ range (2 * l + 1), G a c (l * l + m) * Y (l * l + m) ↑n✝
    --> l : ℕ;  hl : l < 13;  n : l ∉ kk (lo a) (lo c) '' ↑(range (min (lo a) (lo c) + 1));  m : ℕ
    --> hm : m ∈ range (2 * l + 1)  ⊢ G a c (l * l + m) * Y (l * l + m) ↑n✝ = 0
    rw [mem_range] at hm; rw [G0 h.l h.r (lm_lt hl hm), zero_mul]
    --> hm : m < 2 * l + 1  ⊢ ok (lo a) (lo c) (lo (l * l + m)) ≠ 1
    rw [lo_lm hl hm, Ne, ok_e]; /-> ⊢ ¬(l ≤ lo a + lo c ∧ lo a ≤ l + lo c ∧ lo c ≤ l + lo a ∧ (lo a + lo c + l) % 2 = 0) -/ exact fun o => n ⟨(lo a + lo c - l)/2, by simp; omega, by unfold kk; /-> o : l ≤ lo a + lo c ∧ lo a ≤ l + lo c ∧ lo c ≤ l + lo a ∧ (lo a + lo c + l) % 2 = 0  ⊢ lo a + lo c - 2 * ((lo a + lo c - l) / 2) = l -/ omega⟩
theorem FHp {a c} (h : Pr a c) (n : Sp) {f} (hf : CO f) : HI ν (fun m => f (dot n m) * (Y a m * Y c m)) (∑ i ∈ range (min (lo a) (lo c) + 1), lam (kk (lo a) (lo c) i) f * Ak a c i n) := by
  simp only [Ymul h, Ak, mul_sum]
  --> ⊢ HI ν (fun m => ∑ x ∈ range (min (lo a) (lo c) + 1), ∑ i ∈ range (2 * kk (lo a) (lo c) x + 1), f (dot ↑n ↑m) * (G a c (gm a c x i) * Y (gm a c x i) ↑m)) (∑ i ∈ range (min (lo a) (lo c) + 1), ∑ i_1 ∈ range (2 * kk (lo a) (lo c) i + 1), lam (kk (lo a) (lo c) i) f * (G a c (gm a c i i_1) * Y (gm a c i i_1) ↑n))
  refine HI.sum _ fun i _ => HI.sum _ fun m hm => ?_
  --> i : ℕ;  x✝ : i ∈ range (min (lo a) (lo c) + 1);  m : ℕ;  hm : m ∈ range (2 * kk (lo a) (lo c) i + 1)
  --> ⊢ HI ν (fun m_1 => f (dot ↑n ↑m_1) * (G a c (gm a c i m) * Y (gm a c i m) ↑m_1)) (lam (kk (lo a) (lo c) i) f * (G a c (gm a c i m) * Y (gm a c i m) ↑n))
  have g := h.g (mem_range.1 hm)
  --> g : gm a c i m < 169 ∧ lo (gm a c i m) = kk (lo a) (lo c) i
  exact ((FH n (Yn_h g.1) hf).mul (G a c (gm a c i m))).cg (fun _ => by unfold Y; ring) (by rw [g.2, Y]; /-> ⊢ G a c (gm a c i m) * (lam (kk (lo a) (lo c) i) f * (evl ↑n) (Yn (gm a c i m))) = lam (kk (lo a) (lo c) i) f * (G a c (gm a c i m) * (evl ↑n) (Yn (gm a c i m))) -/ ring)
theorem hA2 {a c b d} (h : Pr a c) (k : b < 169) (m : d < 169) (i) : HI ν (fun n => Ak a c i n * (Y b n * Y d n)) (A2 a c b d i) :=
  (HI.sum _ fun j hj => (hG k m (h.g (mem_range.1 hj)).1).mul _).cg (fun n => by simp only [Ak, sum_mul]; sring) rfl
theorem A20 {a c b d i} (h : Pr a c) (k : b < 169) (m : d < 49) (n : ok (lo b) (lo d) (kk (lo a) (lo c) i) ≠ 1) : A2 a c b d i = 0 :=
  sum_eq_zero fun j hj => by have g := h.g (mem_range.1 hj); /-> g : gm a c i j < 169 ∧ lo (gm a c i j) = kk (lo a) (lo c) i  ⊢ G a c (gm a c i j) * G b d (gm a c i j) = 0 -/ rw [G0 k m g.1 (by rwa [g.2]), mul_zero]
end
end
section
structure Dec (f : ℝ → ℝ) : Prop where
  c : Continuous f
  t : ∀ n : ℕ, Tendsto (fun r => r^n * f r) atTop (𝓝 0)
structure Tmp (g : ℝ → ℝ) : Prop where
  m : ∀ {f}, Dec f → Dec fun r => g r * f r
section
variable {f g : ℝ → ℝ}
theorem Dec.cg (h : Dec f) (e : ∀ r, f r = g r) : Dec g := funext e ▸ h
theorem Dec.t0 (h : Dec f) : Tendsto f atTop (𝓝 0) := by simpa using h.t 0
theorem Dec.add (h : Dec f) (k : Dec g) : Dec fun r => f r + g r := ⟨h.c.add k.c, fun n => by simpa [mul_add] using (h.t n).add (k.t n)⟩
theorem Dec.sub (h : Dec f) (k : Dec g) : Dec fun r => f r - g r := ⟨h.c.sub k.c, fun n => by simpa [mul_sub] using (h.t n).sub (k.t n)⟩
theorem Dec.tmp (h : Dec f) : Tmp f := ⟨fun k => ⟨h.c.mul k.c, fun n => by simpa [mul_assoc] using (h.t n).mul k.t0⟩⟩
theorem Tmp.const (c : ℝ) : Tmp fun _ => c := ⟨fun k => ⟨k.c.const_mul c, fun n => by simpa [mul_left_comm] using (k.t n).const_mul c⟩⟩
theorem Tmp.pow (j : ℕ) : Tmp fun r => r^j := ⟨fun k => ⟨(continuous_pow j).mul k.c, fun n => by simpa [pow_add, mul_assoc] using k.t (n+j)⟩⟩
theorem Tmp.id : Tmp fun r => r := by simpa using Tmp.pow 1
theorem Tmp.add (h : Tmp f) (k : Tmp g) : Tmp fun r => f r + g r := ⟨fun d => ((h.m d).add (k.m d)).cg fun _ => by ring⟩
theorem Tmp.sub (h : Tmp f) (k : Tmp g) : Tmp fun r => f r - g r := ⟨fun d => ((h.m d).sub (k.m d)).cg fun _ => by ring⟩
theorem Tmp.mul (h : Tmp f) (k : Tmp g) : Tmp fun r => f r * g r := ⟨fun d => (h.m (k.m d)).cg fun _ => by ring⟩
theorem Dec.mr (h : Dec f) (k : Tmp g) : Dec fun r => f r * g r := (k.m h).cg fun _ => by ring
theorem Dec.sq (h : Dec f) : Dec fun r => f r^2 := (h.mr h.tmp).cg fun _ => by ring
theorem Dec.sum {ι} (s : Finset ι) {f : ι → ℝ → ℝ} (h : ∀ i, Dec (f i)) : Dec fun r => ∑ i ∈ s, f i r :=
  ⟨continuous_finsetSum _ fun i _ => (h i).c, fun n => by simpa [mul_sum] using tendsto_finsetSum s fun i _ => (h i).t n⟩
theorem Dec.of0 (c : Continuous f) (h : ∀ᶠ r in atTop, f r = 0) : Dec f := ⟨c, fun n => tendsto_const_nhds.congr' (h.mono fun r e => by simp [e])⟩
theorem Dec.bd (h : Dec f) : ∃ C, ∀ r, 0 ≤ r → |f r| ≤ C := by
  obtain ⟨R, hR⟩ := eventually_atTop.1 (h.t0.abs.eventually_le_const (u := 1) (by simp))
  --> R : ℝ;  hR : ∀ (b : ℝ), R ≤ b → |f b| ≤ 1
  obtain ⟨C, hC⟩ := (isCompact_Icc (a := 0) (b := R)).exists_bound_of_continuousOn h.c.continuousOn
  --> C : ℝ;  hC : ∀ x ∈ Icc 0 R, ‖f x‖ ≤ C
  exact ⟨max 1 C, fun r h => le_max_iff.2 ((le_total R r).imp (hR r) fun k => hC r ⟨h, k⟩)⟩
theorem Dec.hi (h : Dec f) : HI R0 f (∫ r, f r ∂ R0) := by
  obtain ⟨C, hC⟩ := (h.mr ((Tmp.const 1).add (Tmp.pow 2))).bd
  refine Integrable.hi (Integrable.mono' (integrable_inv_one_add_sq.const_mul C).integrableOn h.c.aestronglyMeasurable (aeR fun r k => ?_))
  rw [le_mul_inv_iff₀ (by positivity)]; simpa [abs_of_pos (by positivity : 0 < 1+r^2)] using hC r k.le
theorem HI.ibp {F a} (h : HI R0 f a) (D : Dec F) (d : ∀ r, 0 < r → HasDerivAt F (g r) r) (e : ∀ r, 0 < r → g r = f r) (z : F 0 = 0) : a = 0 := by
  rw [← h.e, integral_Ioi_of_hasDerivAt_of_tendsto D.c.continuousWithinAt (fun r k => e r k ▸ d r k) h.i D.t0, z, sub_self]
end
def ex (b r : ℝ) := Real.exp (-(b*r))
@[fun_prop] theorem ex_c (b) {n} : ContDiff ℝ n (ex b) := by unfold ex; /-> ⊢ ContDiff ℝ n fun r => Real.exp (-(b * r)) -/ fun_prop
@[fun_prop] theorem ex_c0 (b) : Continuous (ex b) := by unfold ex; fun_prop
theorem ex_p (b r) : 0 < ex b r := Real.exp_pos _
theorem ex_m {a b c} (h : a + b = c) (r) : ex c r = ex a r * ex b r := by simp only [ex, ← Real.exp_add, ← h]; /-> ⊢ Real.exp (-((a + b) * r)) = Real.exp (-(a * r) + -(b * r)) -/ ring_nf
theorem ex_h (b r) : ex b r = ex (b/2) r * ex (b/2) r := ex_m (by ring) r
theorem ex_d (b r) : HasDerivAt (ex b) (-b * ex b r) r := ((hasDerivAt_id' r).const_mul b).fun_neg.exp.congr_deriv (by unfold ex; /-> ⊢ Real.exp (-(b * r)) * -(b * 1) = -b * Real.exp (-(b * r)) -/ ring)
theorem ex_D {b} (h : 0 < b) : Dec (ex b) := ⟨ex_c0 b, fun n => by simpa [ex] using tendsto_rpow_mul_exp_neg_mul_atTop_nhds_zero n b h⟩
def mom (b : ℝ) (n : ℕ) : ℝ := n.factorial / b^(n+1)
theorem hmom {b} (h : 0 < b) (n) : HI R0 (fun r => r^n * ex b r) (mom b n) := ⟨((Tmp.pow n).m (ex_D h)).hi.i, by
  --> ⊢ ∫ (x : ℝ), x ^ n * ex b x ∂ R0 = mom b n
  have := Real.integral_rpow_mul_exp_neg_mul_Ioi (a := n+1) (by positivity) h
  --> this : ∫ (t : ℝ) in Ioi 0, t ^ (↑n + 1 - 1) * Real.exp (-(b * t)) = (1 / b) ^ (↑n + 1) * Real.Gamma (↑n + 1)
  rw [Real.Gamma_nat_eq_factorial, add_sub_cancel_right, ← Nat.cast_add_one] at this; simp only [Real.rpow_natCast] at this
  --> this : ∫ (t : ℝ) in Ioi 0, t ^ n * Real.exp (-(b * t)) = (1 / b) ^ (n + 1) * ↑n.factorial
  exact this.trans (by unfold mom; /-> ⊢ (1 / b) ^ (n + 1) * ↑n.factorial = ↑n.factorial / b ^ (n + 1) -/ ring)⟩
def mn (b : ℝ) (j : ℕ) (r : ℝ) := r^j * ex (b/2) r
def dmn (b : ℝ) (j : ℕ) (r : ℝ) := (j * r^(j-1) - b/2 * r^j) * ex (b/2) r
theorem mn_D {b} (h : 0 < b) (j) : Dec (mn b j) := (Tmp.pow j).m (ex_D (half_pos h))
theorem dmn_D {b} (h : 0 < b) (j) : Dec (dmn b j) := (((Tmp.const _).mul (Tmp.pow _)).sub ((Tmp.const _).mul (Tmp.pow _))).m (ex_D (half_pos h))
syntax "dec" : tactic
macro_rules | `(tactic| dec) => `(tactic| with_reducible first
  | exact Tmp.const _ | exact Tmp.id | exact Tmp.pow _ | assumption | exact mn_D ‹_› _ | exact dmn_D ‹_› _ | apply_assumption -exfalso -symm <;> fail
  | apply Dec.add <;> dec | apply Dec.sub <;> dec | apply Dec.sq <;> dec | apply Dec.sum <;> intro _ <;> dec | apply Tmp.m <;> dec | apply Dec.mr <;> dec
  | apply Tmp.add <;> dec | apply Tmp.sub <;> dec | apply Tmp.mul <;> dec | apply Dec.tmp <;> dec)
theorem hd (f : ℝ → ℝ) (h : Dec f := by dec) : HI R0 f (∫ r, f r ∂ R0) := h.hi
theorem mn_d (b j r) : HasDerivAt (mn b j) (dmn b j r) r := ((hasDerivAt_pow j r).mul (ex_d _ r)).congr_deriv (by unfold dmn; /-> ⊢ ↑j * r ^ (j - 1) * ex (b / 2) r + r ^ j * (-(b / 2) * ex (b / 2) r) = (↑j * r ^ (j - 1) - b / 2 * r ^ j) * ex (b / 2) r -/ ring)
theorem r_dmn (b j r) : r * dmn b j r = (j - b/2*r) * mn b j r := by cases j <;> simp [dmn, mn] <;> ring
theorem hmn {b} (h : 0 < b) (i j s) : HI R0 (fun r => mn b i r * mn b j r * r^s) (mom b (i+j+s)) := (hmom h _).cg (fun r => by rw [ex_h]; unfold mn; ring) rfl
def hmo (b : ℝ) (l i j : ℕ) := ((i:ℝ)*j + l*(l+1))/2 * mom b (i+j) - (b*(i+j)/4+25) * mom b (i+j+1) + b^2/8 * mom b (i+j+2)
theorem hmo_l {b} (h : 0 < b) (l : ℕ) (s t : Finset ℕ) (o : ℕ → ℕ) (c d : ℕ → ℝ) :
    HI R0 (fun r => (∑ i ∈ s, c i * dmn b (o i) r) * (∑ i ∈ t, d i * dmn b (o i) r) * (r^2/2) + (∑ i ∈ s, c i * mn b (o i) r) * (∑ i ∈ t, d i * mn b (o i) r) * (l*(l+1)/2 - 25*r))
      (∑ i ∈ s, ∑ j ∈ t, c i * d j * hmo b l (o i) (o j)) := by
  refine (HI.sum s fun i _ => HI.sum t fun j _ => ((((hmn h (o i) (o j) 0).mul _).sub ((hmn h (o i) (o j) 1).mul _)).add ((hmn h (o i) (o j) 2).mul _)).mul _).cg (fun r => ?_) rfl
  --> r : ℝ
  --> ⊢ ∑ i ∈ s, ∑ i_1 ∈ t, c i * d i_1 * ((↑(o i) * ↑(o i_1) + ↑l * (↑l + 1)) / 2 * (mn b (o i) r * mn b (o i_1) r * r ^ 0) - (b * (↑(o i) + ↑(o i_1)) / 4 + 25) * (mn b (o i) r * mn b (o i_1) r * r ^ 1) + b ^ 2 / 8 * (mn b (o i) r * mn b (o i_1) r * r ^ 2)) = …
  rw [sum_mul_sum, sum_mul_sum]; simp only [sum_mul, ← sum_add_distrib]; sc i hi; sc j hj
  --> i : ℕ;  hi : i ∈ s;  j : ℕ;  hj : j ∈ t
  --> ⊢ c i * d j * ((↑(o i) * ↑(o j) + ↑l * (↑l + 1)) / 2 * (mn b (o i) r * mn b (o j) r * r ^ 0) - (b * (↑(o i) + ↑(o j)) / 4 + 25) * (mn b (o i) r * mn b (o j) r * r ^ 1) + b ^ 2 / 8 * (mn b (o i) r * mn b (o j) r * r ^ 2)) = c i * dmn b (o i) r * (d j * dmn b (o j) r) * (r ^ 2 / 2) + c i * mn b (o i) r * (d j * mn b (o j) r) * (↑l * (↑l + 1) / 2 - 25 * r)
  linear_combination -(c i * d j / 2) * congrArg₂ (· * ·) (r_dmn b (o i) r) (r_dmn b (o j) r)

theorem Tmp.poly (p : Polynomial ℝ) : Tmp p.eval := by
  induction p using Polynomial.induction_on' <;> simp <;> dec
theorem ex_1 {s r : ℝ} (h : 0 < s) (k : 0 ≤ r) : ex s r ≤ 1 := by simp [ex]; /-> ⊢ 0 ≤ s * r -/ positivity
theorem tay {x : ℝ} (h : 0 ≤ x) (n : ℕ) : |Real.exp (-x) - ∑ i ∈ range n, (-x)^i / i.factorial| ≤ (1/2)^n * Real.exp (2*x) * 2 * 1 := by
  have s := (hasSum_nat_add_iff' n).2 (NormedSpace.expSeries_div_hasSum_exp (-x))
  --> s : HasSum (fun n_1 => (-x) ^ (n_1 + n) / ↑(n_1 + n).factorial) (NormedSpace.exp (-x) - ∑ i ∈ range n, (-x) ^ i / ↑i.factorial)
  rw [← Real.exp_eq_exp_ℝ] at s
  --> s : HasSum … (Real.exp (-x) - …)
  rw [mul_one]
  --> ⊢ |Real.exp (-x) - ∑ i ∈ range n, (-x) ^ i / ↑i.factorial| ≤ (1 / 2) ^ n * Real.exp (2 * x) * 2
  refine s.norm_le_of_bounded (hasSum_geometric_two.mul_left _) fun i => ?_
  --> i : ℕ  ⊢ ‖(-x) ^ (i + n) / ↑(i + n).factorial‖ ≤ (1 / 2) ^ n * Real.exp (2 * x) * (1 / 2) ^ i
  calc _ = (1/2)^n * ((2*x)^(i+n) / (i+n).factorial) * (1/2)^i := by simp [abs_of_nonneg h, mul_pow, pow_add]; /-> ⊢ x ^ i * x ^ n / ↑(i + n).factorial = (2 ^ n)⁻¹ * (2 ^ i * x ^ i * (2 ^ n * x ^ n) / ↑(i + n).factorial) * (2 ^ i)⁻¹ -/ field_simp
    _ ≤ _ := by gcongr; /-> ⊢ (2 * x) ^ (i + n) / ↑(i + n).factorial ≤ Real.exp (2 * x) -/ exact Real.pow_div_factorial_le_exp _ (by positivity) _
theorem wapp {s : ℝ} (h : 0 < s) {f : ℝ → ℝ} (c : Continuous f) (t : Tendsto f atTop (𝓝 0)) : ∀ e > 0, ∃ p : Polynomial ℝ, ∀ r ≥ 0, |f r - p.eval r| * ex (3*s) r ≤ e := by
  let A (f : ℝ → ℝ) := ∀ e > 0, ∃ p : Polynomial ℝ, ∀ r ≥ 0, |f r - p.eval r| * ex (3*s) r ≤ e
  have cl (f) (k : ∀ e > 0, ∃ g, A g ∧ ∀ r ≥ 0, |f r - g r| * ex (3*s) r ≤ e) : A f := fun e he => by
    --> c : Continuous f✝;  t : Tendsto f✝ atTop (𝓝 0)
    --> k : ∀ e > 0, ∃ g, A g ∧ ∀ r ≥ 0, |f r - g r| * ex (3 * s) r ≤ e;  e : ℝ;  he : e > 0
    obtain ⟨g, a, b⟩ := k _ (half_pos he); obtain ⟨p, a⟩ := a _ (half_pos he)
    --> g : ℝ → ℝ;  a✝ : A g;  b : ∀ r ≥ 0, |f r - g r| * ex (3 * s) r ≤ e / 2;  p : Polynomial ℝ
    --> a : ∀ r ≥ 0, |g r - Polynomial.eval r p| * ex (3 * s) r ≤ e / 2
    exact ⟨p, fun r hr => by nlinarith [a r hr, b r hr, abs_sub_le (f r) (g r) (p.eval r), ex_p (3*s) r]⟩
  have m (p : Polynomial ℝ) : A fun r => p.eval r * ex s r := fun e he => by
    --> p : Polynomial ℝ;  e : ℝ;  he : e > 0
    --> ⊢ ∃ p_1, ∀ r ≥ 0, |(fun r => Polynomial.eval r p * ex s r) r - Polynomial.eval r p_1| * ex (3 * s) r ≤ e
    obtain ⟨C, hC⟩ := ((Tmp.poly p).m (ex_D h)).bd
    --> C : ℝ;  hC : ∀ (r : ℝ), 0 ≤ r → |Polynomial.eval r p * ex s r| ≤ C
    obtain ⟨n, hn⟩ := (((tendsto_pow_atTop_nhds_zero_of_lt_one (r := (1/2:ℝ)) (by norm_num) (by norm_num)).mul_const (2*C)).eventually_le_const (u := e) (by simpa)).exists
    --> n : ℕ;  hn : (1 / 2) ^ n * (2 * C) ≤ e
    refine ⟨p * ∑ i ∈ range n, (-(.C s * .X))^i * .C (i.factorial:ℝ)⁻¹, fun r hr => le_trans ?_ hn⟩
    --> r : ℝ;  hr : r ≥ 0
    --> ⊢ |… - Polynomial.eval r (p * ∑ i ∈ range n, (-(Polynomial.C s * Polynomial.X)) ^ i * Polynomial.C (↑i.factorial)⁻¹)| * ex (3 * s) r ≤ (1 / 2) ^ n * (2 * C)
    have := ex_p (3*s) r
    --> this : 0 < ex (3 * s) r
    simp only [Polynomial.eval_mul, Polynomial.eval_finsetSum, Polynomial.eval_pow, Polynomial.eval_neg, Polynomial.eval_C, Polynomial.eval_X, ← mul_sub, abs_mul, ← div_eq_mul_inv]
    --> ⊢ |Polynomial.eval r p| * |ex s r - ∑ x ∈ range n, (-(s * r)) ^ x / ↑x.factorial| * ex (3 * s) r ≤ (1 / 2) ^ n * (2 * C)
    grw [← hC r hr]
    --> ⊢ … ≤ (1 / 2) ^ n * (2 * |Polynomial.eval r p * ex s r|)
    have q : ex s r = Real.exp (2*(s*r)) * ex (3*s) r := by simp only [ex, ← Real.exp_add]; /-> ⊢ Real.exp (-(s * r)) = Real.exp (2 * (s * r) + -(3 * s * r)) -/ ring_nf
    refine le_trans (mul_le_mul_of_nonneg_right (mul_le_mul_of_nonneg_left (tay (by positivity) n) (abs_nonneg _)) this.le) ?_
    --> ⊢ |Polynomial.eval r p| * ((1 / 2) ^ n * Real.exp (2 * (s * r)) * 2 * 1) * ex (3 * s) r ≤ …
    rw [abs_mul, abs_of_pos (ex_p s r), q]; /-> ⊢ … ≤ (1 / 2) ^ n * (2 * (|Polynomial.eval r p| * (Real.exp (2 * (s * r)) * ex (3 * s) r))) -/ linarith
  have k (q : Polynomial ℝ) : A fun r => q.eval (ex s r) := by
    induction q using Polynomial.induction_on with
    --> a : ℝ  ⊢ A fun r => Polynomial.eval (ex s r) (Polynomial.C a)
    | C a => exact fun e he => ⟨.C a, by simp [he.le]⟩
    | add p q a b =>
      --> p : Polynomial ℝ;  a : A fun r => Polynomial.eval (ex s r) p
      --> b : A fun r => Polynomial.eval (ex s r) q  ⊢ A fun r => Polynomial.eval (ex s r) (p + q)
      refine cl _ fun e he => ?_
      --> e : ℝ;  he : e > 0  ⊢ ∃ g, A g ∧ ∀ r ≥ 0, |Polynomial.eval (ex s r) (p + q) - g r| * ex (3 * s) r ≤ e
      obtain ⟨u, hu⟩ := a e he
      --> u : Polynomial ℝ
      --> hu : ∀ r ≥ 0, |(fun r => Polynomial.eval (ex s r) p) r - Polynomial.eval r u| * ex (3 * s) r ≤ e
      exact ⟨fun r => u.eval r + q.eval (ex s r), fun e he => by obtain ⟨v, hv⟩ := b e he; exact ⟨u+v, by simpa using hv⟩, by simpa using hu⟩
    | monomial n a ih =>
      --> n : ℕ;  a : ℝ;  ih : A fun r => Polynomial.eval (ex s r) (Polynomial.C a * Polynomial.X ^ n)
      --> ⊢ A fun r => Polynomial.eval (ex s r) (Polynomial.C a * Polynomial.X ^ (n + 1))
      refine cl _ fun e he => ?_
      --> e : ℝ;  he : e > 0  ⊢ ∃ g, A g ∧ ∀ r ≥ 0, |… - g r| * ex (3 * s) r ≤ e
      obtain ⟨u, hu⟩ := ih e he
      --> u : Polynomial ℝ
      --> hu : ∀ r ≥ 0, |(fun r => Polynomial.eval (ex s r) (Polynomial.C a * Polynomial.X ^ n)) r - Polynomial.eval r u| * ex (3 * s) r ≤ e
      refine ⟨_, m u, fun r hr => le_trans (mul_le_mul_of_nonneg_right ?_ (ex_p _ _).le) (hu r hr)⟩
      --> r : ℝ;  hr : r ≥ 0
      --> ⊢ |… - Polynomial.eval r u * ex s r| ≤ |(fun r => Polynomial.eval (ex s r) (Polynomial.C a * Polynomial.X ^ n)) r - Polynomial.eval r u|
      simp [pow_succ, ← mul_assoc, ← sub_mul, abs_of_pos (ex_p s r)]; /-> ⊢ |a * ex s r ^ n - Polynomial.eval r u| * ex s r ≤ |a * ex s r ^ n - Polynomial.eval r u| -/ exact mul_le_of_le_one_right (abs_nonneg _) (ex_1 h hr)
  refine cl _ fun e he => ?_
  --> e : ℝ;  he : e > 0  ⊢ ∃ g, A g ∧ ∀ r ≥ 0, |f r - g r| * ex (3 * s) r ≤ e
  have : Continuous (Function.update (fun t => f (-Real.log t / s)) 0 0) := continuous_iff_continuousAt.2 fun x => by
    --> x : ℝ  ⊢ ContinuousAt (Function.update (fun t => f (-Real.log t / s)) 0 0) x
    by_cases z : x = 0
    --> z : x = 0
    · rw [z, continuousAt_update_same]; /-> ⊢ Tendsto (fun t => f (-Real.log t / s)) (𝓝[≠] 0) (𝓝 0) -/ exact t.comp ((tendsto_neg_atBot_atTop.comp Real.tendsto_log_nhdsNE_zero).atTop_div_const h)
    --> z : ¬x = 0
    · rw [continuousAt_update_of_ne z]; /-> ⊢ ContinuousAt (fun t => f (-Real.log t / s)) x -/ fun_prop (disch := assumption)
  obtain ⟨q, hq⟩ := exists_polynomial_near_of_continuousOn 0 1 _ this.continuousOn e he
  --> q : Polynomial ℝ
  --> hq : ∀ x ∈ Icc 0 1, |Polynomial.eval x q - Function.update (fun t => f (-Real.log t / s)) 0 0 x| < e
  refine ⟨_, k q, fun r hr => (mul_le_of_le_one_right (abs_nonneg _) (ex_1 (by positivity) hr)).trans ?_⟩
  --> r : ℝ;  hr : r ≥ 0  ⊢ |f r - Polynomial.eval (ex s r) q| ≤ e
  rw [abs_sub_comm]; /-> ⊢ |Polynomial.eval (ex s r) q - f r| ≤ e -/ simpa [ex, h.ne'] using (hq _ ⟨(ex_p s r).le, ex_1 h hr⟩).le
theorem rdense {b} (h : 0 < b) (l : ℕ) {u : ℝ → ℝ} (c : Continuous u) (z : ∀ᶠ r in atTop, u r = 0) {d} (k : ∀ p : Polynomial ℝ, d ≤ ∫ r, (u r - p.eval r * mn b l r)^2 * r ∂ R0) : d ≤ 0 := by
  have D := Dec.of0 c z
  --> D : Dec u
  let F (e r : ℝ) := u r * r^l / ((r^l)^2 + e)
  have a (e) (he : 0 < e) : d ≤ 2 * ∫ r, (u r - F e r * r^l)^2 * r ∂ R0 := by
    have cF : Continuous (F e) := Continuous.div (by fun_prop) (by fun_prop) fun _ => by positivity
    have zF : ∀ᶠ r in atTop, F e r = 0 := z.mono fun r k => by simp [F, k]
    generalize F e = G at *
    --> G : ℝ → ℝ;  cF : Continuous G;  zF : ∀ᶠ (r : ℝ) in atTop, G r = 0
    --> ⊢ d ≤ 2 * ∫ (r : ℝ), (u r - G r * r ^ l) ^ 2 * r ∂ R0
    have DF := Dec.of0 cF zF; have b4 := half_pos h
    --> DF : Dec G;  b4 : 0 < b / 2
    refine eps0 (C := 2 * mom (b/2) (l+l+1)) fun t ht => ?_
    --> t : ℝ;  ht : t > 0
    --> ⊢ d ≤ 2 * ∫ (r : ℝ), (u r - G r * r ^ l) ^ 2 * r ∂ R0 + t * (2 * mom (b / 2) (l + l + 1))
    have := Dec.of0 (f := fun r => G r / ex (b/2) r) (cF.div (ex_c0 _) fun _ => (ex_p _ _).ne') (zF.mono fun r k => by simp [k])
    --> this : Dec fun r => G r / ex (b / 2) r
    obtain ⟨p, hp⟩ := wapp (s := b/12) (by positivity) this.c this.t0 √t (by positivity)
    --> p : Polynomial ℝ;  hp : ∀ r ≥ 0, |G r / ex (b / 2) r - Polynomial.eval r p| * ex (3 * (b / 12)) r ≤ √t
    have := Tmp.poly p
    --> this : Tmp fun x => Polynomial.eval x p
    refine (k p).trans (HI.ale (hd _) (((hd _ (by dec)).mul 2).add (((hmn b4 l l 1).mul 2).mul t)) (aeR fun r hr => ?_))
    --> r : ℝ;  hr : 0 < r
    --> ⊢ (u r - Polynomial.eval r p * mn b l r) ^ 2 * r ≤ 2 * ((u r - G r * r ^ l) ^ 2 * r) + t * (2 * (mn (b / 2) l r * mn (b / 2) l r * r ^ 1))
    have q := pow_le_pow_left₀ (mul_nonneg (abs_nonneg _) (ex_p _ _).le) (hp r hr.le) 2
    --> q : (|G r / ex (b / 2) r - Polynomial.eval r p| * ex (3 * (b / 12)) r) ^ 2 ≤ √t ^ 2
    rw [mul_pow, sq_abs, Real.sq_sqrt ht.le, show 3*(b/12) = b/2/2 by ring] at q
    --> q : (G r / ex (b / 2) r - Polynomial.eval r p) ^ 2 * ex (b / 2 / 2) r ^ 2 ≤ t
    have q' : (G r * r^l - p.eval r * mn b l r)^2 ≤ t * mn (b/2) l r^2 := by
      refine le_trans (le_of_eq ?_) (mul_le_mul_of_nonneg_right q (sq_nonneg _))
      --> ⊢ … = (G r / ex (b / 2) r - Polynomial.eval r p) ^ 2 * ex (b / 2 / 2) r ^ 2 * mn (b / 2) l r ^ 2
      unfold mn; rw [ex_h (b/2)]; have := ex_p (b/2/2) r; generalize ex (b/2/2) r = y at *; /-> y : ℝ;  q : (G r / ex (b / 2) r - Polynomial.eval r p) ^ 2 * y ^ 2 ≤ t;  this : 0 < y  ⊢ (G r * r ^ l - Polynomial.eval r p * (r ^ l * (y * y))) ^ 2 = (G r / (y * y) - Polynomial.eval r p) ^ 2 * y ^ 2 * (r ^ l * y) ^ 2 -/ field_simp
    linarith [mul_le_mul_of_nonneg_right q' hr.le, mul_nonneg (sq_nonneg (u r - 2 * G r * r^l + p.eval r * mn b l r)) hr.le]
  have := tendsto_integral_filter_of_dominated_convergence (l := 𝓝[>] 0) (μ := R0) (F := fun e r => (u r - F e r * r^l)^2 * r) (f := fun _ => 0) _
    (.of_forall fun e => Measurable.aestronglyMeasurable (by fun_prop))
    (eventually_nhdsWithin_of_forall fun e (he : 0 < e) => aeR fun r hr => by
      --> e : ℝ;  he : 0 < e;  r : ℝ;  hr : 0 < r  ⊢ ‖(u r - F e r * r ^ l) ^ 2 * r‖ ≤ u r ^ 2 * r
      rw [Real.norm_of_nonneg (by positivity), show u r - F e r * r^l = u r * (e / ((r^l)^2+e)) by simp only [F]; field_simp; ring, mul_pow]
      --> ⊢ u r ^ 2 * (e / ((r ^ l) ^ 2 + e)) ^ 2 * r ≤ u r ^ 2 * r
      exact mul_le_mul_of_nonneg_right (mul_le_of_le_one_right (sq_nonneg _) (pow_le_one₀ (by positivity) (div_le_one_of_le₀ (by nlinarith) (by positivity)))) hr.le)
    (hd fun r => u r^2 * r).i (aeR fun r hr => by
      --> r : ℝ;  hr : 0 < r  ⊢ Tendsto (fun n => (u r - F n r * r ^ l) ^ 2 * r) (𝓝[>] 0) (𝓝 0)
      have : ContinuousAt (fun e => (u r - F e r * r^l)^2 * r) 0 := by simp only [F]; /-> ⊢ ContinuousAt (fun e => (u r - u r * r ^ l / ((r ^ l) ^ 2 + e) * r ^ l) ^ 2 * r) 0 -/ fun_prop (disch := positivity)
      convert this.tendsto.mono_left nhdsWithin_le_nhds using 2; simp only [F, add_zero]; field_simp; /-> ⊢ 0 = u r ^ 2 * (1 - 1) ^ 2 * r -/ ring)
  --> this : Tendsto (fun n => ∫ (a : ℝ), (u a - F n a * a ^ l) ^ 2 * a ∂ R0) (𝓝[>] 0) (𝓝 (∫ (a : ℝ), 0 ∂ R0))
  simpa using ge_of_tendsto (this.const_mul 2) (eventually_nhdsWithin_of_forall a)
theorem radial {b} (h : 0 < b) (l n : ℕ) {u u' : ℝ → ℝ} (du : ∀ r, HasDerivAt u (u' r) r) (z : ∀ᶠ r in atTop, u r = 0) (D' : Dec u') (D : Dec u) :
    ∃ v : ℕ → ℝ, (∀ j < n, ∫ r, mn b (l+j) r * u r * r ∂ R0 = ∑ i ∈ range n, v i * mom b (l+j+(l+i)+1)) ∧
      ∃ a ≥ ∑ i ∈ range n, ∑ j ∈ range n, v i * v j * (hmo b l (l+i) (l+j) + b^2/8 * mom b (l+i+(l+j)+2)),
      HI R0 (fun r => r^2 * u' r^2 / 2 + (l*(l+1)/2 - 25*r + b^2/8*r^2) * u r^2 - (b/2*(l+n+1) - 25) * r * (u r - ∑ i ∈ range n, v i * mn b (l+i) r)^2) a := by
  obtain ⟨T, eT⟩ : ∃ T, T = fun r => Finsupp.linearCombination ℝ fun j => mn b (l+j) r := ⟨_, rfl⟩
  obtain ⟨T', eT'⟩ : ∃ T, T = fun r => Finsupp.linearCombination ℝ fun j => dmn b (l+j) r := ⟨_, rfl⟩
  have DT (p) : Dec (T · p) := by simp only [eT, Finsupp.linearCombination_apply, Finsupp.sum, smul_eq_mul]; /-> ⊢ Dec fun x => ∑ x_1 ∈ p.support, p x_1 * mn b (l + x_1) x -/ dec
  have DT' (p) : Dec (T' · p) := by simp only [eT', Finsupp.linearCombination_apply, Finsupp.sum, smul_eq_mul]; /-> ⊢ Dec fun x => ∑ x_1 ∈ p.support, p x_1 * dmn b (l + x_1) x -/ dec
  have dT (p r) : HasDerivAt (T · p) (T' r p) r := by rw [eT, eT']; /-> ⊢ HasDerivAt (fun x => ((fun r => Finsupp.linearCombination ℝ fun j => mn b (l + j) r) x) p) (((fun r => Finsupp.linearCombination ℝ fun j => dmn b (l + j) r) r) p) r -/ exact HasDerivAt.fun_sum fun i _ => (mn_d _ _ _).const_mul _
  let e (j : ℕ) := Finsupp.single j (1:ℝ)
  let A := Finsupp.linearCombination ℝ fun j : ℕ => (b/2*(l+j+1)) • e j - (j*(j+2*l+1)/2 : ℝ) • e (j-1)
  let L (u : ℝ → ℝ) := Finsupp.linearCombination ℝ fun j => ∫ r, mn b (l+j) r * u r * r ∂ R0
  have hL {u} (D : Dec u) (p) : HI R0 (fun r => T r p * u r * r) (L u p) := (HI.lin p.support p fun j => hd fun r => mn b (l+j) r * u r * r).cg (fun r => by simp [eT, Finsupp.linearCombination_apply, Finsupp.sum, sum_mul, mul_assoc]) rfl
  have sy (p q) : L (T · q) p = L (T · p) q := (hL (DT _) _).eq (hL (DT _) _) fun _ => by ring
  let N := LinearMap.mk₂ ℝ (fun p q => L (T · q) p) (by simp) (by simp) (fun p _ _ => by simp only [sy p]; simp) (fun _ p _ => by simp only [sy p]; /-> p x✝ : ℕ →₀ ℝ  ⊢ (L fun x => (T x) p) (x✝¹ • x✝) = x✝¹ • (L fun x => (T x) p) x✝ -/ simp)
  have hN (p q) : HI R0 _ (N p q) := hL (DT q) p
  --> hN : ∀ (p q : ℕ →₀ ℝ), HI R0 (fun r => (T r) p * (T r) q * r) ((N p) q)
  have ib {u u'} (du : ∀ r, HasDerivAt u (u' r) r) (D : Dec u) (D' : Dec u') (p) : HI R0 (fun r => (1/2*r) * (r * T' r p) * u' r + (l*(l+1)/2 + b^2/8*r^2) * T r p * u r) (L u (A p)) := by
    induction p using Finsupp.induction_linear with
    --> ⊢ HI R0 (fun r => 1 / 2 * r * (r * (T' r) 0) * u' r + … * (T r) 0 * u r) ((L u) (A 0))
    | zero => simpa using HI.zero
    --> h : 0 < b✝;  eT : T = fun r => Finsupp.linearCombination ℝ fun j => mn b✝ (l + j) r
    --> eT' : T' = fun r => Finsupp.linearCombination ℝ fun j => dmn b✝ (l + j) r;  q : ℕ →₀ ℝ
    --> a : HI R0 (fun r => 1 / 2 * r * (r * (T' r) p) * u' r + (↑l * (↑l + 1) / 2 + b✝ ^ 2 / 8 * r ^ 2) * (T r) p * u r) ((L u) (A p))
    --> b : HI R0 (fun r => 1 / 2 * r * (r * (T' r) q) * u' r + (↑l * (↑l + 1) / 2 + b✝ ^ 2 / 8 * r ^ 2) * (T r) q * u r) ((L u) (A q))
    --> ⊢ HI R0 (fun r => 1 / 2 * r * (r * (T' r) (p + q)) * u' r + (↑l * (↑l + 1) / 2 + b✝ ^ 2 / 8 * r ^ 2) * (T r) (p + q) * u r) ((L u) (A (p + q)))
    | add p q a b => exact (a.add b).cg (fun _ => by simp; ring) (by simp)
    | single j c =>
      --> j : ℕ;  c : ℝ
      --> ⊢ HI R0 (fun r => 1 / 2 * r * (r * (T' r) fun₀ | j => c) * u' r + (… * (T r) fun₀ | j => c) * u r) ((L u) (A fun₀ | j => c))
      have k := hd fun r => (1/2*r) * (r * T' r (e j)) * u' r + (l*(l+1)/2 + b^2/8*r^2) * T r (e j) * u r
      --> k : HI R0 (fun r => 1 / 2 * r * (r * (T' r) (e j)) * u' r + (↑l * (↑l + 1) / 2 + b ^ 2 / 8 * r ^ 2) * (T r) (e j) * u r) (∫ (r : ℝ), 1 / 2 * r * (r * (T' r) (e j)) * u' r + (↑l * (↑l + 1) / 2 + b ^ 2 / 8 * r ^ 2) * (T r) (e j) * u r ∂ R0)
      have := (k.sub (hL D (A (e j)))).ibp (F := fun r => (1/2) * ((l+j) * mn b (l+j+1) r - b/2 * mn b (l+j+1+1) r) * u r) (by dec)
        (fun r _ => ((((mn_d _ _ r).const_mul _).fun_sub ((mn_d _ _ r).const_mul _)).const_mul _).mul (du r))
        (fun r _ => by simp only [eT, eT', A, e, Finsupp.linearCombination_single, one_smul, map_sub, map_smul, smul_eq_mul, one_mul, r_dmn]; simp only [dmn, mn, Nat.add_sub_cancel]; cases j <;> simp <;> ring) (by simp [mn])
      --> this : ∫ (r : ℝ), 1 / 2 * r * (r * (T' r) (e j)) * u' r + (↑l * (↑l + 1) / 2 + b ^ 2 / 8 * r ^ 2) * (T r) (e j) * u r ∂ R0 - (L u) (A (e j)) = 0
      rw [show Finsupp.single j c = c • e j by simp [e]]
      --> ⊢ HI R0 (fun r => 1 / 2 * r * (r * (T' r) (c • e j)) * u' r + … * (T r) (c • e j) * u r) ((L u) (A (c • e j)))
      exact (k.mul c).cg (fun _ => by simp; ring) (by rw [sub_eq_zero.1 this]; /-> ⊢ c * (L u) (A (e j)) = (L u) (A (c • e j)) -/ simp)
  have iN (p q) : HI R0 _ (N (A p) q) := ib (dT q) (DT q) (DT' q) p
  --> iN : ∀ (p q : ℕ →₀ ℝ), HI R0 (fun r => 1 / 2 * r * (r * (T' r) p) * (T' r) q + (↑l * (↑l + 1) / 2 + b ^ 2 / 8 * r ^ 2) * (T r) p * (T r) q) ((N (A p)) q)
  have hC := hd fun r => u r^2 * r
  --> hC : HI R0 (fun r => u r ^ 2 * r) (∫ (r : ℝ), u r ^ 2 * r ∂ R0)
  have hB := hd fun r => (1/2*r^2) * u' r^2 + (l*(l+1)/2 + b^2/8*r^2) * u r^2
  --> hB : HI R0 (fun r => 1 / 2 * r ^ 2 * u' r ^ 2 + (↑l * (↑l + 1) / 2 + b ^ 2 / 8 * r ^ 2) * u r ^ 2) (∫ (r : ℝ), 1 / 2 * r ^ 2 * u' r ^ 2 + (↑l * (↑l + 1) / 2 + b ^ 2 / 8 * r ^ 2) * u r ^ 2 ∂ R0)
  have sq (p) : HI R0 (fun r => (u r - T r p)^2 * r) _ := (hC.sub (((hL D p).mul 2).sub (hN p p))).cg (fun _ => by ring) rfl
  --> sq : ∀ (p : ℕ →₀ ℝ), HI R0 (fun r => (u r - (T r) p) ^ 2 * r) (∫ (r : ℝ), u r ^ 2 * r ∂ R0 - (2 * (L u) p - (N p) p))
  have mem {n j} (k : j < n) : e j ∈ Submodule.span ℝ (e '' {i | i < n}) := Submodule.subset_span ⟨j, k, rfl⟩
  obtain ⟨v, hv, o, k⟩ := poinc N sy (fun p => HI.zero.ale (hN p p) (aeR fun r h => mul_nonneg (mul_self_nonneg _) h.le)) e (fun i => i) Set.finite_lt_nat
    (fun p => by
      --> p : ℕ →₀ ℝ  ⊢ ∃ n, p ∈ Submodule.span ℝ (e '' {i | i < n})
      obtain ⟨n, hn⟩ := p.support.exists_nat_subset_range
      --> hn : p.support ⊆ range n
      exact ⟨n, by rw [← Finsupp.supported_eq_span_single]; /-> ⊢ p ∈ Finsupp.supported ℝ ℝ {i | i < n} -/ exact fun i hi => mem_range.1 (hn hi)⟩)
    A (fun p q => (iN p q).eq (iN q p) fun _ => by ring) (fun j => b/2*(l+j+1)) (fun _ _ _ => by dsimp only; /-> x✝ : x✝² ≤ x✝¹  ⊢ b / 2 * (↑l + ↑x✝² + 1) ≤ b / 2 * (↑l + ↑x✝¹ + 1) -/ gcongr)
    (fun j => by
      --> j : ℕ  ⊢ A (e j) - (b / 2 * (↑l + ↑j + 1)) • e j ∈ Submodule.span ℝ (e '' {j_1 | j_1 < j})
      simp only [A, e, Finsupp.linearCombination_single, one_smul, sub_sub_cancel_left]
      --> ⊢ -((↑j * (↑j + 2 * ↑l + 1) / 2) • fun₀ | j - 1 => 1) ∈ Submodule.span ℝ ((fun j => fun₀ | j => 1) '' {j_1 | j_1 < j})
      rcases j with _|j
      --> ⊢ -((↑0 * (↑0 + 2 * ↑l + 1) / 2) • fun₀ | 0 - 1 => 1) ∈ Submodule.span ℝ ((fun j => fun₀ | j => 1) '' {j | j < 0})
      · simp
      --> ⊢ -((↑(j + 1) * (↑(j + 1) + 2 * ↑l + 1) / 2) • fun₀ | j + 1 - 1 => 1) ∈ Submodule.span ℝ ((fun j => fun₀ | j => 1) '' {j_1 | j_1 < j + 1})
      exact neg_mem (Submodule.smul_mem _ _ (mem (by omega))))
    (L u) _ _ (fun p => sub_nonneg.1 (HI.zero.ale (sq p) (aeR fun r h => by positivity)))
    (fun c k => sub_nonpos.1 (rdense h l D.c z fun q => by
      --> c : ℝ;  k : ∀ (p : ℕ →₀ ℝ), 2 * (L u) p - (N p) p ≤ c;  q : Polynomial ℝ
      --> ⊢ ∫ (r : ℝ), u r ^ 2 * r ∂ R0 - c ≤ ∫ (r : ℝ), (u r - Polynomial.eval r q * mn b l r) ^ 2 * r ∂ R0
      obtain ⟨p, hp⟩ : ∃ p, ∀ r, T r p = q.eval r * mn b l r := ⟨∑ i ∈ range (q.natDegree+1), q.coeff i • e i, fun r => by simp [eT, e, Polynomial.eval_eq_sum_range, sum_mul, mn]; /-> r : ℝ  ⊢ ∑ x ∈ range (q.natDegree + 1), q.coeff x * (r ^ (l + x) * ex (b / 2) r) = ∑ i ∈ range (q.natDegree + 1), q.coeff i * r ^ i * (r ^ l * ex (b / 2) r) -/ sring⟩
      simp only [← hp]; rw [(sq p).e]; /-> ⊢ ∫ (r : ℝ), u r ^ 2 * r ∂ R0 - c ≤ ∫ (r : ℝ), u r ^ 2 * r ∂ R0 - (2 * (L u) p - (N p) p) -/ linarith [k p]))
    (fun p => (((ib du D D' p).mul 2).sub (iN p p)).le hB fun r => by
      --> p : ℕ →₀ ℝ;  r : ℝ
      --> ⊢ 2 * (1 / 2 * r * (r * (T' r) p) * u' r + (↑l * (↑l + 1) / 2 + b ^ 2 / 8 * r ^ 2) * (T r) p * u r) - (1 / 2 * r * (r * (T' r) p) * (T' r) p + (↑l * (↑l + 1) / 2 + b ^ 2 / 8 * r ^ 2) * (T r) p * (T r) p) ≤ 1 / 2 * r ^ 2 * u' r ^ 2 + (↑l * (↑l + 1) / 2 + b ^ 2 / 8 * r ^ 2) * u r ^ 2
      have : 0 ≤ r^2/2 * (u' r - T' r p)^2 + (l*(l+1)/2 + b^2/8*r^2) * (u r - T r p)^2 := by positivity
      linarith) n (by positivity)
  --> v : ℕ →₀ ℝ;  hv : v ∈ Submodule.span ℝ (e '' {i | i < n})
  --> o : ∀ q ∈ Submodule.span ℝ (e '' {i | i < n}), (L u) q = (N v) q
  --> k : (N (A v)) v + b / 2 * (↑l + ↑n + 1) * (∫ (r : ℝ), u r ^ 2 * r ∂ R0 - (N v) v) ≤ ∫ (r : ℝ), 1 / 2 * r ^ 2 * u' r ^ 2 + (↑l * (↑l + 1) / 2 + b ^ 2 / 8 * r ^ 2) * u r ^ 2 ∂ R0
  have ov := o v hv
  --> ov : (L u) v = (N v) v
  rw [show {i | i < n} = (range n : Set ℕ) by ext; simp, Submodule.mem_span_image_finset_iff_exists_fun'] at hv
  --> hv : ∃ c, ∑ i ∈ range n, c i • e i = v
  obtain ⟨c, hc⟩ := hv
  --> c : ℕ → ℝ;  hc : ∑ i ∈ range n, c i • e i = v
  have t (r) : T r v = ∑ i ∈ range n, c i * mn b (l+i) r := by simp [← hc, eT, e]
  have t' (r) : T' r v = ∑ i ∈ range n, c i * dmn b (l+i) r := by simp [← hc, eT', e]
  refine ⟨c, fun j hj => ?_, _, ?_, ((hB.sub (hC.mul 25)).sub ((sq v).mul (b/2*(l+n+1) - 25))).cg (fun r => by rw [t]; ring) rfl⟩
  --> j : ℕ;  hj : j < n
  --> ⊢ ∫ (r : ℝ), mn b (l + j) r * u r * r ∂ R0 = ∑ i ∈ range n, c i * mom b (l + j + (l + i) + 1)
  · have := (o _ (mem hj)).trans ((hN _ _).eq (HI.lin (range n) c fun i => hmn h (l+j) (l+i) 1) fun r => by rw [t]; simp [eT, e, sum_mul]; /-> r : ℝ  ⊢ ∑ i ∈ range n, c i * mn b (l + i) r * mn b (l + j) r * r = ∑ x ∈ range n, c x * (mn b (l + j) r * mn b (l + x) r * r) -/ sring)
    --> this : (L u) (e j) = ∑ i ∈ range n, c i * mom b (l + j + (l + i) + 1)
    simpa [L, e] using this
  --> ⊢ ∫ (r : ℝ), 1 / 2 * r ^ 2 * u' r ^ 2 + (↑l * (↑l + 1) / 2 + b ^ 2 / 8 * r ^ 2) * u r ^ 2 ∂ R0 - 25 * ∫ (r : ℝ), u r ^ 2 * r ∂ R0 - (b / 2 * (↑l + ↑n + 1) - 25) * (∫ (r : ℝ), u r ^ 2 * r ∂ R0 - (2 * (L u) v - (N v) v)) ≥ ∑ i ∈ range n, ∑ j ∈ range n, c i * c j * …
  have := ((hmo_l h l (range n) (range n) (l + ·) c c).add ((HI.bil (range n) (range n) c c fun i _ j _ => hmn h (l+i) (l+j) 2).mul (b^2/8))).eq ((iN v v).sub ((hN v v).mul 25)) fun r => by rw [t, t']; /-> r : ℝ  ⊢ (long) -/ ring
  --> this : ∑ i ∈ range n, ∑ j ∈ range n, c i * c j * hmo b l (l + i) (l + j) + b ^ 2 / 8 * ∑ i ∈ range n, ∑ j ∈ range n, c i * c j * mom b (l + i + (l + j) + 2) = (N (A v)) v - 25 * (N v) v
  simp only [mul_add (c _ * c _), sum_add_distrib, mul_left_comm _ (b^2/8), ← mul_sum]
  --> ⊢ … ≥ ∑ x ∈ range n, ∑ x_1 ∈ range n, c x * c x_1 * hmo b l (l + x) (l + x_1) + b ^ 2 / 8 * ∑ i ∈ range n, ∑ i_1 ∈ range n, c i * c i_1 * mom b (l + i + (l + i_1) + 2)
  rw [this, ov]; /-> ⊢ … - (b / 2 * (↑l + ↑n + 1) - 25) * (∫ (r : ℝ), u r ^ 2 * r ∂ R0 - (2 * (N v) v - (N v) v)) ≥ (N (A v)) v - 25 * (N v) v -/ linarith

section
open MvPolynomial
def Jp (g : Fin 3) : MP →ₗ[ℝ] MP := (X g : MP) • (pderiv (g+1)).toLinearMap - (X (g+1) : MP) • (pderiv g).toLinearMap
theorem Jp_e (g p) : Jp g p = X g * pderiv (g+1) p - X (g+1) * pderiv g p := rfl
theorem JJ_p (g p x) : JJ g (fun x => evl x p) x = evl x (Jp g p) := by rw [JJ, ev_f]; /-> ⊢ ∑ i, (jv g x).ofLp i * (evl x) ((pderiv i) p) = (evl x) ((Jp g) p) -/ fin_cases g <;> simp [Jp_e, jv, ee, Fin.sum_univ_three] <;> ring
def Eu : MP →ₗ[ℝ] MP := ∑ i, (X i : MP) • (pderiv i).toLinearMap
def LL : MP →ₗ[ℝ] MP := Eu ∘ₗ Eu + Eu - Lap
theorem LL_h {d} {p : MP} (h : p.IsHomogeneous d) : LL p = (d*(d+1):ℝ) • p - Lap p := by
  have : Eu p = (d:ℝ) • p := by simp [Eu, h.sum_X_mul_pderiv, smul_eq_C_mul]
  simp [LL, this]; /-> ⊢ ↑d • ↑d • p + ↑d • p = (↑d * (↑d + 1)) • p -/ module
theorem hJ (p) {u} (h : ContDiff ℝ 1 u) : HI ν (fun n => ∑ g, evl n (Jp g p) * JJ g u n) (La u h.continuous (LL p)) := by
  have := JJ_c h; have := h.continuous
  --> this✝ : ∀ (g : Fin 3), Continuous (JJ g u);  this : Continuous u
  refine (HI.sum _ fun g _ => hav fun x => evl x (Jp g p) * JJ g u x).cg (fun _ => rfl) ?_
  --> ⊢ (∑ i, av fun x => (evl x) ((Jp i) p) * JJ i u x) = (La u ⋯) (LL p)
  simp only [av_JJ (ev_d _) h, JJ_p, neg_eq_neg_one_mul (av _)]
  --> ⊢ (∑ x, -1 * av fun x_1 => (evl x_1) ((Jp x) ((Jp x) p)) * u x_1) = (La u ⋯) (LL p)
  refine (HI.sum _ fun g _ => (hav fun x => evl x (Jp g (Jp g p)) * u x).mul _).eq (hav fun x => evl x (LL p) * u x) fun n => ?_
  --> n : ↑Sp  ⊢ ∑ i, -1 * ((evl ↑n) ((Jp i) ((Jp i) p)) * u ↑n) = (evl ↑n) (LL p) * u ↑n
  simp [Fin.sum_univ_three, Jp_e, LL, Eu, Lap_e, pdc 1 0, pdc 2 0, pdc 2 1]
  linear_combination -u n * (evl n (pderiv 0 (pderiv 0 p)) + evl n (pderiv 1 (pderiv 1 p)) + evl n (pderiv 2 (pderiv 2 p))) * sqS n
theorem La_p (p q) : La (fun x => evl x q) (ev_c q) p = ap (p*q) := by rw [ap_e]; simp only [map_mul]; /-> ⊢ (La (fun x => (evl x) q) ⋯) p = av fun x => (evl x) p * (evl x) q -/ rfl
variable [FF]
theorem LL_Y {a} (h : a < 169) : LL (Yn a) = (lo a * (lo a+1) : ℝ) • Yn a := by rw [LL_h (Yn_h h).1, (Yn_h h).2, sub_zero]
theorem angular {u} (h : ContDiff ℝ 1 u) {d : ℕ} (d0 : 0 < d) (d1 : d ≤ 13) :
    ∑ a ∈ range (d*d), lo a * (lo a+1) * av (fun x => Y a x * u x)^2 + d*(d+1) * (av (fun x => u x^2) - ∑ a ∈ range (d*d), av (fun x => Y a x * u x)^2) ≤ av fun x => ∑ g, JJ g u x^2 := by
  have cJ := JJ_c h; have c := h.continuous
  --> cJ : ∀ (g : Fin 3), Continuous (JJ g u);  c : Continuous u
  let N := (LinearMap.mul ℝ MP).compr₂ ap
  have hN (p q) : HI ν (fun n => evl n p * evl n q) (N p q) := (hap (p*q)).cg (by simp) rfl
  have iN (p q) : HI ν (fun n => ∑ g, evl n (Jp g p) * evl n (Jp g q)) (N (LL p) q) := (hJ p (ev_d q)).cg (by simp [JJ_p]) (La_p _ _)
  have sa (p q) : N (LL p) q = N (LL q) p := (iN p q).eq (iN q p) (by simp [mul_comm])
  have sy (p q) : N p q = N q p := congrArg ap (mul_comm p q)
  have sq' (p) : HI ν (fun n => (u n - evl n p)^2) (_ - (2 * La u c p - N p p)) := ((hav fun x => u x^2).sub (((hav fun x => evl x p * u x).mul 2).sub (hN p p))).cg (fun _ => by ring) rfl
  --> sq' : ∀ (p : MP), HI ν (fun n => (u ↑n - (evl ↑n) p) ^ 2) ((av fun x => u x ^ 2) - (2 * (La u c) p - (N p) p))
  let b (e : Fin 3 →₀ ℕ) : MP := monomial e 1
  have mem {n m} {p : MP} (k : p.IsHomogeneous m) (l : m < n) : p ∈ Submodule.span ℝ (b '' {e | e.degree < n}) := by
    rw [p.as_sum]; refine Submodule.sum_mem _ fun e he => ?_
    --> e : Fin 3 →₀ ℕ;  he : e ∈ support p
    --> ⊢ (monomial e) (coeff e p) ∈ Submodule.span ℝ (b '' {e | Finsupp.degree e < n})
    rw [show monomial e (coeff e p) = coeff e p • b e by simp [b, smul_monomial]]
    --> ⊢ coeff e p • b e ∈ Submodule.span ℝ (b '' {e | Finsupp.degree e < n})
    exact Submodule.smul_mem _ _ (Submodule.subset_span ⟨e, by by_contra n; exact mem_support_iff.1 he (k.coeff_eq_zero (by simp at n; omega)), rfl⟩)
  have hb (e) : (b e).IsHomogeneous e.degree := isHomogeneous_monomial _ rfl
  obtain ⟨v, hv, o, k⟩ := poinc N sy (fun p => HI.zero.le (hN p p) fun _ => mul_self_nonneg _) b (fun e => e.degree) (fun n => (Finsupp.finite_of_degree_le n).subset fun _ h => le_of_lt (α := ℕ) h)
    (fun p => ⟨p.totalDegree+1, by
      --> p : MP  ⊢ p ∈ Submodule.span ℝ (b '' {i | Finsupp.degree i < totalDegree p + 1})
      have := Submodule.sum_mem _ fun i (hi : i ∈ range (p.totalDegree+1)) => mem (homogeneousComponent_isHomogeneous i p) (mem_range.1 hi)
      --> this : ∑ i ∈ range (totalDegree p + 1), (homogeneousComponent i) p ∈ Submodule.span ℝ (b '' {e | Finsupp.degree e < totalDegree p + 1})
      rwa [sum_homogeneousComponent] at this⟩) LL sa (fun j => j*(j+1)) (fun _ _ _ => by dsimp only; /-> x✝ : x✝² ≤ x✝¹  ⊢ ↑x✝² * (↑x✝² + 1) ≤ ↑x✝¹ * (↑x✝¹ + 1) -/ gcongr)
    (fun e => by
      --> e : Fin 3 →₀ ℕ
      --> ⊢ LL (b e) - (↑(Finsupp.degree e) * (↑(Finsupp.degree e) + 1)) • b e ∈ Submodule.span ℝ (b '' {j | Finsupp.degree j < Finsupp.degree e})
      rw [LL_h (hb e), sub_sub_cancel_left, Lap_e]
      --> ⊢ -∑ i, (pderiv i) ((pderiv i) (b e)) ∈ Submodule.span ℝ (b '' {j | Finsupp.degree j < Finsupp.degree e})
      by_cases z : e.degree = 0
      --> z : Finsupp.degree e = 0
      · obtain ⟨c, k⟩ := hom0 (z ▸ hb e); /-> sq' : ∀ (p : MP), HI ν (fun n => (u ↑n - (evl ↑n) p) ^ 2) ((av fun x => u x ^ 2) - (2 * (La u c✝) p - (N p) p));  c : ℝ;  k : b e = C c -/ simp [k]
      --> z : ¬Finsupp.degree e = 0
      exact neg_mem (Submodule.sum_mem _ fun i _ => mem (hb e).pderiv.pderiv (by omega)))
    (La u c) _ _ (fun p => sub_nonneg.1 (HI.zero.le (sq' p) fun _ => sq_nonneg _))
    (fun t k => eps0 (C := 1) fun e he => by
      --> t : ℝ;  k : ∀ (p : MP), 2 * (La u c) p - (N p) p ≤ t;  e : ℝ;  he : e > 0
      --> ⊢ (av fun x => u x ^ 2) ≤ t + e * 1
      let F : MP →ₐ[ℝ] C(Sp, ℝ) := aeval fun i => ⟨fun n => n.1 i, by fun_prop⟩
      have eF (p n) : F p n = evl n p := by induction p using MvPolynomial.induction_on <;> simp_all [F]
      obtain ⟨⟨_, p, rfl⟩, hp⟩ := ContinuousMap.exists_mem_subalgebra_near_continuous_of_separatesPoints F.range (fun x y n => by
        --> x y : ↑Sp;  n : x ≠ y  ⊢ ∃ f ∈ (fun f => ⇑f) '' ↑F.range, f x ≠ f y
        obtain ⟨i, hi⟩ : ∃ i, x.1 i ≠ y.1 i := by by_contra! z; /-> z : ∀ (i : Fin 3), (↑x).ofLp i = (↑y).ofLp i  ⊢ False -/ exact n (by ext; /-> i✝ : Fin 3  ⊢ (↑x).ofLp i✝ = (↑y).ofLp i✝ -/ exact z _)
        exact ⟨_, ⟨_, ⟨X i, rfl⟩, rfl⟩, by simpa [eF]⟩) (fun n => u n) (by fun_prop) √e (by positivity)
      --> p : MP;  hp : ∀ (x : ↑Sp), ‖↑⟨F.toRingHom p, ⋯⟩ x - u ↑x‖ < √e
      have := (sq' p).le (hav fun _ => e) fun n => by
        --> n : ↑Sp  ⊢ (u ↑n - (evl ↑n) p) ^ 2 ≤ e
        have := (Real.lt_sqrt (norm_nonneg _)).1 (hp n); simp [eF] at this; /-> this : ((evl ↑n) p - u ↑n) ^ 2 < e -/ linarith
      --> this : (av fun x => u x ^ 2) - (2 * (La u c) p - (N p) p) ≤ av fun x => e
      linarith [k p, show av (fun _ => e) = e by simp [av]])
    (fun p => (((hJ p h).mul 2).sub (iN p p)).le (hav fun x => ∑ g, JJ g u x^2) fun n => by
      --> p : MP;  n : ↑Sp
      --> ⊢ 2 * ∑ g, (evl ↑n) ((Jp g) p) * JJ g u ↑n - ∑ g, (evl ↑n) ((Jp g) p) * (evl ↑n) ((Jp g) p) ≤ ∑ g, JJ g u ↑n ^ 2
      rw [mul_sum, ← sum_sub_distrib]; exact sum_le_sum fun g _ => by linarith [sq_nonneg (JJ g u n - evl n (Jp g p))]) d (by positivity)
  --> v : MP;  hv : v ∈ Submodule.span ℝ (b '' {i | Finsupp.degree i < d})
  --> o : ∀ q ∈ Submodule.span ℝ (b '' {i | Finsupp.degree i < d}), (La u c) q = (N v) q
  --> k : (N (LL v)) v + ↑d * (↑d + 1) * ((av fun x => u x ^ 2) - (N v) v) ≤ av fun x => ∑ g, JJ g u x ^ 2
  have ys : v ∈ YS d := Submodule.span_le.2 (by rintro _ ⟨e, he, rfl⟩; exact YS_hom (hb e) he d1) hv
  have E (q) : N q v = ∑ a ∈ range (d*d), N v (Yn a) * N q (Yn a) := (hN q v).eq (HI.lin _ _ fun a => hN q (Yn a)) fun n => by rw [YS_e ys d1, mul_sum]; sc a ha; /-> q : MP;  n : ↑Sp;  a : ℕ;  ha : a < d * d  ⊢ (evl ↑n) q * (ap (v * Yn a) * Y a ↑n) = (N v) (Yn a) * ((evl ↑n) q * (evl ↑n) (Yn a)) -/ exact mul_left_comm _ _ _
  have a9 {a} (ha : a < d*d) : a < 169 := by nlinarith
  have O {a} (ha : a < d*d) : av (fun x => Y a x * u x) = N v (Yn a) := o _ (mem (Yn_h (a9 ha)).1 ((lo_lt (a9 ha)).2 ha))
  rw [E, E v] at k
  --> k : ∑ a ∈ range (d * d), (N v) (Yn a) * (N (LL v)) (Yn a) + ↑d * (↑d + 1) * ((av fun x => u x ^ 2) - ∑ a ∈ range (d * d), (N v) (Yn a) * (N v) (Yn a)) ≤ av fun x => ∑ g, JJ g u x ^ 2
  refine le_trans (le_of_eq ?_) k
  --> ⊢ … = ∑ a ∈ range (d * d), (N v) (Yn a) * (N (LL v)) (Yn a) + ↑d * (↑d + 1) * ((av fun x => u x ^ 2) - ∑ a ∈ range (d * d), (N v) (Yn a) * (N v) (Yn a))
  congr 1
  --> ⊢ ∑ a ∈ range (d * d), ↑(lo a) * (↑(lo a) + 1) * (av fun x => Y a x * u x) ^ 2 = ∑ a ∈ range (d * d), (N v) (Yn a) * (N (LL v)) (Yn a)
  · sc a ha; rw [O ha, sa, LL_Y (a9 ha), sy (_ • _), map_smul, smul_eq_mul]; /-> a : ℕ;  ha : a < d * d  ⊢ ↑(lo a) * (↑(lo a) + 1) * (N v) (Yn a) ^ 2 = (N v) (Yn a) * (↑(lo a) * (↑(lo a) + 1) * (N v) (Yn a)) -/ ring
  --> ⊢ ↑d * (↑d + 1) * ((av fun x => u x ^ 2) - ∑ a ∈ range (d * d), (av fun x => Y a x * u x) ^ 2) = ↑d * (↑d + 1) * ((av fun x => u x ^ 2) - ∑ a ∈ range (d * d), (N v) (Yn a) * (N v) (Yn a))
  · congr 2; sc a ha; /-> a : ℕ;  ha : a < d * d  ⊢ (av fun x => Y a x * u x) ^ 2 = (N v) (Yn a) * (N v) (Yn a) -/ rw [O ha, sq]
end
end
section
variable [FF]
structure Bd (g : Space → ℝ) : Prop where
  m : Measurable g
  b : ∃ C, ∀ x, ‖g x‖ ≤ C
  i : Integrable g μ
abbrev L2 (f : Space → ℝ) := MemLp f 2 μ
def ip (f g : Space → ℝ) := ∫ x, f x * g x ∂μ
theorem ip_s (f g) : ip f g = ip g f := by simp only [ip, mul_comm]
theorem h2 {α} [MeasurableSpace α] {m : Measure α} {f g : α → ℝ} (a : MemLp f 2 m) (b : MemLp g 2 m) : HI m (fun x => f x * g x) (∫ x, f x * g x ∂m) := (a.integrable_mul b).hi
theorem hip {f g} (a : L2 f) (b : L2 g) : HI μ (fun x => f x * g x) (ip f g) := h2 a b
theorem Bd.mul {f g} (a : Bd f) (b : Bd g) : Bd fun x => f x * g x := by
  obtain ⟨C, h⟩ := a.b; obtain ⟨D, k⟩ := b.b
  --> C : ℝ;  h : ∀ (x : Space), ‖f x‖ ≤ C;  D : ℝ;  k : ∀ (x : Space), ‖g x‖ ≤ D
  exact ⟨a.m.mul b.m, ⟨_, fun x => norm_mul_le_of_le (h x) (k x)⟩, b.i.bdd_mul a.i.1 (.of_forall h)⟩
theorem Bd.l2 {f} (a : Bd f) : L2 f := (memLp_two_iff_integrable_sq a.i.1).2 ((a.mul a).i.cg fun _ => by ring)
theorem Bd.cs {f} (a : Continuous f) (b : HasCompactSupport f) : Bd f := ⟨a.measurable, b.exists_bound_of_continuous a, a.integrable_of_hasCompactSupport b⟩
theorem Bd.sep {F A} (h : Dec F) (c : Continuous A) : Bd fun x => F ‖x‖ * A (dir x) := by
  have := h.c
  --> this : Continuous F
  obtain ⟨C, a⟩ := h.bd; obtain ⟨D, b⟩ := (isCompact_closedBall (0:Space) 1).exists_bound_of_continuousOn c.continuousOn
  --> C : ℝ;  a : ∀ (r : ℝ), 0 ≤ r → |F r| ≤ C;  D : ℝ;  b : ∀ x ∈ Metric.closedBall 0 1, ‖A x‖ ≤ D
  exact ⟨by fun_prop, ⟨_, fun x => norm_mul_le_of_le (a _ (norm_nonneg x)) (b _ (by simp [dir, norm_smul, inv_mul_le_one]))⟩,
    (polar_hi (by fun_prop) (hd fun r => r^2 * F r) (hav A) fun r k n => by rw [nrS k, dirS k]).i⟩
theorem Bd.rad {F} (h : Dec F) : Bd fun x => F ‖x‖ := by simpa using Bd.sep h (continuous_const (y := 1))
theorem sker {j : ℕ} (hj : j ≤ 2) : ∃ k : Space → ℝ, Integrable k μ ∧ ∀ x, 0 ≤ k x ∧ ‖x‖⁻¹^j ≤ k x + 1 := by
  refine ⟨fun x => Real.exp 1 * ex 1 ‖x‖ * ‖x‖⁻¹^2, (polar_hi (F := fun r => Real.exp 1 * ex 1 r * r⁻¹^2) (by fun_prop) (((hmom one_pos 0).mul (Real.exp 1)).rg (fun r h => by field_simp) rfl) (hav fun _ => 1) fun r k n => by simp only [nrS k, mul_one]).i, fun x => ?_⟩
  --> x : Space
  --> ⊢ 0 ≤ (fun x => Real.exp 1 * ex 1 ‖x‖ * ‖x‖⁻¹ ^ 2) x ∧ ‖x‖⁻¹ ^ j ≤ (fun x => Real.exp 1 * ex 1 ‖x‖ * ‖x‖⁻¹ ^ 2) x + 1
  have := ex_p 1 ‖x‖
  --> this : 0 < ex 1 ‖x‖
  refine ⟨by positivity, ?_⟩
  --> ⊢ ‖x‖⁻¹ ^ j ≤ (fun x => Real.exp 1 * ex 1 ‖x‖ * ‖x‖⁻¹ ^ 2) x + 1
  obtain h|h := le_total ‖x‖⁻¹ 1
  --> h : ‖x‖⁻¹ ≤ 1
  · exact le_add_of_nonneg_of_le (by positivity) (pow_le_one₀ (by positivity) h)
  --> h : 1 ≤ ‖x‖⁻¹
  refine le_add_of_le_of_nonneg ((pow_le_pow_right₀ h hj).trans (le_mul_of_one_le_left (by positivity) ?_)) zero_le_one
  --> ⊢ 1 ≤ Real.exp 1 * ex 1 ‖x‖
  simpa [ex, ← Real.exp_add] using (one_le_inv_iff₀.1 h).2
theorem Bd.s1 {f} (a : Bd f) (y : Space) {j : ℕ} (hj : j ≤ 2) : Integrable (fun x => f x * ‖y - x‖⁻¹^j) μ := by
  obtain ⟨k, i, h⟩ := sker hj; obtain ⟨C, c⟩ := a.b; have := a.m
  --> k : Space → ℝ;  i : Integrable k μ;  h : ∀ (x : Space), 0 ≤ k x ∧ ‖x‖⁻¹ ^ j ≤ k x + 1;  C : ℝ
  --> c : ∀ (x : Space), ‖f x‖ ≤ C;  this : Measurable f
  refine (((i.comp_sub_left y).const_mul C).add a.i.norm).mono' (Measurable.aestronglyMeasurable (by fun_prop)) (.of_forall fun x => ?_)
  --> x : Space  ⊢ ‖f x * ‖y - x‖⁻¹ ^ j‖ ≤ ((fun x => C * k (y - x)) + fun a => ‖f a‖) x
  simp only [norm_mul, norm_pow, norm_inv, norm_norm, Pi.add_apply]; /-> ⊢ ‖f x‖ * ‖y - x‖⁻¹ ^ j ≤ C * k (y - x) + ‖f x‖ -/ nlinarith [h (y-x), c x, norm_nonneg (f x)]
theorem Bd.s0 {f} (a : Bd f) : Integrable (fun x => f x / ‖x‖) μ := (a.s1 0 one_le_two).cg fun _ => by simp [div_eq_mul_inv]
theorem Bd.s2 {f g} (a : Bd f) (b : Bd g) {j : ℕ} (hj : j ≤ 2) : Integrable (fun z => f z.1 * g z.2 * ‖z.1 - z.2‖⁻¹^j) (μ.prod μ) := by
  obtain ⟨k, i, h⟩ := sker hj; obtain ⟨C, c⟩ := a.b; have := a.m; have := b.m
  --> k : Space → ℝ;  i : Integrable k μ;  h : ∀ (x : Space), 0 ≤ k x ∧ ‖x‖⁻¹ ^ j ≤ k x + 1;  C : ℝ
  --> c : ∀ (x : Space), ‖f x‖ ≤ C;  this✝ : Measurable f;  this : Measurable g
  refine (((b.i.norm.convolution_integrand (ContinuousLinearMap.mul ℝ ℝ) i).const_mul C).add (a.i.norm.mul_prod b.i.norm)).mono' (Measurable.aestronglyMeasurable (by fun_prop)) (.of_forall fun z => ?_)
  --> z : Space × Space
  --> ⊢ ‖f z.1 * g z.2 * ‖z.1 - z.2‖⁻¹ ^ j‖ ≤ ((fun x => C * ((ContinuousLinearMap.mul ℝ ℝ) ‖g x.2‖) (k (x.1 - x.2))) + fun z => ‖f z.1‖ * ‖g z.2‖) z
  simp only [norm_mul, norm_pow, norm_inv, norm_norm, Pi.add_apply, ContinuousLinearMap.mul_apply']
  --> ⊢ ‖f z.1‖ * ‖g z.2‖ * ‖z.1 - z.2‖⁻¹ ^ j ≤ C * (‖g z.2‖ * k (z.1 - z.2)) + ‖f z.1‖ * ‖g z.2‖
  have := (h (z.1-z.2)).1
  --> this : 0 ≤ k (z.1 - z.2)
  grw [(h _).2, ← c z.1]; /-> ⊢ ‖f z.1‖ * ‖g z.2‖ * (k (z.1 - z.2) + 1) ≤ ‖f z.1‖ * (‖g z.2‖ * k (z.1 - z.2)) + ‖f z.1‖ * ‖g z.2‖ -/ linarith
def orb (a : ℕ) (F : ℝ → ℝ) (x : Space) := F ‖x‖ * Y a (dir x)
theorem orb_B (a) {F} (h : Dec F) : Bd (orb a F) := Bd.sep h (Y_c a)
theorem orbS {r : ℝ} (h : 0 < r) (n : Sp) (a F) : orb a F (r • n.1) = F r * Y a n := by rw [orb, nrS h, dirS h]
def rf (b : ℝ) (n : ℕ) (c : ℕ → ℝ) (r : ℝ) := ∑ i ∈ range n, c i * mn b i r
theorem rf_D {b} (h : 0 < b) (n c) : Dec (rf b n c) := by unfold rf; /-> ⊢ Dec fun r => ∑ i ∈ range n, c i * mn b i r -/ dec
def gr (u v : Space → ℝ) (x : Space) := ∑ k, fderiv ℝ u x (ee k) * fderiv ℝ v x (ee k)
def hden (u v : Space → ℝ) (x : Space) := 1/2 * gr u v x - 25 * (u x * v x / ‖x‖)
def hf (u v : Space → ℝ) := ∫ x, hden u v x ∂μ
structure C1 (u : Space → ℝ) : Prop where
  d : ContDiff ℝ 1 u
  s : HasCompactSupport u
theorem C1.b {u} (h : C1 u) : Bd u := .cs h.d.continuous h.s
theorem C1.b' {u} (h : C1 u) (v) : Bd fun x => fderiv ℝ u x v := .cs ((h.d.continuous_fderiv one_ne_zero).clm_apply continuous_const) (h.s.fderiv_apply ℝ v)
theorem C1.hf {u v} (h : C1 u) (k : C1 v) : HI μ (hden u v) (hf u v) := ⟨(((HI.sum _ fun i _ => ((h.b' (ee i)).mul (k.b' (ee i))).i.hi).mul _).sub ((h.b.mul k.b).s0.hi.mul _)).i, rfl⟩
theorem vee (x : Space) : x = x 0 • ee 0 + x 1 • ee 1 + x 2 • ee 2 := by ext i; /-> i : Fin 3  ⊢ x.ofLp i = (x.ofLp 0 • ee 0 + x.ofLp 1 • ee 1 + x.ofLp 2 • ee 2).ofLp i -/ fin_cases i <;> simp [ee]
theorem JJ_s {u} (h : ContDiff ℝ 1 u) (r : ℝ) (g x) : JJ g (fun x => u (r • x)) x = JJ g u (r • x) := by
  simp [JJ, fderiv_comp_smul, jv]; /-> ⊢ r * (x.ofLp g * (fderiv ℝ u (r • x)) (ee (g + 1)) - x.ofLp (g + 1) * (fderiv ℝ u (r • x)) (ee g)) = r * x.ofLp g * (fderiv ℝ u (r • x)) (ee (g + 1)) - r * x.ofLp (g + 1) * (fderiv ℝ u (r • x)) (ee g) -/ ring
theorem gr_p (u v) (r : ℝ) (n : Sp) : r^2 * gr u v (r • n.1) = r^2 * (fderiv ℝ u (r • n.1) n * fderiv ℝ v (r • n.1) n) + ∑ g, JJ g u (r • n.1) * JJ g v (r • n.1) := by
  unfold gr JJ; generalize fderiv ℝ u _ = A; generalize fderiv ℝ v _ = B
  --> A B : Space →L[ℝ] ℝ
  --> ⊢ r ^ 2 * ∑ k, A (ee k) * B (ee k) = r ^ 2 * (A ↑n * B ↑n) + ∑ g, A (jv g (r • ↑n)) * B (jv g (r • ↑n))
  rw [congrArg A (vee n), congrArg B (vee n)]; simp [Fin.sum_univ_three, jv]
  linear_combination -r^2 * (A (ee 0) * B (ee 0) + A (ee 1) * B (ee 1) + A (ee 2) * B (ee 2)) * sqS n
theorem ray {u : Space → ℝ} (h : ContDiff ℝ 1 u) (x : Space) (r : ℝ) : HasDerivAt (fun r : ℝ => u (r • x)) (fderiv ℝ u (r • x) x) r :=
  (h.differentiable one_ne_zero _).hasFDerivAt.comp_hasDerivAt r (by simpa using (hasDerivAt_id' r).smul_const x)
theorem ev0 {E} [Zero E] {u : Space → E} (h : HasCompactSupport u) : ∀ᶠ r : ℝ in atTop, ∀ n : Sp, u (r • n.1) = 0 := by
  obtain ⟨R, p, k⟩ := h.exists_pos_le_norm
  --> R : ℝ;  p : 0 < R;  k : ∀ (x : Space), R ≤ ‖x‖ → u x = 0
  filter_upwards [eventually_ge_atTop R] with r hr n using k _ (by rwa [nrS (p.trans_le hr)])
theorem ip_orb (a) {F u} (h : Dec F) (k : L2 u) : ip (orb a F) u = ∫ r, r^2 * F r * av (fun x => Y a x * u (r • x)) ∂ R0 := by
  rw [ip, ← (polar (hip (orb_B a h).l2 k).i).e]; rc r hr
  --> r : ℝ;  hr : 0 < r
  --> ⊢ (r ^ 2 * av fun n => orb a F (r • n) * u (r • n)) = r ^ 2 * F r * av fun x => Y a x * u (r • x)
  rw [mul_assoc, ← av_mul (F r)]; congr 1; /-> ⊢ (av fun n => orb a F (r • n) * u (r • n)) = av fun x => F r * (Y a x * u (r • x)) -/ exact av_cg fun n => by rw [orbS hr]; /-> n : ↑Sp  ⊢ F r * Y a ↑n * u (r • ↑n) = F r * (Y a ↑n * u (r • ↑n)) -/ ring
theorem horb {a c F H} (h : a < 169) (k : c < 169) (f : Dec F) (g : Dec H) : ip (orb a F) (orb c H) = if a = c then ∫ r, F r * H r * r^2 ∂ R0 else 0 :=
  (polar_hi ((orb_B a f).mul (orb_B c g)).m (F := fun r => F r * H r) ((hd fun r => F r * H r * r^2).cg (fun _ => mul_comm _ _) rfl) (hYY h k) fun r hr n => by simp only [orbS hr]; ring).e.trans (by simp)
def bo (b : ℝ) (a j : ℕ) := orb a (mn b (lo a + j))
def oc (b : ℝ) (d : ℕ) (n : ℕ → ℕ) (v : ℕ → ℕ → ℝ) (x : Space) := ∑ a ∈ range (d*d), ∑ j ∈ range (n a), v a j * bo b a j x
theorem bo_2 {b} (h : 0 < b) (a j) : L2 (bo b a j) := (orb_B _ (mn_D h _)).l2
theorem oc_2 {b} (h : 0 < b) (d n v) : L2 (oc b d n v) := memLp_finsetSum _ fun _ _ => memLp_finsetSum _ fun _ _ => (bo_2 h _ _).const_mul _
theorem hoc {b} (d n v) {f : Space → ℝ} {y : ℕ → ℕ → ℝ} (k : ∀ a < d*d, ∀ j < n a, HI μ (fun x => bo b a j x * f x) (y a j)) : HI μ (fun x => oc b d n v x * f x) (∑ a ∈ range (d*d), ∑ j ∈ range (n a), v a j * y a j) :=
  (HI.sum _ fun a ha => HI.sum _ fun j hj => (k a (mem_range.1 ha) j (mem_range.1 hj)).mul _).cg (fun x => by simp only [oc, sum_mul, mul_assoc]) rfl
theorem bo_oc {b} (h : 0 < b) {d a} (d1 : d ≤ 13) (k : a < d*d) (n v j) : HI μ (fun x => bo b a j x * oc b d n v x) (∑ i ∈ range (n a), v a i * mom b (lo a + j + (lo a + i) + 2)) := by
  refine (hoc d n v fun c _ i _ => hip (bo_2 h c i) (bo_2 h a j)).cg (fun _ => mul_comm _ _) ?_
  --> ⊢ ∑ a_1 ∈ range (d * d), ∑ j_1 ∈ range (n a_1), v a_1 j_1 * ip (bo b a_1 j_1) (bo b a j) = ∑ i ∈ range (n a), …
  have e {c} (hc : c < d*d) (i) := horb (a := a) (c := c) (by nlinarith) (by nlinarith) (mn_D h (lo a + j)) (mn_D h (lo c + i))
  --> e : ∀ {c : ℕ}, c < d * d → ∀ (i : ℕ), ip (orb a (mn b (lo a + j))) (orb c (mn b (lo c + i))) = if a = c then ∫ (r : ℝ), mn b (lo a + j) r * mn b (lo c + i) r * r ^ 2 ∂ R0 else 0
  simp only [ip_s _ (bo b a j)]; unfold bo
  --> ⊢ ∑ x ∈ range (d * d), ∑ x_1 ∈ range (n x), v x x_1 * ip (orb a (mn b (lo a + j))) (orb x (mn b (lo x + x_1))) = …
  rw [Finset.sum_eq_single_of_mem a (mem_range.2 k) fun c hc n => by simp [e (mem_range.1 hc), n.symm]]
  --> ⊢ ∑ x ∈ range (n a), v a x * ip (orb a (mn b (lo a + j))) (orb a (mn b (lo a + x))) = …
  simp [e k, (hmn h _ _ _).e]
theorem tail {b} (h : 0 < b) {d N : ℕ} (d0 : 0 < d) (d1 : d ≤ 13) (hN : 13 ≤ N) {w : ℝ → ℝ} (w1 : ∀ r, r^2 * w r ≤ d*(d+1)/2 - 25*r + b^2/8*r^2) (w2 : ∀ r > 0, r^2 * w r ≤ (b/2*(N+1) - 25) * r)
    {u} (hu : C1 u) : ∃ v : ℕ → ℕ → ℝ, (∀ a < d*d, ∀ j, j + 1 < N - lo a → ip (bo b a j) u = ∑ i ∈ range (N - lo a), v a i * mom b (lo a + j + (lo a + i) + 2)) ∧
      ∀ T, HI μ (fun x => w ‖x‖ * (u x - oc b d (N - lo ·) v x)^2) T →
      ∑ a ∈ range (d*d), ∑ i ∈ range (N - lo a), ∑ j ∈ range (N - lo a), v a i * v a j * (hmo b (lo a) (lo a + i) (lo a + j) + b^2/8 * mom b (lo a + i + (lo a + j) + 2)) + T ≤ hf u u + b^2/8 * ip u u := by
  have c0 := hu.d.continuous; have c1 := hu.d.continuous_fderiv one_ne_zero; have c2 := JJ_c hu.d
  --> c0 : Continuous u;  c1 : Continuous (fderiv ℝ u);  c2 : ∀ (g : Fin 3), Continuous (JJ g u)
  let c (a) (r : ℝ) := av fun x => Y a x * u (r • x)
  let c' (a) (r : ℝ) := av fun x => Y a x * fderiv ℝ u (r • x) x
  have z (a) : ∀ᶠ r in atTop, c a r = 0 := (ev0 hu.s).mono fun r k => by simp only [c, av, k]; /-> a : ℕ;  r : ℝ;  k : ∀ (n : ↑Sp), u (r • ↑n) = 0  ⊢ ∫ (n : ↑Sp), Y a ↑n * 0 ∂ν = 0 -/ simp
  choose v o A hA I using fun a => radial h (lo a) (N - lo a) (u := c a) (u' := c' a) (av_deriv (by fun_prop) (by fun_prop) fun r x => (ray hu.d x r).const_mul _) (z a)
    (.of0 (av_cont (by fun_prop)) ((ev0 (hu.s.fderiv ℝ)).mono fun r k => by simp only [c', av, k]; simp)) (.of0 (av_cont (by fun_prop)) (z a))
  --> v : ℕ → ℕ → ℝ
  --> o : ∀ (a j : ℕ), j < N - lo a → ∫ (r : ℝ), mn b (lo a + j) r * c a r * r ∂ R0 = ∑ i ∈ range (N - lo a), v a i * mom b (lo a + j + (lo a + i) + 1)
  --> A : ℕ → ℝ
  --> hA : ∀ (a : ℕ), A a ≥ ∑ i ∈ range (N - lo a), ∑ j ∈ range (N - lo a), v a i * v a j * (hmo b (lo a) (lo a + i) (lo a + j) + b ^ 2 / 8 * mom b (lo a + i + (lo a + j) + 2))
  --> I : ∀ (a : ℕ), HI R0 (fun r => r ^ 2 * c' a r ^ 2 / 2 + (↑(lo a) * (↑(lo a) + 1) / 2 - 25 * r + b ^ 2 / 8 * r ^ 2) * c a r ^ 2 - (b / 2 * (↑(lo a) + ↑(N - lo a) + 1) - 25) * r * (c a r - ∑ i ∈ range (N - lo a), v a i * mn b (lo a + i) r) ^ 2) (A a)
  refine ⟨v, fun a _ j hj => ?_, fun T hT => ?_⟩
  --> a : ℕ;  x✝ : a < d * d;  j : ℕ;  hj : j + 1 < N - lo a
  --> ⊢ ip (bo b a j) u = ∑ i ∈ range (N - lo a), v a i * mom b (lo a + j + (lo a + i) + 2)
  · rw [bo, ip_orb _ (mn_D h _) hu.b.l2]; convert o a _ hj using 1
    --> ⊢ ∫ (r : ℝ), r ^ 2 * mn b (lo a + j) r * av fun x => Y a x * u (r • x) ∂ R0 = ∫ (r : ℝ), mn b (lo a + (j + 1)) r * c a r * r ∂ R0
    · ic r; simp only [c, mn]; /-> r : ℝ  ⊢ (r ^ 2 * (r ^ (lo a + j) * ex (b / 2) r) * av fun x => Y a x * u (r • x)) = (r ^ (lo a + (j + 1)) * ex (b / 2) r * av fun x => Y a x * u (r • x)) * r -/ ring
    --> ⊢ … = ∑ i ∈ range (N - lo a), v a i * mom b (lo a + (j + 1) + (lo a + i) + 1)
    · sc i hi; congr 2; /-> i : ℕ;  hi : i < N - lo a  ⊢ lo a + j + (lo a + i) + 2 = lo a + (j + 1) + (lo a + i) + 1 -/ omega
  --> T : ℝ;  hT : HI μ (fun x => w ‖x‖ * (u x - oc b d (fun x => N - lo x) v x) ^ 2) T
  have H := ((hu.hf hu).add ((hip hu.b.l2 hu.b.l2).mul (b^2/8))).sub hT
  --> H : HI μ (fun x => hden u u x + b ^ 2 / 8 * (u x * u x) - w ‖x‖ * (u x - oc b d (fun x => N - lo x) v x) ^ 2) (hf u u + b ^ 2 / 8 * ip u u - T)
  rw [← le_sub_iff_add_le, ← H.e]
  --> ⊢ … ≤ ∫ (x : Space), hden u u x + b ^ 2 / 8 * (u x * u x) - w ‖x‖ * (u x - oc b d (fun x => N - lo x) v x) ^ 2 ∂μ
  refine (sum_le_sum fun a _ => hA a).trans ((HI.sum _ fun a _ => I a).ale (polar H.i) (aeR fun r hr => ?_))
  --> r : ℝ;  hr : 0 < r
  --> ⊢ ∑ i ∈ range (d * d), (r ^ 2 * c' i r ^ 2 / 2 + (↑(lo i) * (↑(lo i) + 1) / 2 - 25 * r + b ^ 2 / 8 * r ^ 2) * c i r ^ 2 - (b / 2 * (↑(lo i) + ↑(N - lo i) + 1) - 25) * r * (c i r - ∑ i_1 ∈ range (N - lo i), v i i_1 * mn b (lo i + i_1) r) ^ 2) ≤ r ^ 2 * av fun n => hden u u (r • n) + b ^ 2 / 8 * (u (r • n) * u (r • n)) - w ‖r • n‖ * (u (r • n) - oc b d (fun x => N - lo x) v (r • n)) ^ 2
  have a9 {a} (ha : a ∈ range (d*d)) : a < 169 := by nlinarith [mem_range.1 ha]
  have B (f : Space → ℝ) (cf : Continuous f) := bes (range (d*d)) (fun i a j b => hYY (a9 a) (a9 b)) (fun a _ => hav fun x => Y a x * f x) (hav fun x => f x^2)
  --> B : ∀ (f : Space → ℝ), Continuous f → ∀ (v : ℕ → ℝ), HI ν (fun x => (f ↑x - ∑ i ∈ range (d * d), v i * Y i ↑x) ^ 2) ((av fun x => f x ^ 2) - ∑ i ∈ range (d * d), (av fun x => Y i x * f x) ^ 2 + ∑ i ∈ range (d * d), ((av fun x => Y i x * f x) - v i) ^ 2)
  have b1 := HI.zero.le (B (fun x => fderiv ℝ u (r • x) x) (by fun_prop) (c' · r)) fun _ => sq_nonneg _
  --> b1 : 0 ≤ (av fun x => (fderiv ℝ u (r • x)) x ^ 2) - ∑ i ∈ range (d * d), (av fun x => Y i x * (fderiv ℝ u (r • x)) x) ^ 2 + ∑ i ∈ range (d * d), ((av fun x => Y i x * (fderiv ℝ u (r • x)) x) - c' i r) ^ 2
  have b2 := HI.zero.le (B (fun x => u (r • x)) (by fun_prop) (c · r)) fun _ => sq_nonneg _
  --> b2 : 0 ≤ (av fun x => u (r • x) ^ 2) - ∑ i ∈ range (d * d), (av fun x => Y i x * u (r • x)) ^ 2 + ∑ i ∈ range (d * d), ((av fun x => Y i x * u (r • x)) - c i r) ^ 2
  have b3 := B (fun x => u (r • x)) (by fun_prop) fun a => ∑ i ∈ range (N - lo a), v a i * mn b (lo a + i) r
  --> b3 : HI ν (fun x => (u (r • ↑x) - ∑ i ∈ range (d * d), (∑ i_1 ∈ range (N - lo i), v i i_1 * mn b (lo i + i_1) r) * Y i ↑x) ^ 2) ((av fun x => u (r • x) ^ 2) - ∑ i ∈ range (d * d), (av fun x => Y i x * u (r • x)) ^ 2 + ∑ i ∈ range (d * d), ((av fun x => Y i x * u (r • x)) - ∑ i_1 ∈ range (N - lo i), v i i_1 * mn b (lo i + i_1) r) ^ 2)
  have an := angular (u := fun x => u (r • x)) (hu.d.comp (by fun_prop)) d0 d1
  --> an : ∑ a ∈ range (d * d), ↑(lo a) * (↑(lo a) + 1) * (av fun x => Y a x * u (r • x)) ^ 2 + ↑d * (↑d + 1) * ((av fun x => u (r • x) ^ 2) - ∑ a ∈ range (d * d), (av fun x => Y a x * u (r • x)) ^ 2) ≤ av fun x => ∑ g, JJ g (fun x => u (r • x)) x ^ 2
  simp only [JJ_s hu.d] at an
  --> an : … ≤ av fun x => ∑ x_1, JJ x_1 u (r • x) ^ 2
  simp only [c, c', sub_self, zero_pow two_ne_zero, Finset.sum_const_zero, add_zero] at b1 b2
  --> b1 : 0 ≤ (av fun x => (fderiv ℝ u (r • x)) x ^ 2) - ∑ i ∈ range (d * d), (av fun x => Y i x * (fderiv ℝ u (r • x)) x) ^ 2
  --> b2 : 0 ≤ (av fun x => u (r • x) ^ 2) - ∑ i ∈ range (d * d), (av fun x => Y i x * u (r • x)) ^ 2
  rw [← av_mul, av, (((((hav fun x => fderiv ℝ u (r • x) x^2).mul (r^2/2)).add ((hav fun x => ∑ g, JJ g u (r • x)^2).mul (1/2))).add ((hav fun x => u (r • x)^2).mul (b^2/8*r^2 - 25*r))).sub (b3.mul (r^2 * w r))).cg (fun n => ?_) rfl |>.e]
  swap
  --> n : ↑Sp
  --> ⊢ r ^ 2 / 2 * (fderiv ℝ u (r • ↑n)) ↑n ^ 2 + 1 / 2 * ∑ g, JJ g u (r • ↑n) ^ 2 + (b ^ 2 / 8 * r ^ 2 - 25 * r) * u (r • ↑n) ^ 2 - r ^ 2 * w r * (u (r • ↑n) - ∑ i ∈ range (d * d), (∑ i_1 ∈ range (N - lo i), v i i_1 * mn b (lo i + i_1) r) * Y i ↑n) ^ 2 = r ^ 2 * (hden u u (r • ↑n) + b ^ 2 / 8 * (u (r • ↑n) * u (r • ↑n)) - w ‖r • ↑n‖ * (u (r • ↑n) - oc b d (fun x => N - lo x) v (r • ↑n)) ^ 2)
  · have := gr_p u u r n
    --> this : r ^ 2 * gr u u (r • ↑n) = r ^ 2 * ((fderiv ℝ u (r • ↑n)) ↑n * (fderiv ℝ u (r • ↑n)) ↑n) + ∑ g, JJ g u (r • ↑n) * JJ g u (r • ↑n)
    simp only [← sq] at this
    --> this : r ^ 2 * gr u u (r • ↑n) = r ^ 2 * (fderiv ℝ u (r • ↑n)) ↑n ^ 2 + ∑ x, JJ x u (r • ↑n) ^ 2
    simp only [hden, nrS hr, oc, bo, orbS hr, sum_mul, mul_assoc]
    --> ⊢ … - r ^ 2 * (w r * (u (r • ↑n) - ∑ x ∈ range (d * d), ∑ x_1 ∈ range (N - lo x), v x x_1 * (mn b (lo x + x_1) r * Y x ↑n)) ^ 2) = r ^ 2 * (1 / 2 * gr u u (r • ↑n) - 25 * (u (r • ↑n) * u (r • ↑n) / r) + … - w r * (u (r • ↑n) - ∑ x ∈ range (d * d), ∑ x_1 ∈ range (N - lo x), v x x_1 * (mn b (lo x + x_1) r * Y x ↑n)) ^ 2)
    linear_combination -1/2 * this + 25 * r * u (r • n.1)^2 * mul_inv_cancel₀ hr.ne'
  --> ⊢ … ≤ (((r ^ 2 / 2 * av fun x => (fderiv ℝ u (r • x)) x ^ 2) + 1 / 2 * av fun x => ∑ g, JJ g u (r • x) ^ 2) + (b ^ 2 / 8 * r ^ 2 - 25 * r) * av fun x => u (r • x) ^ 2) - r ^ 2 * w r * ((av fun x => u (r • x) ^ 2) - ∑ i ∈ range (d * d), (av fun x => Y i x * u (r • x)) ^ 2 + ∑ i ∈ range (d * d), ((av fun x => Y i x * u (r • x)) - ∑ i_1 ∈ range (N - lo i), v i i_1 * mn b (lo i + i_1) r) ^ 2)
  refine le_trans (sum_le_sum (g := fun a => r^2/2 * c' a r^2 + 1/2 * (lo a * (lo a+1) * c a r^2) + (b^2/8*r^2 - 25*r) * c a r^2 - r^2 * w r * (c a r - ∑ i ∈ range (N - lo a), v a i * mn b (lo a + i) r)^2) fun a ha => ?_) ?_
  --> a : ℕ;  ha : a ∈ range (d * d)
  --> ⊢ r ^ 2 * c' a r ^ 2 / 2 + (↑(lo a) * (↑(lo a) + 1) / 2 - 25 * r + b ^ 2 / 8 * r ^ 2) * c a r ^ 2 - (b / 2 * (↑(lo a) + ↑(N - lo a) + 1) - 25) * r * (c a r - ∑ i ∈ range (N - lo a), v a i * mn b (lo a + i) r) ^ 2 ≤ r ^ 2 / 2 * c' a r ^ 2 + 1 / 2 * (↑(lo a) * (↑(lo a) + 1) * c a r ^ 2) + (b ^ 2 / 8 * r ^ 2 - 25 * r) * c a r ^ 2 - r ^ 2 * w r * (c a r - ∑ i ∈ range (N - lo a), v a i * mn b (lo a + i) r) ^ 2
  · rw [Nat.cast_sub ((lo13 (a9 ha)).le.trans hN)]
    --> ⊢ … - (b / 2 * (↑(lo a) + (↑N - ↑(lo a)) + 1) - 25) * r * … ≤ …
    linarith [mul_le_mul_of_nonneg_right (w2 r hr) (sq_nonneg (c a r - ∑ i ∈ range (N - lo a), v a i * mn b (lo a + i) r))]
  --> ⊢ ∑ i ∈ range (d * d), (r ^ 2 / 2 * c' i r ^ 2 + 1 / 2 * (↑(lo i) * (↑(lo i) + 1) * c i r ^ 2) + (b ^ 2 / 8 * r ^ 2 - 25 * r) * c i r ^ 2 - r ^ 2 * w r * …) ≤ …
  simp only [sum_add_distrib, sum_sub_distrib, ← mul_sum, c, c']
  linarith [mul_nonneg b1 (sq_nonneg r), mul_le_mul_of_nonneg_right (w1 r) b2]
end
section
variable [FF]
def ds (r s t : ℝ) := √(r^2 + s^2 - 2*r*s*t)
def lk (κ : ℝ → ℝ) (k : ℕ) (r s : ℝ) := lam k fun t => κ (ds r s t)
theorem lk_s (κ k r s) : lk κ k r s = lk κ k s r := by unfold lk ds; /-> ⊢ (lam k fun t => κ √(r ^ 2 + s ^ 2 - 2 * r * s * t)) = lam k fun t => κ √(s ^ 2 + r ^ 2 - 2 * s * r * t) -/ ring_nf
structure Ok (r s : ℝ) : Prop where
  r0 : 0 < r
  s0 : 0 < s
  n : r ≠ s
section
variable {r s t : ℝ} (o : Ok r s)
include o
theorem Ok.q (h : t ∈ Icc (-1) 1) : 0 < r^2 + s^2 - 2*r*s*t := by nlinarith [mul_pos o.r0 o.s0, h.2, sq_pos_of_ne_zero (sub_ne_zero.2 o.n)]
theorem Ok.p (h : t ∈ Icc (-1) 1) : 0 < ds r s t := Real.sqrt_pos.2 (o.q h)
theorem Ok.co {κ : ℝ → ℝ} (c : ContinuousOn κ (Ioi 0)) : CO fun t => κ (ds r s t) := c.comp (Continuous.continuousOn (by unfold ds; fun_prop)) fun _ => o.p
theorem Ok.d (h : t ∈ Icc (-1) 1) : HasDerivAt (ds r s) (-(r*s) * (ds r s t)⁻¹) t := ((((hasDerivAt_id' t).const_mul _).const_sub _).sqrt (o.q h).ne').congr_deriv (by unfold ds; /-> ⊢ -(2 * r * s * 1) / (2 * √(r ^ 2 + s ^ 2 - 2 * r * s * t)) = -(r * s) * (√(r ^ 2 + s ^ 2 - 2 * r * s * t))⁻¹ -/ ring)
theorem Ok.e : ds r s 1 = |r-s| ∧ ds r s (-1) = r+s := by
  rw [← Real.sqrt_sq_eq_abs, ← Real.sqrt_sq (add_pos o.r0 o.s0).le]; unfold ds; /-> ⊢ √(r ^ 2 + s ^ 2 - 2 * r * s * 1) = √((r - s) ^ 2) ∧ √(r ^ 2 + s ^ 2 - 2 * r * s * -1) = √((r + s) ^ 2) -/ constructor <;> congr 1 <;> ring
theorem Ok.rc {κ η : ℝ → ℝ} (c : ContinuousOn κ (Ioi 0)) (d : ContinuousOn η (Ioi 0)) (e : ∀ x > 0, η x = x^2 * κ x) (k : ℕ) :
    lk η k r s = (r^2+s^2) * lk κ k r s - 2*r*s * ((k+1) * lk κ (k+1) r s + k * lk κ (k-1) r s) / (2*k+1) :=
  lam_t k (o.co c) (o.co d) _ _ fun t h => by rw [e _ (o.p h), ds, Real.sq_sqrt (o.q h).le]
omit o in theorem ci1 : ContinuousOn (fun x : ℝ => x⁻¹) (Ioi 0) := continuousOn_inv₀.mono fun _ h => ne_of_gt h
theorem Ok.l1 (h : s < r) (k : ℕ) : lk (·⁻¹) k r s = s^k / r^(k+1) / (2*k+1) := by
  have r0 := o.r0; have s0 := o.s0; have e := o.e; rw [abs_of_pos (sub_pos.2 h)] at e
  --> r0 : 0 < r;  s0 : 0 < s;  e : ds r s 1 = r - s ∧ ds r s (-1) = r + s
  have I (k) : HI _ _ (lk (·⁻¹) k r s) := hlam k (o.co ci1)
  --> I : ∀ (k : ℕ), HI I1 (fun t => (fun x => x⁻¹) (ds r s t) * Lg k t / 2) (lk (fun x => x⁻¹) k r s)
  have J (k) : HI _ _ (lk (·) k r s) := hlam k (o.co (continuousOn_id' _))
  --> J : ∀ (k : ℕ), HI I1 (fun t => (fun x => x) (ds r s t) * Lg k t / 2) (lk (fun x => x) k r s)
  have R := o.rc ci1 (continuousOn_id' _) (fun x _ => by field_simp)
  --> R : ∀ (k : ℕ), lk (fun x => x) k r s = (r ^ 2 + s ^ 2) * lk (fun x => x⁻¹) k r s - 2 * r * s * ((↑k + 1) * lk (fun x => x⁻¹) (k + 1) r s + ↑k * lk (fun x => x⁻¹) (k - 1) r s) / (2 * ↑k + 1)
  have i0 : lk (·⁻¹) 0 r s = 1/r := by
    rw [(I 0).ftc (fun t h => (o.d h).div_const (-(2*r*s))) (fun t _ => by simp only [Lg0]; field_simp), e.1, e.2]; field_simp; /-> ⊢ -(r - s) - -(r + s) = s * 2 -/ ring
  induction k using Nat.twoStepInduction with
  --> ⊢ lk (fun x => x⁻¹) 0 r s = s ^ 0 / r ^ (0 + 1) / (2 * ↑0 + 1)
  | zero => simpa using i0
  | one =>
    --> ⊢ lk (fun x => x⁻¹) 1 r s = s ^ 1 / r ^ (1 + 1) / (2 * ↑1 + 1)
    have := ((J 0).sub ((I 1).mul (r*s))).ftc (fun t h => ((hasDerivAt_id' t).fun_mul (o.d h)).div_const 2) (fun t _ => by simp only [Lg0, Lg1]; /-> t : ℝ;  x✝ : t ∈ Icc (-1) 1  ⊢ (1 * ds r s t + t * (-(r * s) * (ds r s t)⁻¹)) / 2 = ds r s t * 1 / 2 - r * s * ((ds r s t)⁻¹ * t / 2) -/ ring)
    --> this : lk (fun x => x) 0 r s - r * s * lk (fun x => x⁻¹) 1 r s = 1 * ds r s 1 / 2 - -1 * ds r s (-1) / 2
    rw [R, e.1, e.2, i0] at this; simp only [zero_add] at this; generalize lk _ 1 r s = x at *
    --> x : ℝ
    --> this : (r ^ 2 + s ^ 2) * (1 / r) - 2 * r * s * ((↑0 + 1) * x + ↑0 * (1 / r)) / (2 * ↑0 + 1) - r * s * x = 1 * (r - s) / 2 - -1 * (r + s) / 2
    --> ⊢ x = s ^ 1 / r ^ (1 + 1) / (2 * ↑1 + 1)
    push_cast at *; field_simp at this ⊢; apply mul_left_cancel₀ s0.ne'; /-> I : ∀ (k : ℕ), HI I1 (fun t => (ds r s t)⁻¹ * Lg k t / 2) (lk (fun x => x⁻¹) k r s);  J : ∀ (k : ℕ), HI I1 (fun t => ds r s t * Lg k t / 2) (lk (fun x => x) k r s);  this : 2 * ((r ^ 2 + s ^ 2) * (2 * 0 + 1) - r * s * 2 * (r * (0 + 1) * x + 0) - r ^ 2 * s * x * (2 * 0 + 1)) = r * (2 * 0 + 1) * (r - s - -(r + s))  ⊢ s * (r ^ 2 * x * (2 + 1)) = s * s -/ linarith
  | more k a b =>
    --> a : lk (fun x => x⁻¹) k r s = s ^ k / r ^ (k + 1) / (2 * ↑k + 1)
    --> b : lk (fun x => x⁻¹) (k + 1) r s = s ^ (k + 1) / r ^ (k + 1 + 1) / (2 * ↑(k + 1) + 1)
    --> ⊢ lk (fun x => x⁻¹) (k + 2) r s = s ^ (k + 2) / r ^ (k + 2 + 1) / (2 * ↑(k + 2) + 1)
    have := (((J (k+1)).mul (2*k+3)).sub (((I (k+2)).sub (I k)).mul (r*s))).ftc (fun t h => ((Lg_4 k t).fun_mul (o.d h)).div_const 2) (fun t _ => by ring)
    --> this : (2 * ↑k + 3) * lk (fun x => x) (k + 1) r s - r * s * (lk (fun x => x⁻¹) (k + 2) r s - lk (fun x => x⁻¹) k r s) = (Lg (k + 2) 1 - Lg k 1) * ds r s 1 / 2 - (Lg (k + 2) (-1) - Lg k (-1)) * ds r s (-1) / 2
    rw [R, Nat.add_sub_cancel, a, b] at this; simp [Lg_one, pow_add] at this
    --> this : (2 * ↑k + 3) * ((r ^ 2 + s ^ 2) * (s ^ k * s / (r ^ k * r * r) / (2 * (↑k + 1) + 1)) - 2 * r * s * ((↑k + 1 + 1) * lk (fun x => x⁻¹) (k + 1 + 1) r s + (↑k + 1) * (s ^ k / (r ^ k * r) / (2 * ↑k + 1))) / (2 * (↑k + 1) + 1)) - r * s * (lk (fun x => x⁻¹) (k + 2) r s - s ^ k / (r ^ k * r) / (2 * ↑k + 1)) = 0
    generalize lk _ (k+2) r s = x at *
    --> x : ℝ
    --> this : (2 * ↑k + 3) * (… - 2 * r * s * ((↑k + 1 + 1) * x + …) / (2 * (↑k + 1) + 1)) - r * s * (x - s ^ k / (r ^ k * r) / (2 * ↑k + 1)) = 0
    --> ⊢ x = s ^ (k + 2) / r ^ (k + 2 + 1) / (2 * ↑(k + 2) + 1)
    simp only [pow_add]; push_cast; rw [show 2*((k:ℝ)+1)+1 = 2*k+3 by ring] at this
    --> this : (2 * ↑k + 3) * ((r ^ 2 + s ^ 2) * (s ^ k * s / (r ^ k * r * r) / (2 * ↑k + 3)) - … / (2 * ↑k + 3)) - … = 0
    --> ⊢ x = s ^ k * s ^ 2 / (r ^ k * r ^ 2 * r ^ 1) / (2 * (↑k + 2) + 1)
    have : r*s*(2*k+5) * x = s^k*s^3/r^k/r^2 := by
      rw [← sub_eq_zero, ← neg_eq_zero, ← this]; field_simp; /-> ⊢ -((r ^ 3 * (2 * ↑k + 5) * x * r ^ k - s ^ 2 * s ^ k) * (2 * ↑k + 1)) = s ^ k * (r ^ 2 + s ^ 2) * (2 * ↑k + 1) - r ^ 2 * 2 * (r * x * r ^ k * (↑k + 1 + 1) * (2 * ↑k + 1) + s ^ k * (↑k + 1)) - r ^ 2 * (r * x * r ^ k * (2 * ↑k + 1) - s ^ k) -/ ring
    field_simp at this ⊢; /-> this : r ^ 3 * (2 * ↑k + 5) * x * r ^ k = s ^ 2 * s ^ k  ⊢ r ^ 3 * x * r ^ k * (2 * (↑k + 2) + 1) = s ^ 2 * s ^ k -/ linarith
theorem Ok.l2 : lk (·⁻¹^2) 0 r s = (Real.log (r+s) - Real.log (r-s)) / (2*r*s) := by
  have r0 := o.r0; have s0 := o.s0
  --> r0 : 0 < r;  s0 : 0 < s
  rw [lk, (hlam 0 (o.co (ci1.fun_pow 2))).ftc (fun t h => ((o.d h).log (o.p h).ne').div_const (-(2*r*s))) (fun t _ => by simp only [Lg0]; field_simp), o.e.1, o.e.2, Real.log_abs]; /-> ⊢ Real.log (r - s) / -(2 * r * s) - Real.log (r + s) / -(2 * r * s) = … -/ ring
end
theorem ds_n (r s : ℝ) (n m : Sp) : ‖r • n.1 - s • m.1‖ = ds r s (dot n m) := by
  rw [← Real.sqrt_sq (norm_nonneg _), nsq, ds, dot]; congr 1; simp; /-> ⊢ (r * (↑n).ofLp 0 - s * (↑m).ofLp 0) ^ 2 + (r * (↑n).ofLp 1 - s * (↑m).ofLp 1) ^ 2 + (r * (↑n).ofLp 2 - s * (↑m).ofLp 2) ^ 2 = r ^ 2 + s ^ 2 - 2 * r * s * ((↑n).ofLp 0 * (↑m).ofLp 0 + (↑n).ofLp 1 * (↑m).ofLp 1 + (↑n).ofLp 2 * (↑m).ofLp 2) -/ linear_combination r^2 * sqS n + s^2 * sqS m
theorem aeO {r} (h : 0 < r) : ∀ᵐ s ∂ R0, Ok r s := by filter_upwards [aeR fun _ h => h, R0.ae_ne r] with s a b using ⟨h, a, b.symm⟩
theorem aeOO : ∀ᵐ z ∂ R0.prod R0, Ok z.1 z.2 := by
  rw [Measure.ae_prod_iff_ae_ae]
  --> ⊢ ∀ᵐ (x : ℝ) (y : ℝ) ∂ R0, Ok (x, y).1 (x, y).2
  · exact aeR fun _ => aeO
  --> ⊢ MeasurableSet {x | Ok x.1 x.2}
  simp only [show ∀ r s, Ok r s ↔ 0 < r ∧ 0 < s ∧ r ≠ s from fun _ _ => ⟨fun h => ⟨h.1, h.2, h.3⟩, fun h => ⟨h.1, h.2.1, h.2.2⟩⟩]; /-> ⊢ MeasurableSet {x | 0 < x.1 ∧ 0 < x.2 ∧ x.1 ≠ x.2} -/ measurability
def Ek (b : ℝ) (k : ℕ) (r : ℝ) := ∫ x in (0:ℝ)..1, x^k * ex b (x*r)
def Ty (b : ℝ) (n : ℕ) (r : ℝ) := ∑ j ∈ range n, r^j / (b * mom b j)
@[fun_prop] theorem Ek_c (b k) : Continuous (Ek b k) := intervalIntegral.continuous_parametric_intervalIntegral_of_continuous' (by fun_prop) _ _
theorem ex0 (b) : ex b 0 = 1 := by simp [ex]
theorem Ek_r (b k r) : b * r * Ek b k r = (if k = 0 then 1 else k * Ek b (k-1) r) - ex b r := by
  have := intervalIntegral.integral_eq_sub_of_hasDerivAt (a := 0) (b := 1) (f' := fun x => k * (x^(k-1) * ex b (x*r)) - b*r * (x^k * ex b (x*r))) (f := fun x => x^k * ex b (x*r))
    (fun x _ => ((hasDerivAt_pow k x).fun_mul ((ex_d b _).comp x ((hasDerivAt_id' x).mul_const r))).congr_deriv (by simp; ring)) (Continuous.intervalIntegrable (by fun_prop) _ _)
  --> this : ∫ (y : ℝ) in 0..1, ↑k * (y ^ (k - 1) * ex b (y * r)) - b * r * (y ^ k * ex b (y * r)) = 1 ^ k * ex b (1 * r) - 0 ^ k * ex b (0 * r)
  rw [intervalIntegral.integral_sub (Continuous.intervalIntegrable (by fun_prop) _ _) (Continuous.intervalIntegrable (by fun_prop) _ _)] at this
  --> this : (∫ (x : ℝ) in 0..1, ↑k * (x ^ (k - 1) * ex b (x * r))) - ∫ (x : ℝ) in 0..1, b * r * (x ^ k * ex b (x * r)) = …
  unfold Ek; /-> ⊢ b * r * ∫ (x : ℝ) in 0..1, x ^ k * ex b (x * r) = (if k = 0 then 1 else ↑k * ∫ (x : ℝ) in 0..1, x ^ (k - 1) * ex b (x * r)) - ex b r -/ cases k <;> simp [ex0] at this ⊢ <;> linarith
section
variable {b : ℝ} (h : 0 < b)
include h
theorem mom_p (n) : 0 < mom b n := by unfold mom; /-> ⊢ 0 < ↑n.factorial / b ^ (n + 1) -/ positivity
theorem mom_s (n : ℕ) : mom b (n+1) = (n+1) * mom b n / b := by simp [mom, Nat.factorial_succ]; /-> ⊢ (↑n + 1) * ↑n.factorial / b ^ (n + 1 + 1) = (↑n + 1) * (↑n.factorial / b ^ (n + 1)) / b -/ ring
theorem Ek_T (k) : Tmp (Ek b k) := ⟨fun d => ⟨(Ek_c b k).mul d.c, fun n => squeeze_zero_norm' ((eventually_ge_atTop 0).mono fun r hr => by
  --> ⊢ ‖r ^ n * (Ek b k r * f✝ r)‖ ≤ ‖r ^ n * f✝ r‖
  rw [mul_left_comm, norm_mul]; refine mul_le_of_le_one_left (norm_nonneg _) ((intervalIntegral.norm_integral_le_of_norm_le_const (C := 1) fun x hx => ?_).trans (by simp))
  --> x : ℝ;  hx : x ∈ Set.uIoc 0 1  ⊢ ‖x ^ k * ex b (x * r)‖ ≤ 1
  simp at hx; have := hx.1; have := ex_p b (x*r)
  --> hx : 0 < x ∧ x ≤ 1;  this✝ : 0 < x;  this : 0 < ex b (x * r)
  rw [Real.norm_of_nonneg (by positivity)]; exact mul_le_one₀ (pow_le_one₀ hx.1.le hx.2) this.le (ex_1 h (by positivity))) (tendsto_zero_iff_norm_tendsto_zero.1 (d.t n))⟩⟩
theorem Ek_e (k r) : r^(k+1) * Ek b k r = mom b k * (1 - ex b r * Ty b (k+1) r) := by
  induction k with
  --> ⊢ r ^ (0 + 1) * Ek b 0 r = mom b 0 * (1 - ex b r * Ty b (0 + 1) r)
  | zero => have := Ek_r b 0 r; simp [Ty, mom] at this ⊢; field_simp; /-> this : b * r * Ek b 0 r = 1 - ex b r  ⊢ r * Ek b 0 r * b = 1 - ex b r -/ linarith
  | succ k ih =>
    --> ih : r ^ (k + 1) * Ek b k r = mom b k * (1 - ex b r * Ty b (k + 1) r)
    --> ⊢ r ^ (k + 1 + 1) * Ek b (k + 1) r = mom b (k + 1) * (1 - ex b r * Ty b (k + 1 + 1) r)
    have a := Ek_r b (k+1) r; simp at a; have := mom_p h k
    --> a : b * r * Ek b (k + 1) r = (↑k + 1) * Ek b k r - ex b r;  this : 0 < mom b k
    rw [Ty, sum_range_succ, ← Ty, mom_s h]; field_simp; /-> ⊢ r ^ (k + 1 + 1) * Ek b (k + 1) r * b = (↑k + 1) * mom b k - ex b r * ((↑k + 1) * mom b k * Ty b (k + 1) r + r ^ (k + 1)) -/ linear_combination r^(k+1) * a + (k+1) * ih
theorem Ty_d (k r) : HasDerivAt (fun r => mom b k * (1 - ex b r * Ty b (k+1) r)) (r^k * ex b r) r := by
  induction k with
  --> ⊢ HasDerivAt (fun r => mom b 0 * (1 - ex b r * Ty b (0 + 1) r)) (r ^ 0 * ex b r) r
  | zero => simp only [Ty, zero_add, Finset.sum_range_one, pow_zero]; /-> ⊢ HasDerivAt (fun r => mom b 0 * (1 - ex b r * (1 / (b * mom b 0)))) (1 * ex b r) r -/ exact ((((ex_d b r).mul_const _).const_sub _).const_mul _).congr_deriv (by simp [mom]; /-> ⊢ b⁻¹ * (b * ex b r * (b * b⁻¹)) = ex b r -/ field_simp)
  | succ k ih =>
    --> ih : HasDerivAt (fun r => mom b k * (1 - ex b r * Ty b (k + 1) r)) (r ^ k * ex b r) r
    --> ⊢ HasDerivAt (fun r => mom b (k + 1) * (1 - ex b r * Ty b (k + 1 + 1) r)) (r ^ (k + 1) * ex b r) r
    have := mom_p h k
    --> this : 0 < mom b k
    convert ((ih.const_mul (k+1:ℝ)).fun_sub ((hasDerivAt_pow (k+1) r).fun_mul (ex_d b r))).div_const b using 1
    --> ⊢ Real.instAddCommGroup = NormedField.toNormedDivisionRing.toAddCommGroup
    any_goals rfl
    --> ⊢ … = fun x => ((↑k + 1) * (mom b k * (1 - ex b x * Ty b (k + 1) x)) - x ^ (k + 1) * ex b x) / b
    · ext r; rw [Ty, sum_range_succ, ← Ty, mom_s h]; field_simp; /-> ih : HasDerivAt (fun r => mom b k * (1 - ex b r * Ty b (k + 1) r)) (r✝ ^ k * ex b r✝) r✝  ⊢ (↑k + 1) * mom b k - ex b r * ((↑k + 1) * mom b k * Ty b (k + 1) r + r ^ (k + 1)) = (↑k + 1) * mom b k * (1 - ex b r * Ty b (k + 1) r) - ex b r * r ^ (k + 1) -/ ring
    --> ⊢ r ^ (k + 1) * ex b r = ((↑k + 1) * (r ^ k * ex b r) - (↑(k + 1) * r ^ (k + 1 - 1) * ex b r + r ^ (k + 1) * (-b * ex b r))) / b
    · simp; field_simp; /-> ⊢ r ^ (k + 1) * ex b r * b = ex b r * ((↑k + 1) * r ^ k - ((↑k + 1) * r ^ k + -(r ^ (k + 1) * b))) -/ ring
theorem Ek_d (k) {r} (hr : 0 < r) : HasDerivAt (Ek b k) ((ex b r - (k+1) * Ek b k r) / r) r := by
  have := (Ty_d h k r).fun_div (hasDerivAt_pow (k+1) r) (by positivity)
  --> this : HasDerivAt (fun y => mom b k * (1 - ex b y * Ty b (k + 1) y) / y ^ (k + 1)) ((r ^ k * ex b r * r ^ (k + 1) - mom b k * (1 - ex b r * Ty b (k + 1) r) * (↑(k + 1) * r ^ (k + 1 - 1))) / (r ^ (k + 1)) ^ 2) r
  simp only [← Ek_e h] at this
  --> this : HasDerivAt (fun y => y ^ (k + 1) * Ek b k y / y ^ (k + 1)) ((r ^ k * ex b r * r ^ (k + 1) - r ^ (k + 1) * Ek b k r * (↑(k + 1) * r ^ (k + 1 - 1))) / (r ^ (k + 1)) ^ 2) r
  exact (this.congr_of_eventuallyEq ((eventually_gt_nhds hr).mono fun x hx => by field_simp)).congr_deriv (by simp [pow_succ]; /-> ⊢ (r ^ k * ex b r * (r ^ k * r) - r ^ k * r * Ek b k r * ((↑k + 1) * r ^ k)) / (r ^ k * r * (r ^ k * r)) = (ex b r - (↑k + 1) * Ek b k r) / r -/ field_simp)
def Jg (b a : ℝ) (k q : ℕ) := ∫ r, Ek b k r * (r^q * ex a r) ∂ R0
theorem hJg {a} (ha : 0 < a) (k q) : HI R0 (fun r => Ek b k r * (r^q * ex a r)) (Jg b a k q) := ((Ek_T h k).m ((Tmp.pow q).m (ex_D ha))).hi
theorem Jg_r {a} (ha : 0 < a) (k q : ℕ) : b * Jg b a k (q+1) = (if k = 0 then mom a q else k * Jg b a (k-1) q) - mom (a+b) q := by
  have e := Ek_r b k
  --> e : ∀ (r : ℝ), b * r * Ek b k r = (if k = 0 then 1 else ↑k * Ek b (k - 1) r) - ex b r
  split_ifs at e ⊢
  --> h✝ : k = 0;  e : ∀ (r : ℝ), b * r * Ek b k r = 1 - ex b r
  --> ⊢ b * Jg b a k (q + 1) = mom a q - mom (a + b) q
  · exact ((hJg h ha _ _).mul b).eq ((hmom ha q).sub (hmom (add_pos ha h) q)) fun r => by rw [ex_m rfl]; /-> r : ℝ  ⊢ b * (Ek b k r * (r ^ (q + 1) * ex a r)) = r ^ q * ex a r - r ^ q * (ex a r * ex b r) -/ linear_combination r^q * ex a r * e r
  --> h✝ : ¬k = 0;  e : ∀ (r : ℝ), b * r * Ek b k r = ↑k * Ek b (k - 1) r - ex b r
  --> ⊢ b * Jg b a k (q + 1) = ↑k * Jg b a (k - 1) q - mom (a + b) q
  · exact ((hJg h ha _ _).mul b).eq (((hJg h ha _ q).mul _).sub (hmom (add_pos ha h) q)) fun r => by rw [ex_m rfl]; /-> r : ℝ  ⊢ b * (Ek b k r * (r ^ (q + 1) * ex a r)) = ↑k * (Ek b (k - 1) r * (r ^ q * ex a r)) - r ^ q * (ex a r * ex b r) -/ linear_combination r^q * ex a r * e r
theorem Jg_0 {a} (ha : 0 < a) (k : ℕ) : b * Jg b a k 0 = if k = 0 then Real.log ((a+b)/a) else 1/k - a * Jg b a (k-1) 0 := by
  split_ifs with z
  --> z : k = 0  ⊢ b * Jg b a k 0 = Real.log ((a + b) / a)
  · subst z
    --> ⊢ b * Jg b a 0 0 = Real.log ((a + b) / a)
    have H := ((hJg h ha 0 0).mul b).rg (g := fun r => r⁻¹ • (ex 1 (a*r) - ex 1 ((a+b)*r))) (fun r hr => by
      --> r : ℝ;  hr : 0 < r  ⊢ b * (Ek b 0 r * (r ^ 0 * ex a r)) = r⁻¹ • (ex 1 (a * r) - ex 1 ((a + b) * r))
      have e := Ek_r b 0 r; have m := ex_m (a := a) (b := b) rfl r
      --> e : b * r * Ek b 0 r = (if 0 = 0 then 1 else ↑0 * Ek b (0 - 1) r) - ex b r
      --> m : ex (a + b) r = ex a r * ex b r
      simp only [ex, one_mul, if_true, smul_eq_mul] at *; rw [m]; field_simp at e ⊢; linarith) rfl
    --> H : HI R0 (fun r => r⁻¹ • (ex 1 (a * r) - ex 1 ((a + b) * r))) (b * Jg b a 0 0)
    rw [← H.e, Frullani.integral_Ioi_eq ((ex_c0 1).locallyIntegrable.locallyIntegrableOn _) ha (add_pos ha h) (ex_c0 1).continuousWithinAt (ex_D one_pos).t0 H.i]; /-> ⊢ Real.log ((a + b) / a) • (ex 1 0 - 0) = Real.log ((a + b) / a) -/ simp [ex0]
  --> z : ¬k = 0  ⊢ b * Jg b a k 0 = 1 / ↑k - a * Jg b a (k - 1) 0
  have := ((((hJg h ha k 0).mul (-k)).add (hmom (add_pos ha h) 0)).sub ((hJg h ha k 1).mul a)).ibp ((Tmp.id.mul (Ek_T h k)).m (ex_D ha))
    (fun r hr => ((hasDerivAt_id' r).fun_mul (Ek_d h k hr)).mul (ex_d a r)) (fun r hr => by rw [ex_m (a := a) rfl]; field_simp; ring) (by simp)
  --> this : -↑k * Jg b a k 0 + mom (a + b) 0 - a * Jg b a k 1 = 0
  have e := Jg_r h ha k 0; rw [if_neg z] at e
  --> e : b * Jg b a k (0 + 1) = ↑k * Jg b a (k - 1) 0 - mom (a + b) 0
  have m : (a+b) * mom (a+b) 0 = 1 := by simp [mom]; /-> ⊢ (a + b) * (a + b)⁻¹ = 1 -/ field_simp
  field_simp; /-> ⊢ b * Jg b a k 0 * ↑k = 1 - ↑k * a * Jg b a (k - 1) 0 -/ linear_combination -b * this - a * e + m
def Eg (b : ℝ) (k n q : ℕ) := ∫ r, Ek b k r * (Ek b n r * (r^q * ex b r)) ∂ R0
theorem hEg (k n q) : HI R0 (fun r => Ek b k r * (Ek b n r * (r^q * ex b r))) (Eg b k n q) := ((Ek_T h k).m ((Ek_T h n).m ((Tmp.pow q).m (ex_D h)))).hi
theorem Eg_r (k n q : ℕ) : b * Eg b k n (q+1) = (if k = 0 then Jg b b n q else k * Eg b (k-1) n q) - Jg b (b+b) n q := by
  have e := Ek_r b k
  --> e : ∀ (r : ℝ), b * r * Ek b k r = (if k = 0 then 1 else ↑k * Ek b (k - 1) r) - ex b r
  split_ifs at e ⊢
  --> h✝ : k = 0;  e : ∀ (r : ℝ), b * r * Ek b k r = 1 - ex b r
  --> ⊢ b * Eg b k n (q + 1) = Jg b b n q - Jg b (b + b) n q
  · exact ((hEg h _ _ _).mul b).eq ((hJg h h n q).sub (hJg h (add_pos h h) n q)) fun r => by rw [ex_m rfl]; /-> r : ℝ  ⊢ b * (Ek b k r * (Ek b n r * (r ^ (q + 1) * ex b r))) = Ek b n r * (r ^ q * ex b r) - Ek b n r * (r ^ q * (ex b r * ex b r)) -/ linear_combination Ek b n r * r^q * ex b r * e r
  --> h✝ : ¬k = 0;  e : ∀ (r : ℝ), b * r * Ek b k r = ↑k * Ek b (k - 1) r - ex b r
  --> ⊢ b * Eg b k n (q + 1) = ↑k * Eg b (k - 1) n q - Jg b (b + b) n q
  · exact ((hEg h _ _ _).mul b).eq (((hEg h _ n q).mul _).sub (hJg h (add_pos h h) n q)) fun r => by rw [ex_m rfl]; /-> r : ℝ  ⊢ b * (Ek b k r * (Ek b n r * (r ^ (q + 1) * ex b r))) = ↑k * (Ek b (k - 1) r * (Ek b n r * (r ^ q * ex b r))) - Ek b n r * (r ^ q * (ex b r * ex b r)) -/ linear_combination Ek b n r * r^q * ex b r * e r
theorem Eg_0 (k n : ℕ) : Jg b (b+b) k 0 + Jg b (b+b) n 0 - b * Eg b k n 1 - (k+n+1) * Eg b k n 0 = 0 :=
  ((((hJg h (add_pos h h) k 0).add (hJg h (add_pos h h) n 0)).sub ((hEg h k n 1).mul b)).sub ((hEg h k n 0).mul _)).ibp (((Tmp.id.mul (Ek_T h k)).mul (Ek_T h n)).m (ex_D h))
    (fun r hr => (((hasDerivAt_id' r).fun_mul (Ek_d h k hr)).fun_mul (Ek_d h n hr)).mul (ex_d b r)) (fun r hr => by rw [ex_m (a := b) rfl]; field_simp; ring) (by simp)
def yA (b : ℝ) (k p : ℕ) := mom b (p+k) / mom b k / (2*k+1)
def yB (b : ℝ) (k p j : ℕ) := if j < p then ((if k ≤ j then mom b (p-k-1) / mom b (j-k) else 0) - mom b (p+k) / mom b (j+k+1)) / b / (2*k+1) else 0
theorem hy {k p N : ℕ} (kp : k < p) (pN : p ≤ N) {r} (hr : 0 < r) : HI R0 (fun s => s^p * ex b s * lk (·⁻¹) k r s) (yA b k p * Ek b k r + (∑ j ∈ range N, yB b k p j * r^j) * ex b r) := by
  obtain ⟨m, hm⟩ : ∃ m, p = k+(m+1) := ⟨p-k-1, by omega⟩
  have A (n) : HI R0 (fun s => if s ≤ r then s^n * ex b s else 0) (mom b n * (1 - ex b r * Ty b (n+1) r)) := by
    refine ((hmom h n).i.indicator (measurableSet_Iic (a := r))).hi.cg (by simp [Set.indicator]) ?_
    --> ⊢ ∫ (x : ℝ), (Set.Iic r).indicator (fun r => r ^ n * ex b r) x ∂ R0 = mom b n * (1 - ex b r * Ty b (n + 1) r)
    rw [setIntegral_indicator measurableSet_Iic, Set.Ioi_inter_Iic, ← intervalIntegral.integral_of_le hr.le, intervalIntegral.integral_eq_sub_of_hasDerivAt (fun x _ => Ty_d h n x) (Continuous.intervalIntegrable (by fun_prop) _ _), ← Ek_e h n 0]; /-> ⊢ mom b n * (1 - ex b r * Ty b (n + 1) r) - 0 ^ (n + 1) * Ek b n 0 = mom b n * (1 - ex b r * Ty b (n + 1) r) -/ simp
  refine ((((A (p+k)).mul (1/r^(k+1))).add (((hmom h m).sub (A m)).mul (r^k))).mul (1/(2*k+1))).ae ((aeO hr).mono fun s o => ?_) ?_
  --> s : ℝ;  o : Ok r s
  --> ⊢ 1 / (2 * ↑k + 1) * ((1 / r ^ (k + 1) * if s ≤ r then s ^ (p + k) * ex b s else 0) + r ^ k * (s ^ m * ex b s - if s ≤ r then s ^ m * ex b s else 0)) = …
  · split_ifs with z
    --> z : s ≤ r
    --> ⊢ 1 / (2 * ↑k + 1) * (1 / r ^ (k + 1) * (s ^ (p + k) * ex b s) + r ^ k * (s ^ m * ex b s - s ^ m * ex b s)) = …
    · rw [o.l1 (z.lt_of_ne o.n.symm)]; /-> ⊢ … = s ^ p * ex b s * (s ^ k / r ^ (k + 1) / (2 * ↑k + 1)) -/ ring
    --> z : ¬s ≤ r  ⊢ 1 / (2 * ↑k + 1) * (1 / r ^ (k + 1) * 0 + r ^ k * (s ^ m * ex b s - 0)) = …
    · rw [lk_s, Ok.l1 ⟨o.s0, hr, o.n.symm⟩ (not_le.1 z), hm]; have := o.s0; simp only [pow_add]; field_simp; /-> this : 0 < s  ⊢ 0 + (r ^ k) ^ 2 * r * (s ^ m * ex b s - 0) = (r ^ k) ^ 2 * r * s ^ m * ex b s -/ ring
  --> ⊢ 1 / (2 * ↑k + 1) * (1 / r ^ (k + 1) * (mom b (p + k) * (1 - ex b r * Ty b (p + k + 1) r)) + r ^ k * (mom b m - mom b m * (1 - ex b r * Ty b (m + 1) r))) = yA b k p * Ek b k r + …
  have e1 : Ty b (p+k+1) r = Ty b (k+1) r + r^(k+1) * ∑ j ∈ range p, r^j / (b * mom b (j+k+1)) := by
    rw [show p+k+1 = k+1+p by omega, Ty, Finset.sum_range_add, mul_sum]; congr 1; sc j hj; /-> j : ℕ;  hj : j < p  ⊢ r ^ (k + 1 + j) / (b * mom b (k + 1 + j)) = r ^ (k + 1) * (r ^ j / (b * mom b (j + k + 1))) -/ ring_nf
  have e2 : ∑ j ∈ range N, yB b k p j * r^j = (r^k * mom b m * Ty b (m+1) r - mom b (p+k) * ∑ j ∈ range p, r^j / (b * mom b (j+k+1))) / (2*k+1) := by
    have : r^k * mom b m * Ty b (m+1) r = ∑ j ∈ range p, (if k ≤ j then mom b m / mom b (j-k) else 0) * r^j / b := by
      rw [hm, Finset.sum_range_add _ k, sum_eq_zero fun j hj => by simp [(mem_range.1 hj).not_ge]]; simp [Ty, mul_sum]; /-> ⊢ ∑ i ∈ range (m + 1), r ^ k * mom b m * (r ^ i / (b * mom b i)) = ∑ x ∈ range (m + 1), mom b m / mom b x * r ^ (k + x) / b -/ sring
    rw [← Finset.sum_subset (Finset.range_mono pN) (by intro j _ n; rw [mem_range] at n; simp [yB, n]), this, mul_sum, ← sum_sub_distrib, sum_div]; sc j hj
    --> j : ℕ;  hj : j < p
    --> ⊢ yB b k p j * r ^ j = ((if k ≤ j then mom b m / mom b (j - k) else 0) * r ^ j / b - mom b (p + k) * (r ^ j / (b * mom b (j + k + 1)))) / (2 * ↑k + 1)
    rw [yB, if_pos hj, show p-k-1 = m by omega]; /-> ⊢ (… - mom b (p + k) / mom b (j + k + 1)) / b / (2 * ↑k + 1) * r ^ j = ((if k ≤ j then mom b m / mom b (j - k) else 0) * r ^ j / b - …) / (2 * ↑k + 1) -/ ring
  rw [e1, e2, yA, eq_div_of_mul_eq (by positivity) ((mul_comm _ _).trans (Ek_e h k r))]
  --> ⊢ 1 / (2 * ↑k + 1) * (1 / r ^ (k + 1) * (mom b (p + k) * (1 - ex b r * (Ty b (k + 1) r + r ^ (k + 1) * ∑ j ∈ range p, r ^ j / (b * mom b (j + k + 1))))) + …) = mom b (p + k) / mom b k / (2 * ↑k + 1) * (mom b k * (1 - ex b r * Ty b (k + 1) r) / r ^ (k + 1)) + (r ^ k * mom b m * Ty b (m + 1) r - mom b (p + k) * ∑ j ∈ range p, r ^ j / (b * mom b (j + k + 1))) / (2 * ↑k + 1) * ex b r
  have := mom_p h k; generalize ∑ j ∈ range p, r^j / (b * mom b (j+k+1)) = S; field_simp; /-> this : 0 < mom b k;  S : ℝ  ⊢ mom b (p + k) * (1 - ex b r * (Ty b (k + 1) r + r ^ (k + 1) * S)) + r ^ (k + 1) * r ^ k * mom b m * (1 - (1 - ex b r * Ty b (m + 1) r)) = mom b (p + k) * (1 - ex b r * Ty b (k + 1) r) + r ^ (k + 1) * ex b r * (r ^ k * mom b m * Ty b (m + 1) r - mom b (p + k) * S) -/ ring
end
theorem shuf {α β : Type} [MeasurableSpace α] [MeasurableSpace β] (a : Measure α) (b : Measure β) [SFinite a] [SFinite b] :
    MeasurePreserving (fun z : (α × α) × β × β => ((z.1.1, z.2.1), (z.1.2, z.2.2))) ((a.prod a).prod (b.prod b)) ((a.prod b).prod (a.prod b)) := by
  have m := ((measurePreserving_prodAssoc b a b).comp (Measure.measurePreserving_swap.prod (.id b))).comp (measurePreserving_prodAssoc a b b).symm
  --> m : MeasurePreserving ((⇑MeasurableEquiv.prodAssoc ∘ Prod.map Prod.swap id) ∘ ⇑MeasurableEquiv.prodAssoc.symm) (a.prod (b.prod b)) (b.prod (a.prod b))
  exact ((measurePreserving_prodAssoc a b (a.prod b)).symm _).comp (((MeasurePreserving.id a).prod m).comp (measurePreserving_prodAssoc a a (b.prod b)))
theorem polar2 {f : Space × Space → ℝ} {a} (h : HI (μ.prod μ) f a) : HI (R0.prod R0) (fun z => z.1^2 * z.2^2 * ∫ n : Sp, ∫ m : Sp, f (z.1 • m.1, z.2 • n.1) ∂ν ∂ν) a := by
  have H := (h.comp (polarMP.prod polarMP)).comp (shuf Rm ν)
  --> H : HI ((Rm.prod Rm).prod (ν.prod ν)) (fun x => f (Prod.map (fun z => z.1 • ↑z.2) (fun z => z.1 • ↑z.2) ((x.1.1, x.2.1), x.1.2, x.2.2))) a
  have K := H.i.integral_prod_left.hi.ae (H.i.prod_right_ae.mono fun z i => integral_prod_symm _ i) ((integral_prod _ H.i).symm.trans H.e)
  --> K : HI (Rm.prod Rm) (fun z => ∫ (y : ↑Sp), ∫ (x : ↑Sp), f (Prod.map (fun z => z.1 • ↑z.2) (fun z => z.1 • ↑z.2) (((z, x, y).1.1, (z, x, y).2.1), (z, x, y).1.2, (z, x, y).2.2)) ∂ν ∂ν) a
  rw [Rm, prod_withDensity (by fun_prop) (by fun_prop)] at K
  --> K : HI ((R0.prod R0).withDensity fun z => ENNReal.ofReal (z.1 ^ 2) * ENNReal.ofReal (z.2 ^ 2)) … a
  obtain ⟨i, e⟩ := K
  --> i : Integrable (fun z => ∫ (y : ↑Sp), ∫ (x : ↑Sp), f (Prod.map (fun z => z.1 • ↑z.2) (fun z => z.1 • ↑z.2) (((z, x, y).1.1, (z, x, y).2.1), (z, x, y).1.2, (z, x, y).2.2)) ∂ν ∂ν) ((R0.prod R0).withDensity fun z => ENNReal.ofReal (z.1 ^ 2) * ENNReal.ofReal (z.2 ^ 2))
  --> e : (∫ (x : ℝ × ℝ), ∫ (y : ↑Sp), ∫ (x_1 : ↑Sp), f (Prod.map (fun z => z.1 • ↑z.2) (fun z => z.1 • ↑z.2) (((x, x_1, y).1.1, (x, x_1, y).2.1), (x, x_1, y).1.2, (x, x_1, y).2.2)) ∂ν ∂ν ∂(R0.prod R0).withDensity fun z => ENNReal.ofReal (z.1 ^ 2) * ENNReal.ofReal (z.2 ^ 2)) = a
  rw [integral_withDensity_eq_integral_toReal_smul (by fun_prop) (.of_forall fun _ => by finiteness)] at e
  --> e : ∫ (x : ℝ × ℝ), (ENNReal.ofReal (x.1 ^ 2) * ENNReal.ofReal (x.2 ^ 2)).toReal • … ∂ R0.prod R0 = a
  rw [integrable_withDensity_iff_integrable_smul' (by fun_prop) (.of_forall fun _ => by finiteness)] at i
  --> i : Integrable (fun x => (ENNReal.ofReal (x.1 ^ 2) * ENNReal.ofReal (x.2 ^ 2)).toReal • ∫ (y : ↑Sp), ∫ (x_1 : ↑Sp), f (Prod.map (fun z => z.1 • ↑z.2) (fun z => z.1 • ↑z.2) (((x, x_1, y).1.1, (x, x_1, y).2.1), (x, x_1, y).1.2, (x, x_1, y).2.2)) ∂ν ∂ν) (R0.prod R0)
  simp only [ENNReal.toReal_mul, ENNReal.toReal_ofReal (sq_nonneg _)] at i e; /-> i : Integrable (fun x => (x.1 ^ 2 * x.2 ^ 2) • ∫ (y : ↑Sp), ∫ (x_1 : ↑Sp), f (Prod.map (fun z => z.1 • ↑z.2) (fun z => z.1 • ↑z.2) ((x.1, x_1), x.2, y)) ∂ν ∂ν) (R0.prod R0);  e : ∫ (x : ℝ × ℝ), (x.1 ^ 2 * x.2 ^ 2) • ∫ (y : ↑Sp), ∫ (x_1 : ↑Sp), f (Prod.map (fun z => z.1 • ↑z.2) (fun z => z.1 • ↑z.2) ((x.1, x_1), x.2, y)) ∂ν ∂ν ∂ R0.prod R0 = a -/ exact ⟨i, e⟩
structure Ker (κ : ℝ → ℝ) : Prop where
  c : ContinuousOn κ (Ioi 0)
  i : ∀ {F H : ℝ → ℝ} {A B : Space → ℝ}, Dec F → Dec H → Continuous A → Continuous B → Integrable (fun z => (F ‖z.1‖ * A (dir z.1)) * (H ‖z.2‖ * B (dir z.2)) * κ ‖z.1 - z.2‖) (μ.prod μ)
theorem Ker1 : Ker (·⁻¹) := ⟨ci1, fun f h a b => by simpa using (Bd.sep f a).s2 (.sep h b) one_le_two⟩
theorem Ker2 : Ker (·⁻¹^2) := ⟨ci1.pow 2, fun f h a b => (Bd.sep f a).s2 (.sep h b) le_rfl⟩
theorem KerP : Ker (·) := ⟨continuousOn_id, fun f h a b => by
  --> ⊢ Integrable (fun z => F✝ ‖z.1‖ * A✝ (dir z.1) * (H✝ ‖z.2‖ * B✝ (dir z.2)) * ‖z.1 - z.2‖) (μ.prod μ)
  have := f.c; have := h.c
  --> this✝ : Continuous F✝;  this : Continuous H✝
  refine (((Bd.sep (Tmp.id.m f) a).i.mul_prod (Bd.sep h b).i).norm.add ((Bd.sep f a).i.mul_prod (Bd.sep (Tmp.id.m h) b).i).norm).mono' (Measurable.aestronglyMeasurable (by fun_prop)) (.of_forall fun z => ?_)
  --> z : Space × Space
  --> ⊢ ‖…‖ ≤ ((fun a => ‖‖a.1‖ * F✝ ‖a.1‖ * A✝ (dir a.1) * (H✝ ‖a.2‖ * B✝ (dir a.2))‖) + fun a => ‖F✝ ‖a.1‖ * A✝ (dir a.1) * (‖a.2‖ * H✝ ‖a.2‖ * B✝ (dir a.2))‖) z
  simp only [norm_mul, norm_norm, Pi.add_apply]; grw [norm_sub_le]; /-> ⊢ ‖F✝ ‖z.1‖‖ * ‖A✝ (dir z.1)‖ * (‖H✝ ‖z.2‖‖ * ‖B✝ (dir z.2)‖) * (‖z.1‖ + ‖z.2‖) ≤ ‖z.1‖ * ‖F✝ ‖z.1‖‖ * ‖A✝ (dir z.1)‖ * (‖H✝ ‖z.2‖‖ * ‖B✝ (dir z.2)‖) + ‖F✝ ‖z.1‖‖ * ‖A✝ (dir z.1)‖ * (‖z.2‖ * ‖H✝ ‖z.2‖‖ * ‖B✝ (dir z.2)‖) -/ linarith⟩
abbrev HK (b : ℝ) (κ : ℝ → ℝ) (k p q : ℕ) := HI (R0.prod R0) fun z => z.1^p * ex b z.1 * (z.2^q * ex b z.2) * lk κ k z.2 z.1
section
variable {b : ℝ} (h : 0 < b)
include h
theorem Ker.ex {κ} (K : Ker κ) {k p q} (hk : k < 13) (hp : 2 ≤ p) (hq : 2 ≤ q) : ∃ a, HK b κ k p q a := by
  obtain ⟨p, rfl⟩ := Nat.exists_eq_add_of_le hp; obtain ⟨q, rfl⟩ := Nat.exists_eq_add_of_le hq
  --> hp : 2 ≤ 2 + p;  hq : 2 ≤ 2 + q  ⊢ ∃ a, HK b κ k (2 + p) (2 + q) a
  have l : k*k+0 < 169 := lm_lt hk (by omega)
  refine ⟨_, (polar2 (K.i ((Tmp.pow p).m (ex_D h)) ((Tmp.pow q).m (ex_D h)) (Y_c (k*k+0)) (Y_c (k*k+0))).hi).ae (aeOO.mono fun z o => ?_) rfl⟩
  --> z : ℝ × ℝ;  o : Ok z.1 z.2
  --> ⊢ z.1 ^ 2 * z.2 ^ 2 * ∫ (n : ↑Sp), ∫ (m : ↑Sp), ‖(z.1 • ↑m, z.2 • ↑n).1‖ ^ p * W.ex b ‖(z.1 • ↑m, z.2 • ↑n).1‖ * Y (k * k + 0) (dir (z.1 • ↑m, z.2 • ↑n).1) * (‖(z.1 • ↑m, z.2 • ↑n).2‖ ^ q * W.ex b ‖(z.1 • ↑m, z.2 • ↑n).2‖ * Y (k * k + 0) (dir (z.1 • ↑m, z.2 • ↑n).2)) * κ ‖(z.1 • ↑m, z.2 • ↑n).1 - (z.1 • ↑m, z.2 • ↑n).2‖ ∂ν ∂ν = z.1 ^ (2 + p) * W.ex b z.1 * (z.2 ^ (2 + q) * W.ex b z.2) * lk κ k z.2 z.1
  have o' : Ok z.2 z.1 := ⟨o.s0, o.r0, o.n.symm⟩
  simp only [nrS o.r0, nrS o.s0, dirS o.r0, dirS o.s0]
  --> ⊢ z.1 ^ 2 * z.2 ^ 2 * ∫ (n : ↑Sp), ∫ (m : ↑Sp), z.1 ^ p * W.ex b z.1 * Y (k * k + 0) ↑m * (z.2 ^ q * W.ex b z.2 * Y (k * k + 0) ↑n) * κ ‖z.1 • ↑m - z.2 • ↑n‖ ∂ν ∂ν = …
  rw [(((hYY l l).mul (z.1^p * W.ex b z.1 * (z.2^q * W.ex b z.2) * lk κ k z.2 z.1)).cg (fun n => ?_) rfl).e]
  --> ⊢ z.1 ^ 2 * z.2 ^ 2 * (z.1 ^ p * W.ex b z.1 * (z.2 ^ q * W.ex b z.2) * lk κ k z.2 z.1 * if k * k + 0 = k * k + 0 then 1 else 0) = …
  · simp; /-> ⊢ z.1 ^ 2 * z.2 ^ 2 * (… * lk κ k z.2 z.1) = … -/ ring
  --> n : ↑Sp
  --> ⊢ z.1 ^ p * W.ex b z.1 * (z.2 ^ q * W.ex b z.2) * lk κ k z.2 z.1 * (Y (k * k + 0) ↑n * Y (k * k + 0) ↑n) = …
  exact (((FH n (Yn_h l) (o'.co K.c)).mul (z.1^p * W.ex b z.1 * (z.2^q * W.ex b z.2) * Y (k*k+0) n)).cg (fun m => by rw [norm_sub_rev, ds_n]; unfold Y; ring) (by rw [lo_lm hk (by omega)]; unfold Y lk; ring)).e.symm
theorem HK1 {k p q N} (hk : k < 13) (hp : k+2 ≤ p) (hq : 2 ≤ q) (pN : p ≤ N) : HK b (·⁻¹) k p q (yA b k p * Jg b b k q + ∑ j ∈ range N, yB b k p j * mom (b+b) (j+q)) := by
  obtain ⟨a, H⟩ := Ker1.ex h hk (p := p) (by omega) hq
  --> a : ℝ;  H : HK b (fun x => x⁻¹) k p q a
  refine ⟨H.i, (integral_prod_symm _ H.i).trans ((((hJg h h k q).mul _).add (HI.lin _ _ fun j => hmom (add_pos h h) (j+q))).rg (fun r hr => ?_) rfl).e⟩
  --> r : ℝ;  hr : 0 < r
  --> ⊢ yA b k p * (Ek b k r * (r ^ q * ex b r)) + ∑ i ∈ range N, yB b k p i * (r ^ (i + q) * ex (b + b) r) = ∫ (x : ℝ), (x, r).1 ^ p * ex b (x, r).1 * ((x, r).2 ^ q * ex b (x, r).2) * lk (fun x => x⁻¹) k (x, r).2 (x, r).1 ∂ R0
  refine (((hy h (k := k) (by omega) pN hr).mul (r^q * ex b r)).cg (fun _ => by ring) ?_).e.symm
  --> ⊢ r ^ q * ex b r * (yA b k p * Ek b k r + (∑ j ∈ range N, yB b k p j * r ^ j) * ex b r) = …
  simp only [mul_add, sum_mul, mul_sum, ex_m (a := b) rfl]; /-> ⊢ r ^ q * ex b r * (yA b k p * Ek b k r) + ∑ i ∈ range N, r ^ q * ex b r * (yB b k p i * r ^ i * ex b r) = … + ∑ x ∈ range N, yB b k p x * (r ^ (x + q) * (ex b r * ex b r)) -/ congr 1 <;> sring
omit h in theorem HKP {k p q A B C D} (a : HK b (·⁻¹) k (p+2) q A) (a' : HK b (·⁻¹) k p (q+2) B) (c : HK b (·⁻¹) (k+1) (p+1) (q+1) C) (d : HK b (·⁻¹) (k-1) (p+1) (q+1) D) :
    HK b (·) k p q (A + B - 2 * ((k+1) * C + k * D) / (2*k+1)) :=
  ((a.add a').sub (((c.mul (k+1)).add (d.mul k)).mul (2/(2*k+1)))).ae (aeOO.mono fun z o => by
    rw [Ok.rc ⟨o.s0, o.r0, o.n.symm⟩ ci1 (continuousOn_id' _) (fun x _ => by field_simp)]; ring) (by ring)
theorem HK2 {k p q A B D} (a : HK b (·⁻¹^2) k (p+2) q A) (a' : HK b (·⁻¹^2) k p (q+2) B) (d : HK b (·⁻¹^2) (k-1) (p+1) (q+1) D) :
    HK b (·⁻¹^2) (k+1) (p+1) (q+1) (((2*k+1) * (A + B - (if k = 0 then 1 else 0) * (mom b p * mom b q)) / 2 - k * D) / (k+1)) :=
  (((((a.add a').sub (((hmom h p).prod (hmom h q)).mul (if k = 0 then 1 else 0))).mul ((2*k+1)/2)).sub (d.mul k)).mul (1/(k+1))).ae (aeOO.mono fun z o => by
    rw [← lam_1, show lam k _ = _ from Ok.rc (η := fun _ => 1) ⟨o.s0, o.r0, o.n.symm⟩ (ci1.fun_pow 2) continuousOn_const (fun x _ => by field_simp) k]
    generalize lk _ = f; field_simp; ring) (by ring)
omit h in theorem hlog (n : ℕ) : HI (volume.restrict (Set.Ioo (-1) 1)) (fun u => u^n * Real.log u) (-(1 + (-1)^n) / (n+1)^2) := by
  have i := (intervalIntegral.intervalIntegrable_log' (a := -1) (b := 1)).continuousOn_mul (continuousOn_pow n)
  --> i : IntervalIntegrable (fun x => x ^ n * Real.log x) volume (-1) 1
  refine ⟨i.1.mono_set Set.Ioo_subset_Ioc_self, ?_⟩
  --> ⊢ ∫ (x : ℝ) in Set.Ioo (-1) 1, x ^ n * Real.log x = -(1 + (-1) ^ n) / (↑n + 1) ^ 2
  rw [← integral_Ioc_eq_integral_Ioo, ← intervalIntegral.integral_of_le (by norm_num), integral_eq_of_hasDerivAt_off_countable (fun u => u^(n+1) * (Real.log u - 1/(n+1)) / (n+1)) _ (Set.countable_singleton 0) _ _ i]
  --> ⊢ 1 ^ (n + 1) * (Real.log 1 - 1 / (↑n + 1)) / (↑n + 1) - (-1) ^ (n + 1) * (Real.log (-1) - 1 / (↑n + 1)) / (↑n + 1) = -(1 + (-1) ^ n) / (↑n + 1) ^ 2
  · simp; field_simp; /-> ⊢ -1 - -(-1) ^ (n + 1) = -(-1) ^ n + -1 -/ ring
  --> ⊢ ContinuousOn (fun u => u ^ (n + 1) * (Real.log u - 1 / (↑n + 1)) / (↑n + 1)) (Set.uIcc (-1) 1)
  · have := Real.continuous_mul_log
    --> this : Continuous fun x => x * Real.log x
    exact (Continuous.congr (f := fun u => u^n * (u * Real.log u - u/(n+1)) / (n+1)) (((continuous_pow n).mul (this.sub (by fun_prop))).div_const _) fun _ => by ring).continuousOn
  --> ⊢ ∀ x ∈ Set.Ioo (min (-1) 1) (max (-1) 1) \ {0}, HasDerivAt (fun u => u ^ (n + 1) * (Real.log u - 1 / (↑n + 1)) / (↑n + 1)) (x ^ n * Real.log x) x
  · intro x hx; have : x ≠ 0 := hx.2
    --> x : ℝ;  hx : x ∈ Set.Ioo (min (-1) 1) (max (-1) 1) \ {0}
    exact (((hasDerivAt_pow _ x).fun_mul ((Real.hasDerivAt_log this).sub_const _)).div_const _).congr_deriv (by simp [pow_succ]; field_simp; /-> ⊢ (↑n + 1) * Real.log x - 1 + 1 = (↑n + 1) * Real.log x -/ ring)
theorem HK0 {p q : ℕ} (hp : 1 ≤ p) (hq : 1 ≤ q) : HK b (·⁻¹^2) 0 (p+1) (q+1) (mom b (p+q+1) / 2^(p+q) * (∑ i ∈ range (p+1), ∑ j ∈ range (q+1), (p.choose i : ℝ) * q.choose j * (-1)^j * ((1 + (-1)^(i+j)) / 2 / (((i+j : ℕ) : ℝ) + 1)^2)) / 2) := by
  obtain ⟨a, H⟩ := Ker2.ex h (k := 0) (p := p+1) (q := q+1) (by omega) (by omega) (by omega)
  --> a : ℝ;  H : HK b (fun x => x⁻¹ ^ 2) 0 (p + 1) (q + 1) a
  refine ⟨H.i, ?_⟩
  --> ⊢ ∫ (x : ℝ × ℝ), x.1 ^ (p + 1) * ex b x.1 * (x.2 ^ (q + 1) * ex b x.2) * lk (fun x => x⁻¹ ^ 2) 0 x.2 x.1 ∂ R0.prod R0 = … / 2
  let f (z : ℝ × ℝ) := (z.1 * (1 + z.2), z.1 * (1 - z.2))
  have im : Ioi 0 ×ˢ Ioi 0 = f '' Ioi 0 ×ˢ Set.Ioo (-1) 1 := by
    ext ⟨r, s⟩; constructor
    --> r s : ℝ  ⊢ (r, s) ∈ Ioi 0 ×ˢ Ioi 0 → (r, s) ∈ f '' Ioi 0 ×ˢ Set.Ioo (-1) 1
    · rintro ⟨a : 0 < r, c : 0 < s⟩
      --> H : HK b (fun x => x⁻¹ ^ 2) 0 (p + 1) (q + 1) a✝;  a : 0 < r;  c : 0 < s
      refine ⟨((r+s)/2, (r-s)/(r+s)), ⟨?_, ?_, ?_⟩, ?_⟩ <;> simp [f] <;> (try field_simp) <;> grind
    --> r s : ℝ  ⊢ (r, s) ∈ f '' Ioi 0 ×ˢ Set.Ioo (-1) 1 → (r, s) ∈ Ioi 0 ×ˢ Ioi 0
    · rintro ⟨z, ⟨a : 0 < z.1, c : -1 < z.2, d : z.2 < 1⟩, e⟩; rw [← e]; simp [f, a, d]; /-> H : HK b (fun x => x⁻¹ ^ 2) 0 (p + 1) (q + 1) a✝;  z : ℝ × ℝ;  e : f z = (r, s);  a : 0 < z.1;  c : -1 < z.2;  d : z.2 < 1  ⊢ 0 < 1 + z.2 -/ linarith
  have d (z) : HasFDerivAt f _ z := (hasFDerivAt_fst.fun_mul (hasFDerivAt_snd.const_add 1)).prodMk ((hasFDerivAt_fst (𝕜 := ℝ)).fun_mul (hasFDerivAt_snd.const_sub 1))
  --> d : ∀ (z : ℝ × ℝ), HasFDerivAt f ((z.1 • ContinuousLinearMap.snd ℝ ℝ ℝ + (1 + z.2) • ContinuousLinearMap.fst ℝ ℝ ℝ).prod (z.1 • -ContinuousLinearMap.snd ℝ ℝ ℝ + (1 - z.2) • ContinuousLinearMap.fst ℝ ℝ ℝ)) z
  rw [Measure.prod_restrict, im, integral_image_eq_integral_abs_det_fderiv_smul _ (measurableSet_Ioi.prod measurableSet_Ioo) (fun z _ => (d z).hasFDerivWithinAt)
    (by rintro ⟨a, c⟩ ⟨k : 0 < a, _⟩ ⟨x, y⟩ _ e; simp [f] at e ⊢; grind), ← Measure.prod_restrict]
  --> ⊢ ∫ (x : ℝ × ℝ), |((x.1 • ContinuousLinearMap.snd ℝ ℝ ℝ + (1 + x.2) • ContinuousLinearMap.fst ℝ ℝ ℝ).prod (x.1 • -ContinuousLinearMap.snd ℝ ℝ ℝ + (1 - x.2) • ContinuousLinearMap.fst ℝ ℝ ℝ)).det| • ((f x).1 ^ (p + 1) * ex b (f x).1 * ((f x).2 ^ (q + 1) * ex b (f x).2) * lk (fun x => x⁻¹ ^ 2) 0 (f x).2 (f x).1) ∂(volume.restrict (Ioi 0)).prod (volume.restrict (Set.Ioo (-1) 1)) = …
  refine ((((hmom (add_pos h h) (p+q+1)).mul (-1)).prod (HI.bil (range (p+1)) (range (q+1)) (fun i => p.choose i) (fun j => q.choose j * (-1)^j) (f := fun i u => u^i) (g := fun i u => u^i) (w := Real.log)
    fun i _ j _ => (hlog (i+j)).cg (fun _ => by ring) rfl)).ae ?_ ?_).e
  --> ⊢ ∀ᵐ (x : ℝ × ℝ) ∂ R0.prod (volume.restrict (Set.Ioo (-1) 1)), -1 * (x.1 ^ (p + q + 1) * ex (b + b) x.1) * (((∑ i ∈ range (p + 1), ↑(p.choose i) * x.2 ^ i) * ∑ j ∈ range (q + 1), ↑(q.choose j) * (-1) ^ j * x.2 ^ j) * Real.log x.2) = …
  · filter_upwards [Measure.quasiMeasurePreserving_fst.ae (aeR fun _ h => h), Measure.quasiMeasurePreserving_snd.ae ((ae_restrict_mem measurableSet_Ioo).and (Measure.ae_ne _ 0))] with ⟨s, u⟩ (a : 0 < s) ⟨⟨c, d⟩, n⟩
    --> H : HK b (fun x => x⁻¹ ^ 2) 0 (p + 1) (q + 1) a✝;  s u : ℝ;  a : 0 < s;  c : -1 < (s, u).2
    --> d : (s, u).2 < 1;  n : (s, u).2 ≠ 0  ⊢ (long)
    dsimp only at c d n
    --> c : -1 < u;  d : u < 1;  n : u ≠ 0  ⊢ (long)
    have c : 0 < 1+u := by linarith
    have d : 0 < 1-u := by linarith
    rw [Ok.l2 ⟨mul_pos a d, mul_pos a c, by grind⟩, ContinuousLinearMap.det, ← LinearMap.det_toMatrix (Module.Basis.finTwoProd ℝ), Matrix.det_fin_two]
    have e1 : ∑ i ∈ range (p+1), p.choose i * u^i = (1+u)^p := by rw [add_comm 1, add_pow]; /-> ⊢ ∑ i ∈ range (p + 1), ↑(p.choose i) * u ^ i = ∑ m ∈ range (p + 1), u ^ m * 1 ^ (p - m) * ↑(p.choose m) -/ sring
    have e2 : ∑ i ∈ range (q+1), q.choose i * (-1)^i * u^i = (1-u)^q := by rw [sub_eq_neg_add, add_pow]; /-> ⊢ … = ∑ m ∈ range (q + 1), (-u) ^ m * 1 ^ (q - m) * ↑(q.choose m) -/ sring
    have e3 : ex (b+b) s = ex b (s*(1+u)) * ex b (s*(1-u)) := by simp only [ex, ← Real.exp_add]; /-> ⊢ Real.exp (-((b + b) * s)) = Real.exp (-(b * (s * (1 + u))) + -(b * (s * (1 - u)))) -/ ring_nf
    rw [abs_of_neg (by simp [LinearMap.toMatrix_apply]; /-> ⊢ -((1 + u) * s) < s * (1 - u) -/ nlinarith)]
    simp only [f, e1, e2, e3]
    rw [show s*(1-u) - s*(1+u) = (s*(1-u) + s*(1+u)) * -u by ring, Real.log_mul (by positivity) (by simpa)]
    simp [LinearMap.toMatrix_apply, mul_pow, pow_add]; field_simp; /-> ⊢ -(ex b (s * (1 + u)) * ex b (s * (1 - u)) * Real.log u * 2) = -(ex b (s * (1 + u)) * ex b (s * (1 - u)) * Real.log u * (1 - u + (1 + u))) -/ ring
  --> ⊢ -1 * mom (b + b) (p + q + 1) * ∑ i ∈ range (p + 1), ∑ j ∈ range (q + 1), ↑(p.choose i) * (↑(q.choose j) * (-1) ^ j) * (-(1 + (-1) ^ (i + j)) / (↑(i + j) + 1) ^ 2) = …
  · simp only [mul_sum, sum_div, mom, ← two_mul]; sc i hi; sc j hj; simp only [mul_pow]; /-> i : ℕ;  hi : i < p + 1;  j : ℕ;  hj : j < q + 1  ⊢ -1 * (↑(p + q + 1).factorial / (2 ^ (p + q + 1 + 1) * b ^ (p + q + 1 + 1))) * (… * …) = ↑(p + q + 1).factorial / b ^ (p + q + 1 + 1) / 2 ^ (p + q) * (… * …) / 2 -/ ring
/-- `F` is a polynomial with no powers below `l`, times `exp (-b r)`. -/
structure Den (b : ℝ) (l n : ℕ) (c : ℕ → ℝ) (F : ℝ → ℝ) : Prop where
  e : ∀ r, F r = ∑ p ∈ range n, c p * (r^p * ex b r)
  z : ∀ p < l, c p = 0
theorem Den.dec {l n c F} (d : Den b l n c F) : Dec F := by
  have := ex_D h; rw [funext d.e]; /-> this : Dec (ex b)  ⊢ Dec fun x => ∑ p ∈ range n, c p * (x ^ p * ex b x) -/ dec
omit h in theorem HI.z {α} [MeasurableSpace α] {m : Measure α} {f : α → ℝ} {a c : ℝ} (h : c ≠ 0 → HI m f a) : HI m (fun x => c * f x) (c*a) := by
  by_cases z : c = 0
  --> z : c = 0
  · simpa [z] using HI.zero
  --> z : ¬c = 0
  exact (h z).mul c
theorem twob {κ} (K : Ker κ) {a c e d} (pr : Pr a c) (he : e < 169) (hd : d < 49) {n m ρ σ F H} (f : Den b (lo a + lo c) n ρ F) (g : Den b (lo e + lo d) m σ H) (j : ℕ) (Kt : ℕ → ℕ → ℕ → ℝ)
    (hK : ∀ k ≤ lo a + lo c, ∀ p < n, ∀ q < m, k ≤ p → k ≤ q → HK b κ k (p+2+j) (q+2) (Kt k p q)) :
    HI (μ.prod μ) (fun z => (‖z.1‖^j * F ‖z.1‖ * (Y a (dir z.1) * Y c (dir z.1))) * (H ‖z.2‖ * (Y e (dir z.2) * Y d (dir z.2))) * κ ‖z.1 - z.2‖)
      (∑ i ∈ range (min (lo a) (lo c) + 1), A2 a c e d i * ∑ q ∈ range m, (∑ p ∈ range n, ρ p * Kt (kk (lo a) (lo c) i) p q) * σ q) := by
  have I := K.i ((Tmp.pow j).m (f.dec h)) (g.dec h) ((Y_c a).fun_mul (Y_c c)) ((Y_c e).fun_mul (Y_c d))
  --> I : Integrable (fun z => ‖z.1‖ ^ j * F ‖z.1‖ * (Y a (dir z.1) * Y c (dir z.1)) * (H ‖z.2‖ * (Y e (dir z.2) * Y d (dir z.2))) * κ ‖z.1 - z.2‖) (μ.prod μ)
  refine ⟨I, (polar2 I.hi).e.symm.trans ?_⟩
  --> ⊢ ∫ (x : ℝ × ℝ), x.1 ^ 2 * x.2 ^ 2 * ∫ (n : ↑Sp), ∫ (m : ↑Sp), ‖(x.1 • ↑m, x.2 • ↑n).1‖ ^ j * F ‖(x.1 • ↑m, x.2 • ↑n).1‖ * (Y a (dir (x.1 • ↑m, x.2 • ↑n).1) * Y c (dir (x.1 • ↑m, x.2 • ↑n).1)) * (H ‖(x.1 • ↑m, x.2 • ↑n).2‖ * (Y e (dir (x.1 • ↑m, x.2 • ↑n).2) * Y d (dir (x.1 • ↑m, x.2 • ↑n).2))) * κ ‖(x.1 • ↑m, x.2 • ↑n).1 - (x.1 • ↑m, x.2 • ↑n).2‖ ∂ν ∂ν ∂ R0.prod R0 = ∑ i ∈ range (min (lo a) (lo c) + 1), …
  refine ((HI.sum _ fun i hi => HI.z (f := fun z : ℝ × ℝ => z.1^(2+j) * F z.1 * (z.2^2 * H z.2) * lk κ (kk (lo a) (lo c) i) z.2 z.1) fun nz => ?_).ae (aeOO.mono fun z o => ?_) rfl).e
  --> i : ℕ;  hi : i ∈ range (min (lo a) (lo c) + 1);  nz : A2 a c e d i ≠ 0
  --> ⊢ HI (R0.prod R0) (fun z => z.1 ^ (2 + j) * F z.1 * (z.2 ^ 2 * H z.2) * lk κ (kk (lo a) (lo c) i) z.2 z.1) (∑ q ∈ range m, …)
  · have k1 := (ok_e.1 (not_not.1 (mt (A20 pr he hd) nz))).1
    --> k1 : kk (lo a) (lo c) i ≤ lo e + lo d
    have k2 : kk (lo a) (lo c) i ≤ lo a + lo c := Nat.sub_le _ _
    refine (HI.sum _ fun q hq => HI.z fun x => HI.sum _ fun p hp => HI.z fun y => hK _ k2 p (mem_range.1 hp) q (mem_range.1 hq) (k2.trans (not_lt.1 (mt (f.z p) y))) (k1.trans (not_lt.1 (mt (g.z q) x)))).cg (fun z => ?_) (by sring)
    --> z : ℝ × ℝ
    --> ⊢ ∑ i_1 ∈ range m, σ i_1 * ∑ i_2 ∈ range n, ρ i_2 * (z.1 ^ (i_2 + 2 + j) * ex b z.1 * (z.2 ^ (i_1 + 2) * ex b z.2) * lk κ (kk (lo a) (lo c) i) z.2 z.1) = …
    rw [g.e, mul_sum, mul_sum, sum_mul]; simp only [f.e, mul_sum, sum_mul]; /-> ⊢ ∑ x ∈ range m, ∑ i_1 ∈ range n, σ x * (ρ i_1 * (z.1 ^ (i_1 + 2 + j) * ex b z.1 * (z.2 ^ (x + 2) * ex b z.2) * lk κ (kk (lo a) (lo c) i) z.2 z.1)) = ∑ x ∈ range m, ∑ i_1 ∈ range n, z.1 ^ (2 + j) * (ρ i_1 * (z.1 ^ i_1 * ex b z.1)) * (z.2 ^ 2 * (σ x * (z.2 ^ x * ex b z.2))) * lk κ (kk (lo a) (lo c) i) z.2 z.1 -/ sring
  --> z : ℝ × ℝ;  o : Ok z.1 z.2  ⊢ (long)
  have o' : Ok z.2 z.1 := ⟨o.s0, o.r0, o.n.symm⟩
  simp only [nrS o.r0, nrS o.s0, dirS o.r0, dirS o.s0]
  --> ⊢ ∑ i ∈ range (min (lo a) (lo c) + 1), A2 a c e d i * (z.1 ^ (2 + j) * F z.1 * (z.2 ^ 2 * H z.2) * lk κ (kk (lo a) (lo c) i) z.2 z.1) = z.1 ^ 2 * z.2 ^ 2 * ∫ (n : ↑Sp), ∫ (m : ↑Sp), z.1 ^ j * F z.1 * (Y a ↑m * Y c ↑m) * (H z.2 * (Y e ↑n * Y d ↑n)) * κ ‖z.1 • ↑m - z.2 • ↑n‖ ∂ν ∂ν
  rw [((HI.lin (range (min (lo a) (lo c) + 1)) (fun i => z.1^j * F z.1 * H z.2 * lk κ (kk (lo a) (lo c) i) z.2 z.1) (hA2 pr he (hd.trans (by decide)))).cg (fun n => ?_) rfl).e]
  --> ⊢ … = z.1 ^ 2 * z.2 ^ 2 * ∑ i ∈ range (min (lo a) (lo c) + 1), z.1 ^ j * F z.1 * H z.2 * lk κ (kk (lo a) (lo c) i) z.2 z.1 * A2 a c e d i
  · rw [mul_sum]; /-> ⊢ … = ∑ i ∈ range (min (lo a) (lo c) + 1), z.1 ^ 2 * z.2 ^ 2 * (… * A2 a c e d i) -/ sring
  --> f : Den b (lo a + lo c) n✝ ρ F
  --> hK : ∀ k ≤ lo a + lo c, ∀ p < n✝, ∀ q < m, k ≤ p → k ≤ q → HK b κ k (p + 2 + j) (q + 2) (Kt k p q)
  --> n : ↑Sp
  --> ⊢ ∑ i ∈ range (min (lo a) (lo c) + 1), z.1 ^ j * F z.1 * H z.2 * lk κ (kk (lo a) (lo c) i) z.2 z.1 * (Ak a c i ↑n * (Y e ↑n * Y d ↑n)) = …
  exact (((FHp pr n (o'.co K.c)).mul (z.1^j * F z.1 * H z.2 * (Y e n * Y d n))).cg (fun m => by rw [norm_sub_rev, ds_n]; ring) (by rw [mul_sum]; unfold lk; sring)).e.symm
def pot (f : Space → ℝ) (y : Space) := ∫ x, f x * ‖y - x‖⁻¹ ∂μ
theorem pot_e {a c} (pr : Pr a c) {n ρ F} (f : Den b (lo a + lo c) n ρ F) {N} (hN : n + 1 ≤ N) {r} (hr : 0 < r) (m : Sp) :
    pot (fun x => F ‖x‖ * (Y a (dir x) * Y c (dir x))) (r • m.1) = ∑ i ∈ range (min (lo a) (lo c) + 1), Ak a c i m *
      ((∑ p ∈ range n, ρ p * yA b (kk (lo a) (lo c) i) (p+2)) * Ek b (kk (lo a) (lo c) i) r + (∑ j ∈ range N, (∑ p ∈ range n, ρ p * yB b (kk (lo a) (lo c) i) (p+2) j) * r^j) * ex b r) := by
  have I := (Bd.sep (f.dec h) ((Y_c a).fun_mul (Y_c c))).s1 (r • m.1) one_le_two
  --> I : Integrable (fun x => F ‖x‖ * (Y a (dir x) * Y c (dir x)) * ‖r • ↑m - x‖⁻¹ ^ 1) μ
  simp only [pow_one] at I
  --> I : Integrable (fun x => F ‖x‖ * (Y a (dir x) * Y c (dir x)) * ‖r • ↑m - x‖⁻¹) μ
  rw [pot, ← (polar I).e]
  --> ⊢ ∫ (x : ℝ), x ^ 2 * av fun n => F ‖x • n‖ * (Y a (dir (x • n)) * Y c (dir (x • n))) * ‖r • ↑m - x • n‖⁻¹ ∂ R0 = …
  refine ((HI.lin (range (min (lo a) (lo c) + 1)) (fun i => Ak a c i m) fun i => HI.sum (range n) fun p hp => HI.z fun y => hy h (k := kk (lo a) (lo c) i) (p := p+2) (N := N) (by have := mt (f.z p) y; unfold kk; omega) (by grind) hr).ae ((aeO hr).mono fun s o => ?_) ?_).e
  --> s : ℝ;  o : Ok r s
  --> ⊢ ∑ i ∈ range (min (lo a) (lo c) + 1), Ak a c i ↑m * ∑ i_1 ∈ range n, ρ i_1 * (s ^ (i_1 + 2) * ex b s * lk (fun x => x⁻¹) (kk (lo a) (lo c) i) r s) = s ^ 2 * av fun n => F ‖s • n‖ * (Y a (dir (s • n)) * Y c (dir (s • n))) * ‖r • ↑m - s • n‖⁻¹
  · rw [av, (((FHp pr m (o.co ci1)).mul (F s)).cg (fun n => by rw [nrS o.s0, dirS o.s0, ds_n]; ring) rfl).e, mul_sum, mul_sum]; simp only [f.e, mul_sum, sum_mul, lk]; /-> ⊢ ∑ i ∈ range (min (lo a) (lo c) + 1), ∑ i_1 ∈ range n, Ak a c i ↑m * (ρ i_1 * (s ^ (i_1 + 2) * ex b s * lam (kk (lo a) (lo c) i) fun t => (ds r s t)⁻¹)) = ∑ x ∈ range (min (lo a) (lo c) + 1), ∑ i ∈ range n, s ^ 2 * (ρ i * (s ^ i * ex b s) * ((lam (kk (lo a) (lo c) x) fun t => (ds r s t)⁻¹) * Ak a c x ↑m)) -/ sring
  --> ⊢ ∑ i ∈ range (min (lo a) (lo c) + 1), Ak a c i ↑m * ∑ i_1 ∈ range n, ρ i_1 * (yA b (kk (lo a) (lo c) i) (i_1 + 2) * Ek b (kk (lo a) (lo c) i) r + (∑ j ∈ range N, yB b (kk (lo a) (lo c) i) (i_1 + 2) j * r ^ j) * ex b r) = …
  · sc i hi; congr 1; simp only [mul_add, sum_add_distrib, mul_sum, sum_mul, mul_assoc]; /-> i : ℕ;  hi : i < min (lo a) (lo c) + 1  ⊢ ∑ x ∈ range n, ρ x * (yA b (kk (lo a) (lo c) i) (x + 2) * Ek b (kk (lo a) (lo c) i) r) + ∑ x ∈ range n, ∑ i_1 ∈ range N, ρ x * (yB b (kk (lo a) (lo c) i) (x + 2) i_1 * (r ^ i_1 * ex b r)) = ∑ x ∈ range n, ρ x * (yA b (kk (lo a) (lo c) i) (x + 2) * Ek b (kk (lo a) (lo c) i) r) + ∑ x ∈ range N, ∑ x_1 ∈ range n, ρ x_1 * (yB b (kk (lo a) (lo c) i) (x_1 + 2) x * (r ^ x * ex b r)) -/ rw [sum_comm]
end
theorem conv (n m N : ℕ) (h : n + m ≤ N) (c d : ℕ → ℝ) (r : ℝ) : (∑ i ∈ range n, c i * r^i) * (∑ i ∈ range m, d i * r^i) = ∑ t ∈ range N, (∑ i ∈ range n, if i ≤ t ∧ t - i < m then c i * d (t-i) else 0) * r^t := by
  simp only [sum_mul]; rw [sum_comm]; sc i hi; rw [mul_sum]
  --> i : ℕ;  hi : i < n
  --> ⊢ ∑ i_1 ∈ range m, c i * r ^ i * (d i_1 * r ^ i_1) = ∑ x ∈ range N, (if i ≤ x ∧ x - i < m then c i * d (x - i) else 0) * r ^ x
  refine Finset.sum_of_injOn (i + ·) (by intro a _ b _; simp) (by intro a; simp; omega) (fun t _ k => ?_) (by simp +contextual; intros; /-> a✝ : i✝ < m  ⊢ c i * r ^ i * (d i✝ * r ^ i✝) = c i * d i✝ * r ^ (i + i✝) -/ ring)
  --> t : ℕ;  x✝ : t ∈ range N;  k : t ∉ (fun x => i + x) '' ↑(range m)
  --> ⊢ (if i ≤ t ∧ t - i < m then c i * d (t - i) else 0) * r ^ t = 0
  rw [if_neg fun z => k ⟨t-i, by simp [z], by simp [z]⟩, zero_mul]
theorem den_rf (b) {l k n m N} (h : n + m ≤ N) {c d : ℕ → ℝ} (zc : ∀ i < l, c i = 0) (zd : ∀ i < k, d i = 0) :
    Den b (l+k) N (fun t => ∑ i ∈ range n, if i ≤ t ∧ t - i < m then c i * d (t-i) else 0) fun r => rf b n c r * rf b m d r := by
  refine ⟨fun r => ?_, fun p hp => sum_eq_zero fun i _ => ?_⟩
  --> r : ℝ
  --> ⊢ rf b n c r * rf b m d r = ∑ p ∈ range N, (∑ i ∈ range n, if i ≤ p ∧ p - i < m then c i * d (p - i) else 0) * (r ^ p * ex b r)
  · simp only [rf, mn, ← mul_assoc, ← sum_mul, ← conv n m N h, ex_h b]; /-> ⊢ ((∑ i ∈ range n, c i * r ^ i) * ex (b / 2) r * ∑ i ∈ range m, d i * r ^ i) * ex (b / 2) r = ((∑ i ∈ range n, c i * r ^ i) * ∑ i ∈ range m, d i * r ^ i) * ex (b / 2) r * ex (b / 2) r -/ ring
  --> p : ℕ;  hp : p < l + k;  i : ℕ;  x✝ : i ∈ range n
  --> ⊢ (if i ≤ p ∧ p - i < m then c i * d (p - i) else 0) = 0
  · obtain z|z := lt_or_ge i l
    --> z : i < l
    · simp [zc i z]
    --> z : l ≤ i
    split_ifs; simp [zd (p-i) (by omega)]; /-> h✝ : ¬(i ≤ p ∧ p - i < m)  ⊢ 0 = 0 -/ rfl
end
section
variable [FF]
open Function (update)
abbrev ins {α : Type} {n} (i : Fin (n+1)) (a : α) (J : Fin n → α) : Fin (n+1) → α := Fin.insertNth (α := fun _ => α) i a J
irreducible_def cube (n M : ℕ) : Finset (Fin n → ℕ) := Fintype.piFinset fun _ => range M
theorem mc {n M I} : I ∈ cube n M ↔ ∀ i, I i < M := by simp [cube_def]
theorem mci {n M} (i : Fin (n+1)) {a J} : ins i a J ∈ cube (n+1) M ↔ a < M ∧ J ∈ cube n M := by simp [mc, i.forall_iff_succAbove]
theorem mcu {n M I} (h : I ∈ cube n M) (i) {c} (k : c < M) : update I i c ∈ cube n M := by rw [mc] at *; /-> h : ∀ (i : Fin n), I i < M  ⊢ ∀ (i_1 : Fin n), update I i c i_1 < M -/ grind
theorem sum_ins {n} (M) (i : Fin (n+1)) (F : (Fin (n+1) → ℕ) → ℝ) : ∑ I ∈ cube (n+1) M, F I = ∑ J ∈ cube n M, ∑ a ∈ range M, F (ins i a J) := by
  rw [← Finset.sum_product_right']; /-> ⊢ ∑ I ∈ cube (n + 1) M, F I = ∑ x ∈ range M ×ˢ cube n M, F (ins i x.1 x.2) -/ exact (Finset.sum_equiv (Fin.insertNthEquiv (fun _ => ℕ) i) (fun z => by rw [Finset.mem_product, mem_range]; exact (mci i).symm) fun _ _ => rfl).symm
theorem ex_ins {α : Type} {n} (i : Fin (n+1)) (I : Fin (n+1) → α) : ∃ a J, I = ins i a J := ⟨I i, _, (Fin.insertNth_self_removeNth i I).symm⟩
theorem up_ins {α : Type} {n} (i : Fin (n+1)) (a c : α) (J) : update (ins i a J) i c = ins i c J := Fin.update_insertNth _ _ _ _
theorem up_ins' {n} (i : Fin (n+1)) (j) (a c : ℕ) (J) : update (ins i a J) (i.succAbove j) c = ins i a (update J j c) := by
  rw [funext_iff, i.forall_iff_succAbove]; /-> ⊢ update (ins i a J) (i.succAbove j) c i = ins i a (update J j c) i ∧ ∀ (i_1 : Fin n), update (ins i a J) (i.succAbove j) c (i.succAbove i_1) = ins i a (update J j c) (i.succAbove i_1) -/ simp [Function.update_apply]
def inE {n} (i : Fin (n+1)) : (Fin n → ℕ) × ℕ ≃ (Fin (n+1) → ℕ) := (Equiv.prodComm _ _).trans (Fin.insertNthEquiv (fun _ => ℕ) i)
theorem fib {n} (i : Fin (n+1)) {t : (Fin (n+1) → ℕ) → ℝ} {T} (h : HasSum t T) : HasSum (fun J => ∑' a, t (ins i a J)) T :=
  ((inE i).hasSum_iff.2 h).prod_fiberwise fun J => (((inE i).hasSum_iff.2 h).summable.prod_factor J).hasSum
theorem fib' {n} (i : Fin (n+1)) {t : (Fin (n+1) → ℕ) → ℝ} {g T} (h : ∀ J, HasSum (fun a => t (ins i a J)) (g J)) (k : HasSum g T) (s : Summable fun J => ∑' a, |t (ins i a J)|) : HasSum t T := by
  have : Summable t := (inE i).summable_iff.1 (Summable.of_abs ((summable_prod_of_nonneg fun _ => abs_nonneg _).2 ⟨fun J => (h J).summable.abs, s⟩))
  have e := fib i this.hasSum; simp only [(h _).tsum_eq] at e
  --> e : HasSum (fun J => g J) (∑' (b : Fin (n + 1) → ℕ), t b)
  exact e.unique k ▸ this.hasSum
theorem _root_.HasSum.cg {ι} {f g : ι → ℝ} {a b} (h : HasSum f a) (e : ∀ i, f i = g i) (k : a = b) : HasSum g b := funext e ▸ k ▸ h
theorem _root_.MeasureTheory.MemLp.cg {α} [MeasurableSpace α] {m : Measure α} {f g : α → ℝ} (h : MemLp f 2 m) (e : ∀ x, f x = g x) : MemLp g 2 m := funext e ▸ h
theorem hs_if {ι} [DecidableEq ι] (s : Finset ι) (f : ι → ℝ) : HasSum (fun i => if i ∈ s then f i else 0) (∑ i ∈ s, f i) :=
  (hasSum_sum_of_ne_finset_zero (s := s) fun _ h => if_neg h).cg (fun _ => rfl) (sum_congr rfl fun _ h => if_pos h)
theorem hs_lt (M : ℕ) (f : ℕ → ℝ) : HasSum (fun i => if i < M then f i else 0) (∑ i ∈ range M, f i) := by simpa using hs_if (range M) f
theorem sm_bd {ι} {f w : ι → ℝ} (h : Summable f) (b : ∃ C, ∀ i, |w i| ≤ C) : Summable fun i => w i * f i := by
  obtain ⟨C, b⟩ := b; /-> C : ℝ;  b : ∀ (i : ι), |w i| ≤ C -/ exact (h.norm.mul_left C).of_norm_bounded fun i => norm_mul_le_of_le (b i) le_rfl
section
variable {α β γ ι : Type} [MeasurableSpace α] [MeasurableSpace β] [MeasurableSpace γ] {a : Measure α} {b : Measure β} {c : Measure γ} [SFinite a] [SFinite b] [Countable ι]
structure Frame (b : Measure β) (e : ι → β → ℝ) : Prop where
  m : ∀ i, MemLp (e i) 2 b
  s : ∀ {f g}, MemLp f 2 b → MemLp g 2 b → HasSum (fun i => (∫ x, e i x * f x ∂b) * ∫ x, e i x * g x ∂b) (∫ x, f x * g x ∂b)
theorem l2p {f g} (h : MemLp f 2 a) (k : MemLp g 2 b) : MemLp (fun z => (f z.1 * g z.2 : ℝ)) 2 (a.prod b) :=
  (memLp_two_iff_integrable_sq (h.1.comp_fst.mul k.1.comp_snd)).2 ((h.integrable_sq.mul_prod k.integrable_sq).cg fun _ => by simp [mul_pow])
theorem l2s {F : α × β → ℝ} (h : MemLp F 2 (a.prod b)) : ∀ᵐ x ∂a, MemLp (fun y => F (x,y)) 2 b := by
  filter_upwards [h.1.prodMk_left, h.integrable_sq.prod_right_ae] with x p q using (memLp_two_iff_integrable_sq p).2 q
variable {e : ι → β → ℝ} (fr : Frame b e)
include fr
theorem Frame.pm {F} (h : MemLp F 2 (a.prod b)) (i) : MemLp (fun x => ∫ y, e i y * F (x,y) ∂b) 2 a := by
  have m := ((fr.m i).1.comp_snd.mul h.1).integral_prod_right'
  --> m : AEStronglyMeasurable (fun x => ∫ (y : β), ((fun z => e i z.2) * F) (x, y) ∂b) a
  refine (memLp_two_iff_integrable_sq m).2 ((h2 h h).i.integral_prod_left.mono' (m.pow 2) ((l2s h).mono fun x k => ?_))
  --> x : α;  k : MemLp (fun y => F (x, y)) 2 b
  --> ⊢ ‖(∫ (y : β), ((fun z => e i z.2) * F) (x, y) ∂b) ^ 2‖ ≤ ∫ (y : β), F (x, y) * F (x, y) ∂b
  rw [Real.norm_of_nonneg (sq_nonneg _), sq]; /-> ⊢ … * ∫ (y : β), ((fun z => e i z.2) * F) (x, y) ∂b ≤ ∫ (y : β), F (x, y) * F (x, y) ∂b -/ exact le_hasSum (fr.s k k) i fun _ _ => mul_self_nonneg _
theorem Frame.ps {F H} (h : MemLp F 2 (a.prod b)) (k : MemLp H 2 (a.prod b)) :
    HasSum (fun i => ∫ x, (∫ y, e i y * F (x,y) ∂b) * (∫ y, e i y * H (x,y) ∂b) ∂a) (∫ z, F z * H z ∂a.prod b) := by
  have A := (l2s h).and (l2s k); have B := A.mono fun x p => (fr.s p.1 p.1).add (fr.s p.2 p.2)
  --> A : ∀ᵐ (x : α) ∂a, MemLp (fun y => F (x, y)) 2 b ∧ MemLp (fun y => H (x, y)) 2 b
  --> B : ∀ᵐ (x : α) ∂a, HasSum (fun b_1 => (∫ (x_1 : β), e b_1 x_1 * F (x, x_1) ∂b) * ∫ (x_1 : β), e b_1 x_1 * F (x, x_1) ∂b + (∫ (x_1 : β), e b_1 x_1 * H (x, x_1) ∂b) * ∫ (x_1 : β), e b_1 x_1 * H (x, x_1) ∂b) (∫ (x_1 : β), F (x, x_1) * F (x, x_1) ∂b + ∫ (x_1 : β), H (x, x_1) * H (x, x_1) ∂b)
  rw [integral_prod _ (h2 h k).i]
  --> ⊢ HasSum … (∫ (x : α), ∫ (y : β), F (x, y) * H (x, y) ∂b ∂a)
  exact hasSum_integral_of_dominated_convergence (fun i x => _) (fun i => (h2 (fr.pm h i) (fr.pm k i)).i.1)
    (fun i => .of_forall fun x => (fun p q : ℝ => (abs_le.2 ⟨by nlinarith [sq_nonneg (p+q)], by nlinarith [sq_nonneg (p-q)]⟩ : |p*q| ≤ p*p+q*q)) _ _) (B.mono fun _ p => p.summable)
    (((h2 h h).i.integral_prod_left.add (h2 k k).i.integral_prod_left).congr (B.mono fun _ p => p.tsum_eq.symm)) (A.mono fun x p => fr.s p.1 p.2)
theorem Frame.pf {F t} (h : MemLp F 2 (a.prod b)) (k : MemLp t 2 a) (i) : ∫ x, t x * ∫ y, e i y * F (x,y) ∂b ∂a = ∫ z, t z.1 * e i z.2 * F z ∂a.prod b := by
  rw [integral_prod _ (h2 (l2p k (fr.m i)) h).i]; /-> ⊢ … = ∫ (x : α), ∫ (y : β), t (x, y).1 * e i (x, y).2 * F (x, y) ∂b ∂a -/ simp only [mul_assoc, integral_const_mul]
end
abbrev μn (n : ℕ) : Measure (Fin n → Space) := Measure.pi fun _ => μ
theorem mp1 {n} (i : Fin (n+1)) : MeasurePreserving (fun z => ins i z.1 z.2) (μ.prod (μn n)) (μn (n+1)) := (measurePreserving_piFinSuccAbove (fun _ => μ) i).symm
theorem mp2 (i : Fin 5) (j : Fin 4) : MeasurePreserving (fun z => ins i z.1.1 (ins j z.1.2 z.2)) ((μ.prod μ).prod (μn 3)) (μn 5) :=
  (mp1 i).comp (((MeasurePreserving.id μ).prod (mp1 j)).comp (measurePreserving_prodAssoc _ _ _))
theorem hpi {n} {f : Fin n → Space → ℝ} {a : Fin n → ℝ} (h : ∀ i, HI μ (f i) (a i)) : HI (μn n) (fun x => ∏ i, f i (x i)) (∏ i, a i) :=
  ⟨Integrable.fintype_prod fun i => (h i).i, by rw [integral_fintype_prod_eq_prod]; /-> ⊢ ∏ i, ∫ (x : Space), f i x ∂μ = ∏ i, a i -/ simp only [(h _).e]⟩
theorem hp1 {n} (i : Fin (n+1)) {f g a b} (h : HI μ f a) (k : HI (μn n) g b) : HI (μn (n+1)) (fun x => f (x i) * g (fun m => x (i.succAbove m))) (a*b) :=
  (h.prod k).comp (measurePreserving_piFinSuccAbove (fun _ => μ) i)
def vv (i j : Fin 5) (x : Fin 5 → Space) := ‖x i - x j‖⁻¹
theorem hp2 (i : Fin 5) (j : Fin 4) (p : ℕ) {f : Fin 5 → Space → ℝ} {a : Fin 5 → ℝ} {b} (k : HI (μ.prod μ) (fun z => f i z.1 * f (i.succAbove j) z.2 * ‖z.1 - z.2‖⁻¹^p) b) (h : ∀ i, HI μ (f i) (a i)) :
    HI (μn 5) (fun x => (∏ m, f m (x m)) * vv i (i.succAbove j) x^p) (b * ∏ m : Fin 3, a (i.succAbove (j.succAbove m))) :=
  ((((k.prod (hpi fun m => h (i.succAbove (j.succAbove m)))).comp ((measurePreserving_prodAssoc _ _ _).symm _)).comp ((MeasurePreserving.id μ).prod (measurePreserving_piFinSuccAbove (fun _ => μ) j))).comp (measurePreserving_piFinSuccAbove (fun _ => μ) i)).cg
    (fun x => by rw [Fin.prod_univ_succAbove _ i, Fin.prod_univ_succAbove _ j]; simp [MeasurableEquiv.prodAssoc, vv, Fin.removeNth]; ring) rfl
theorem l2pi {n} {f : Fin n → Space → ℝ} (h : ∀ i, L2 (f i)) : MemLp (fun x => ∏ i, f i (x i)) 2 (μn n) :=
  (memLp_two_iff_integrable_sq (Finset.aestronglyMeasurable_fun_prod _ fun i _ => (h i).1.comp_quasiMeasurePreserving (Measure.quasiMeasurePreserving_eval (fun _ => μ) i))).2 ((Integrable.fintype_prod fun i => (h i).integrable_sq).cg fun _ => Finset.prod_pow _ _ _)
theorem l2v {f : Fin 5 → Space → ℝ} (h : ∀ i, Bd (f i)) (i j) : MemLp (fun x => (∏ m, f m (x m)) * vv i j x) 2 (μn 5) := by
  obtain rfl|⟨j, rfl⟩ := i.eq_self_or_eq_succAbove j
  --> ⊢ MemLp (fun x => (∏ m, f m (x m)) * vv j j x) 2 (μn 5)
  · simp [vv]
  --> j : Fin 4  ⊢ MemLp (fun x => (∏ m, f m (x m)) * vv i (i.succAbove j) x) 2 (μn 5)
  have k (i) := (h i).mul (h i); have := fun i => (h i).m
  --> k : ∀ (i : Fin 5), Bd fun x => f i x * f i x;  this : ∀ (i : Fin 5), Measurable (f i)
  exact (memLp_two_iff_integrable_sq (Measurable.aestronglyMeasurable (by unfold vv; fun_prop))).2 ((hp2 i j 2 (f := fun m x => f m x * f m x) ((k _).s2 (k _) le_rfl).hi fun m => (k m).i.hi).i.cg fun _ => by rw [Finset.prod_mul_distrib]; /-> x✝ : Fin 5 → Space  ⊢ ((∏ x, f x (x✝ x)) * ∏ x, f x (x✝ x)) * vv i (i.succAbove j) x✝ ^ 2 = ((∏ m, f m (x✝ m)) * vv i (i.succAbove j) x✝) ^ 2 -/ ring)
abbrev X5 := Fin 5 → Space
theorem csb {E} [NormedAddCommGroup E] {F : X5 → E} (c : Continuous F) (s : HasCompactSupport F) : ∃ C b, Bd b ∧ ∀ x, ‖F x‖ ≤ C * ∏ i, b (x i) := by
  obtain ⟨C, h⟩ := s.exists_bound_of_continuous c; obtain ⟨R, p, k⟩ := s.exists_pos_le_norm
  --> C : ℝ;  h : ∀ (x : X5), ‖F x‖ ≤ C;  R : ℝ;  p : 0 < R;  k : ∀ (x : X5), R ≤ ‖x‖ → F x = 0
  refine ⟨C, (Metric.ball 0 R).indicator fun _ => 1, ⟨measurable_const.indicator measurableSet_ball, ⟨_, norm_indicator_le_norm_self _⟩, (integrable_indicator_iff measurableSet_ball).2 (integrableOn_const measure_ball_lt_top.ne)⟩, fun x => ?_⟩
  --> x : X5  ⊢ ‖F x‖ ≤ C * ∏ i, (Metric.ball 0 R).indicator (fun x => 1) (x i)
  by_cases z : ∀ i, ‖x i‖ < R
  --> z : ∀ (i : Fin 5), ‖x i‖ < R
  · simpa [z] using h x
  --> z : ¬∀ (i : Fin 5), ‖x i‖ < R
  push Not at z; obtain ⟨i, z⟩ := z
  --> i : Fin 5;  z : R ≤ ‖x i‖
  rw [k x (z.trans (norm_le_pi_norm x i)), Finset.prod_eq_zero (Finset.mem_univ i) (by simp [z])]; /-> ⊢ ‖0‖ ≤ C * 0 -/ simp
structure C5 (F : X5 → ℝ) : Prop where
  d : ContDiff ℝ 1 F
  s : HasCompactSupport F
abbrev L5 (F : X5 → ℝ) := MemLp F 2 (μn 5)
theorem C5.l {F} (h : C5 F) : L5 F := h.d.continuous.memLp_of_hasCompactSupport h.s
theorem C5.ld {F} (h : C5 F) {v : X5 → X5} (c : Continuous v) : L5 fun x => fderiv ℝ F x (v x) :=
  ((h.d.continuous_fderiv one_ne_zero).clm_apply c).memLp_of_hasCompactSupport ((h.s.fderiv ℝ).mono fun x n z => n (by simp [z]))
theorem C5.lw {F w} (h : C5 F) (m : Measurable w) (k : ∀ b, Bd b → L5 fun x => (∏ i, b (x i)) * w x) : L5 fun x => F x * w x := by
  obtain ⟨C, b, B, l⟩ := csb h.d.continuous h.s
  --> C : ℝ;  b : Space → ℝ;  B : Bd b;  l : ∀ (x : X5), ‖F x‖ ≤ C * ∏ i, b (x i)
  refine ((k b B).const_mul C).mono (h.l.1.mul m.aestronglyMeasurable) (.of_forall fun x => ?_)
  --> x : X5  ⊢ ‖F x * w x‖ ≤ ‖C * ((∏ i, b (x i)) * w x)‖
  rw [← mul_assoc, norm_mul, norm_mul (_ * _)]; gcongr; /-> ⊢ ‖F x‖ ≤ ‖C * ∏ i, b (x i)‖ -/ exact (l x).trans (le_abs_self _)
theorem C5.lv {F} (h : C5 F) (i j) : L5 fun x => F x * vv i j x := h.lw (by unfold vv; fun_prop) fun b B => l2v (fun _ => B) i j
theorem C5.ln {F} (h : C5 F) (i) : L5 fun x => F x * ‖x i‖⁻¹ := h.lw (by fun_prop) fun b B => by
  --> ⊢ L5 fun x => (∏ i, b (x i)) * ‖x i‖⁻¹
  have := B.m; have k := B.mul B
  --> this : Measurable b;  k : Bd fun x => b x * b x
  exact (memLp_two_iff_integrable_sq (Measurable.aestronglyMeasurable (by fun_prop))).2 ((hp1 i (k.s1 0 le_rfl).hi (hpi fun _ => k.i.hi)).i.cg fun x => by rw [Finset.prod_mul_distrib, Fin.prod_univ_succAbove _ i, zero_sub, norm_neg]; /-> x : Fin (4 + 1) → Space  ⊢ b (x i) * b (x i) * ‖x i‖⁻¹ ^ 2 * ((∏ x_1, b ((fun m => x (i.succAbove m)) x_1)) * ∏ x_1, b ((fun m => x (i.succAbove m)) x_1)) = ((b (x i) * ∏ i_1, b (x (i.succAbove i_1))) * ‖x i‖⁻¹) ^ 2 -/ ring)
def pe (e : ℕ → Space → ℝ) {n} (I : Fin n → ℕ) (x : Fin n → Space) := ∏ i, e (I i) (x i)
def co (e : ℕ → Space → ℝ) {n} (F : (Fin n → Space) → ℝ) (I : Fin n → ℕ) := ∫ x, pe e I x * F x ∂μn n
def sl (e : ℕ → Space → ℝ) {n} (i : Fin (n+1)) (F : (Fin (n+1) → Space) → ℝ) (J : Fin n → ℕ) (x : Space) := ∫ y, pe e J y * F (ins i x y) ∂μn n
theorem pe_ins (e) {n} (i : Fin (n+1)) (a J x y) : pe e (ins i a J) (ins i x y) = e a x * pe e J y := by simp [pe, Fin.prod_univ_succAbove _ i]
def hd5 (i : Fin 5) (F H : X5 → ℝ) (x : X5) := 1/2 * ∑ k, fderiv ℝ F x (Pi.single i (ee k)) * fderiv ℝ H x (Pi.single i (ee k)) - 25 * (F x * (H x * ‖x i‖⁻¹))
theorem C5.hd {F} (h : C5 F) (i : Fin 5) : HI (μn 5) (hd5 i F F) (1/2 * ∑ k, ∫ x, fderiv ℝ F x (Pi.single i (ee k)) * fderiv ℝ F x (Pi.single i (ee k)) ∂μn 5 - 25 * ∫ x, F x * (F x * ‖x i‖⁻¹) ∂μn 5) :=
  ((HI.sum _ fun k _ => h2 (h.ld continuous_const) (h.ld continuous_const)).mul _).sub ((h2 h.l (h.ln i)).mul _)
def En (F : X5 → ℝ) := ∑ i, (∫ x, hd5 i F F x ∂μn 5 + 1/2 * ∑ j : Fin 4, ∫ x, F x * (F x * vv i (i.succAbove j) x) ∂μn 5)
section
variable {e : ℕ → Space → ℝ} (fr : Frame μ e)
include fr
theorem pe2 {n} (I : Fin n → ℕ) : MemLp (pe e I) 2 (μn n) := l2pi fun _ => fr.m _
theorem sl_co {n} (fn : Frame (μn n) (pe e)) (i) {F} (h : MemLp F 2 (μn (n+1))) (a J) : ip (e a) (sl e i F J) = co e F (ins i a J) := by
  refine (fn.pf (h.comp_measurePreserving (mp1 i)) (fr.m a) J).trans ?_
  --> ⊢ ∫ (z : Space × (Fin n → Space)), e a z.1 * pe e J z.2 * (F ∘ fun z => ins i z.1 z.2) z ∂μ.prod (μn n) = co e F (ins i a J)
  rw [co, ← mp_int (mp1 i) (h2 (pe2 fr _) h).i.1]; simp only [pe_ins]; /-> ⊢ … = ∫ (x : Space × (Fin n → Space)), e a x.1 * pe e J x.2 * F (ins i x.1 x.2) ∂μ.prod (μn n) -/ rfl
theorem sl_s {n} (fn : Frame (μn n) (pe e)) (i) {F H} (h : MemLp F 2 (μn (n+1))) (k : MemLp H 2 (μn (n+1))) : HasSum (fun J => ip (sl e i F J) (sl e i H J)) (∫ x, F x * H x ∂μn (n+1)) := by
  rw [← mp_int (mp1 i) (h2 h k).i.1]; /-> ⊢ HasSum … (∫ (x : Space × (Fin n → Space)), F (ins i x.1 x.2) * H (ins i x.1 x.2) ∂μ.prod (μn n)) -/ exact fn.ps (h.comp_measurePreserving (mp1 i)) (k.comp_measurePreserving (mp1 i))
theorem frn (n) : Frame (μn n) (pe e) := by
  induction n with
  --> ⊢ Frame (μn 0) (pe e)
  | zero => refine ⟨pe2 fr, fun {f g} _ _ => ?_⟩; rw [μn, Measure.pi_of_empty]; /-> f g : (Fin 0 → Space) → ℝ;  x✝¹ : MemLp f 2 (μn 0);  x✝ : MemLp g 2 (μn 0)  ⊢ HasSum (fun i => (∫ (x : Fin 0 → Space), pe e i x * f x ∂Measure.dirac fun a => isEmptyElim a) * ∫ (x : Fin 0 → Space), pe e i x * g x ∂Measure.dirac fun a => isEmptyElim a) (∫ (x : Fin 0 → Space), f x * g x ∂Measure.dirac fun a => isEmptyElim a) -/ exact (hasSum_fintype _).cg (fun _ => rfl) (by simp [pe])
  | succ n ih =>
    --> ih : Frame (μn n) (pe e)  ⊢ Frame (μn (n + 1)) (pe e)
    have A {F H} (h : MemLp F 2 (μn (n+1))) (k : MemLp H 2 (μn (n+1))) (J) : HasSum (fun a => co e F (ins 0 a J) * co e H (ins 0 a J)) (ip (sl e 0 F J) (sl e 0 H J)) := by
      simp only [← sl_co fr ih 0 h, ← sl_co fr ih 0 k]; /-> ⊢ HasSum (fun a => ip (e a) (sl e 0 F J) * ip (e a) (sl e 0 H J)) (ip (sl e 0 F J) (sl e 0 H J)) -/ exact fr.s (ih.pm (h.comp_measurePreserving (mp1 0)) J) (ih.pm (k.comp_measurePreserving (mp1 0)) J)
    refine ⟨pe2 fr, fun {F H} h k => fib' (t := fun I => co e F I * co e H I) 0 (A h k) (sl_s fr ih 0 h k) (((sl_s fr ih 0 h h).add (sl_s fr ih 0 k k)).summable.of_nonneg_of_le (fun _ => tsum_nonneg fun _ => abs_nonneg _) fun J => ?_)⟩
    --> F H : (Fin (n + 1) → Space) → ℝ;  h : MemLp F 2 (μn (n + 1));  k : MemLp H 2 (μn (n + 1))
    --> J : Fin n → ℕ
    --> ⊢ ∑' (a : ℕ), |co e F (ins 0 a J) * co e H (ins 0 a J)| ≤ ip (sl e 0 F J) (sl e 0 F J) + ip (sl e 0 H J) (sl e 0 H J)
    refine hasSum_le (fun a => ?_) (A h k J).summable.abs.hasSum ((A h h J).add (A k k J))
    --> a : ℕ  ⊢ … ≤ co e F (ins 0 a J) * co e F (ins 0 a J) + co e H (ins 0 a J) * co e H (ins 0 a J)
    generalize co e F _ = p; generalize co e H _ = q
    --> p q : ℝ  ⊢ |p * q| ≤ p * p + q * q
    exact abs_le.2 ⟨by nlinarith [sq_nonneg (p+q)], by nlinarith [sq_nonneg (p-q)]⟩
theorem sl_1 {F} (h : C5 F) (i J) : C1 (sl e i F J) ∧ ∀ x v, fderiv ℝ (sl e i F J) x v = sl e i (fun x => fderiv ℝ F x (Pi.single i v)) J x := by
  have c1 := h.d.continuous_fderiv one_ne_zero; have c0 := h.d.continuous
  --> c1 : Continuous (fderiv ℝ F);  c0 : Continuous F
  obtain ⟨L, hL⟩ : ∃ L : Space →L[ℝ] X5, ∀ v, L v = Pi.single i v := ⟨ContinuousLinearMap.single ℝ (fun _ => Space) i, fun _ => rfl⟩
  have B {E : Type} [NormedAddCommGroup E] [NormedSpace ℝ E] {G : X5 → E} (c : Continuous G) (s : HasCompactSupport G) : (∀ x, Integrable (fun y => pe e J y • G (ins i x y)) (μn 4)) ∧ ∃ b, Integrable b (μn 4) ∧ ∀ x y, ‖pe e J y • G (ins i x y)‖ ≤ b y := by
    obtain ⟨C, b, B, l⟩ := csb c s; obtain ⟨D, d⟩ := B.b
    --> C : ℝ;  b : Space → ℝ;  B : Bd b;  l : ∀ (x : X5), ‖G x‖ ≤ C * ∏ i, b (x i);  D : ℝ
    --> d : ∀ (x : Space), ‖b x‖ ≤ D
    have I := (h2 (pe2 fr J).norm (((l2pi fun _ => B.l2).norm.const_mul D).const_mul ‖C‖)).i
    --> I : Integrable (fun x => ‖pe e J x‖ * (‖C‖ * (D * ‖∏ i, b (x i)‖))) (μn 4)
    have k (x y) : ‖pe e J y • G (ins i x y)‖ ≤ ‖pe e J y‖ * (‖C‖ * (D * ‖∏ m, b (y m)‖)) := by
      rw [norm_smul]; gcongr; refine (l _).trans ((Real.le_norm_self _).trans ?_)
      --> ⊢ ‖C * ∏ i_1, b (ins i x y i_1)‖ ≤ ‖C‖ * (D * ‖∏ m, b (y m)‖)
      simp only [Fin.prod_univ_succAbove _ i, norm_mul, Fin.insertNth_apply_same, Fin.insertNth_apply_succAbove]; /-> ⊢ ‖C‖ * (‖b x‖ * ‖∏ x, b (y x)‖) ≤ ‖C‖ * (D * ‖∏ x, b (y x)‖) -/ grw [d]
    exact ⟨fun x => I.mono' ((pe2 fr J).1.smul (c.comp (continuous_const.finInsertNth i continuous_id)).aestronglyMeasurable) (.of_forall (k x)), _, I, k⟩
  have c2 : Continuous fun x => (fderiv ℝ F x).comp L := by fun_prop
  obtain ⟨I, b, ib, l⟩ := B c2 ((h.s.fderiv ℝ).mono fun x n z => n (by simp [z]))
  --> I : ∀ (x : Space), Integrable (fun y => pe e J y • fderiv ℝ F (ins i x y) ∘SL L) (μn 4)
  --> b : (Fin 4 → Space) → ℝ;  ib : Integrable b (μn 4)
  --> l : ∀ (x : Space) (y : Fin 4 → Space), ‖pe e J y • fderiv ℝ F (ins i x y) ∘SL L‖ ≤ b y
  have d (x) : HasFDerivAt (sl e i F J) (∫ y, pe e J y • (fderiv ℝ F (ins i x y)).comp L ∂μn 4) x :=
    hasFDerivAt_integral_of_dominated_of_fderiv_le (F' := fun x y => pe e J y • (fderiv ℝ F (ins i x y)).comp L) univ_mem (.of_forall fun x => ((B c0 h.s).1 x).1) ((B c0 h.s).1 x) (I x).1 (.of_forall fun y x _ => l x y) ib
      (.of_forall fun y x _ => ((h.d.differentiable one_ne_zero _).hasFDerivAt.comp x (f := fun x => ins i x y) (by
        --> x✝¹ : Space;  y : Fin 4 → Space;  x : Space;  x✝ : x ∈ Set.univ
        --> ⊢ HasFDerivAt (fun x => ins i x y) L x
        rw [show (fun x => ins i x y) = fun x => L x + ins i 0 y by funext x; rw [funext_iff, i.forall_iff_succAbove]; simp [hL]]; exact L.hasFDerivAt.add_const _)).const_mul _)
  refine ⟨⟨contDiff_one_iff_hasFDerivAt.2 ⟨_, continuous_of_dominated (fun x => (I x).1) (fun x => .of_forall (l x)) ib (.of_forall fun y => (c2.comp (continuous_id.finInsertNth i continuous_const)).const_smul (pe e J y)), d⟩, ?_⟩, fun x v => ?_⟩
  --> ⊢ HasCompactSupport (sl e i F J)
  · refine .intro (h.s.image (continuous_apply i)) fun x n => ?_
    --> x : Space;  n : x ∉ (fun p => p i) '' tsupport F  ⊢ sl e i F J x = 0
    simp [sl, show ∀ y, F (ins i x y) = 0 from fun y => image_eq_zero_of_notMem_tsupport fun z => n ⟨_, z, by simp⟩]
  --> x v : Space
  · rw [(d x).fderiv, ContinuousLinearMap.integral_apply (I x)]; /-> ⊢ ∫ (x_1 : Fin 4 → Space), (pe e J x_1 • fderiv ℝ F (ins i x x_1) ∘SL L) v ∂μn 4 = … -/ simp [sl, hL]
theorem sl_h {F} (h : C5 F) (i) : HasSum (fun J => hf (sl e i F J) (sl e i F J)) (∫ x, hd5 i F F x ∂μn 5) := by
  have f := frn fr 4; have d (k) := h.ld (continuous_const (y := Pi.single i (ee k)))
  --> f : Frame (μn 4) (pe e);  d : ∀ (k : Fin 3), L5 fun x => (fderiv ℝ F x) (Pi.single i (ee k))
  refine (((hasSum_sum fun k _ => sl_s fr f i (d k) (d k)).mul_left _).sub ((sl_s fr f i h.l (h.ln i)).mul_left _)).cg (fun J => ?_) (h.hd i).e.symm
  --> J : Fin 4 → ℕ
  --> ⊢ 1 / 2 * ∑ i_1, ip (sl e i (fun x => (fderiv ℝ F x) (Pi.single i (ee i_1))) J) (sl e i (fun x => (fderiv ℝ F x) (Pi.single i (ee i_1))) J) - 25 * ip (sl e i F J) (sl e i (fun x => F x * ‖x i‖⁻¹) J) = hf (sl e i F J) (sl e i F J)
  have m {H} (k : L5 H) : L2 (sl e i H J) := f.pm (k.comp_measurePreserving (mp1 i)) J
  refine ((((HI.sum _ fun k _ => hip (m (d k)) (m (d k))).mul _).sub ((hip (m h.l) (m (h.ln i))).mul _)).cg (fun x => ?_) rfl).e.symm
  --> x : Space
  --> ⊢ 1 / 2 * ∑ i_1, sl e i … J x * sl e i … J x - 25 * (sl e i F J x * sl e i (fun x => F x * ‖x i‖⁻¹) J x) = hden (sl e i F J) (sl e i F J) x
  simp only [hden, gr, (sl_1 fr h i J).2]; congr 2
  --> ⊢ sl e i F J x * sl e i (fun x => F x * ‖x i‖⁻¹) J x = sl e i F J x * sl e i F J x / ‖x‖
  simp only [sl, Fin.insertNth_apply_same, ← mul_assoc, integral_mul_const, div_eq_mul_inv]
end
theorem exF (M : ℕ) (g : ℕ → Space → ℝ) (m : ∀ a, L2 (g a)) (o : ∀ a < M, ∀ b < M, ip (g a) (g b) = if a = b then 1 else 0) :
    ∃ e : ℕ → Space → ℝ, Frame μ e ∧ (∀ a < M, e a = g a) ∧ ∀ a, ∀ b < M, ip (e a) (e b) = if a = b then 1 else 0 := by
  classical
  obtain ⟨f, fr⟩ : ∃ f : ℕ → Space → ℝ, Frame μ f := by
    obtain ⟨w, b, -⟩ := exists_hilbertBasis ℝ (Lp ℝ 2 μ)
    --> w : Set ↥(Lp ℝ 2 μ);  b : HilbertBasis ↑w ℝ ↥(Lp ℝ 2 μ)
    have : Fact ((2:ENNReal) ≠ ⊤) := ⟨by simp⟩
    have : Countable w := Pairwise.countable_of_isOpen_disjoint (s := fun i => Metric.ball (b i) (1/2)) (fun i j n => Metric.ball_disjoint_ball (by
      --> i j : ↑w;  n : i ≠ j  ⊢ 1 / 2 + 1 / 2 ≤ dist (b i) (b j)
      have := norm_sub_sq_real (b i) (b j); rw [b.orthonormal.2 n, b.orthonormal.1, b.orthonormal.1] at this
      --> this : ‖b i - b j‖ ^ 2 = 1 ^ 2 - 2 * 0 + 1 ^ 2
      rw [dist_eq_norm]; nlinarith [norm_nonneg (b i - b j)])) (fun _ => Metric.isOpen_ball) (fun _ => by simp)
    obtain ⟨n, hn⟩ := exists_injective_nat w
    --> n : ↑w → ℕ;  hn : Function.Injective n
    refine ⟨fun i => (Function.extend n b 0 i : Lp ℝ 2 μ), fun _ => Lp.memLp _, fun {f g} h k => ?_⟩
    --> m : ∀ (a : ℕ), L2 (g✝ a);  o : ∀ a < M, ∀ b < M, ip (g✝ a) (g✝ b) = if a = b then 1 else 0
    --> f g : Space → ℝ;  h : MemLp f 2 μ;  k : MemLp g 2 μ
    --> ⊢ HasSum (fun i => (∫ (x : Space), ↑↑(Function.extend n (⇑b) 0 i) x * f x ∂μ) * ∫ (x : Space), ↑↑(Function.extend n (⇑b) 0 i) x * g x ∂μ) (∫ (x : Space), f x * g x ∂μ)
    have I (x : Lp ℝ 2 μ) {f} (h : L2 f) : ∫ y, x y * f y ∂μ = inner ℝ x h.toLp := integral_congr_ae (h.coeFn_toLp.mono fun y e => by simp [e, mul_comm])
    simp only [I _ h, I _ k]
    --> ⊢ HasSum (fun i => inner ℝ (Function.extend n (⇑b) 0 i) (MemLp.toLp f h) * inner ℝ (Function.extend n (⇑b) 0 i) (MemLp.toLp g k)) (∫ (x : Space), f x * g x ∂μ)
    rw [← hn.hasSum_iff fun x z => by simp [Function.extend_apply' _ _ _ z]]
    --> ⊢ HasSum (… ∘ n) (∫ (x : Space), f x * g x ∂μ)
    refine (b.hasSum_inner_mul_inner h.toLp k.toLp).cg (fun i => by simp [hn.extend_apply, real_inner_comm]) ?_
    --> ⊢ inner ℝ (MemLp.toLp f h) (MemLp.toLp g k) = ∫ (x : Space), f x * g x ∂μ
    rw [← I]; /-> ⊢ ∫ (y : Space), ↑↑(MemLp.toLp f h) y * g y ∂μ = ∫ (x : Space), f x * g x ∂μ -/ exact integral_congr_ae (h.coeFn_toLp.mono fun y e => by simp [e])
  let Q (u : Space → ℝ) (x) := u x - ∑ a ∈ range M, ip (g a) u * g a x
  have mQ {u} (h : L2 u) : L2 (Q u) := h.sub (memLp_finsetSum _ fun a _ => (m a).const_mul _)
  have iQ {u v} (h : L2 u) (k : L2 v) : ip (Q u) v = ip u v - ∑ a ∈ range M, ip (g a) u * ip (g a) v := (((hip h k).sub (HI.lin _ _ fun a => hip (m a) k)).cg (fun x => by simp only [Q, sub_mul, sum_mul, mul_assoc]) rfl).e
  have sQ {u v} (h : L2 u) (k : L2 v) : ip (Q u) v = ip u (Q v) := by rw [ip_s u, iQ h k, iQ k h, ip_s]; /-> ⊢ ip v u - ∑ a ∈ range M, ip (g a) u * ip (g a) v = ip v u - ∑ a ∈ range M, ip (g a) v * ip (g a) u -/ simp only [mul_comm]
  have oQ {u b} (h : L2 u) (k : b < M) : ip (Q u) (g b) = 0 := by rw [iQ h (m b), sum_congr rfl fun a ha => by rw [o a (mem_range.1 ha) b k]]; /-> ⊢ (ip u (g b) - ∑ a ∈ range M, ip (g a) u * if a = b then 1 else 0) = 0 -/ simp [k, ip_s]
  refine ⟨fun a => if a < M then g a else Q (f (a-M)), ⟨fun a => by split_ifs; exacts [m a, mQ (fr.m _)], fun {u v} h k => ?_⟩, fun a h => if_pos h, fun a b k => ?_⟩
  --> u v : Space → ℝ;  h : MemLp u 2 μ;  k : MemLp v 2 μ
  --> ⊢ HasSum (fun i => (∫ (x : Space), (if i < M then g i else Q (f (i - M))) x * u x ∂μ) * ∫ (x : Space), (if i < M then g i else Q (f (i - M))) x * v x ∂μ) (∫ (x : Space), u x * v x ∂μ)
  · refine (hasSum_nat_add_iff' M).1 ((fr.s (mQ h) (mQ k)).cg (fun i => ?_) ?_) <;> simp only [← ip.eq_1]
    --> i : ℕ
    --> ⊢ ip (f i) (Q u) * ip (f i) (Q v) = ip (if i + M < M then g (i + M) else Q (f (i + M - M))) u * ip (if i + M < M then g (i + M) else Q (f (i + M - M))) v
    · simp [sQ (fr.m i) h, sQ (fr.m i) k]
    --> ⊢ ip (Q u) (Q v) = ip u v - ∑ x ∈ range M, ip (if x < M then g x else Q (f (x - M))) u * ip (if x < M then g x else Q (f (x - M))) v
    · rw [iQ h (mQ k), sum_eq_zero fun a ha => by rw [ip_s _ (Q _), oQ k (mem_range.1 ha), mul_zero], ← sQ h k, iQ h k, sub_zero]; congr 1; sc a ha; /-> a : ℕ;  ha : a < M  ⊢ ip (g a) u * ip (g a) v = ip (if a < M then g a else Q (f (a - M))) u * ip (if a < M then g a else Q (f (a - M))) v -/ simp [ha]
  --> a b : ℕ;  k : b < M
  --> ⊢ ip ((fun a => if a < M then g a else Q (f (a - M))) a) ((fun a => if a < M then g a else Q (f (a - M))) b) = if a = b then 1 else 0
  · by_cases h : a < M
    --> h : a < M
    · simp [h, k, o]
    --> h : ¬a < M
    · simp [h, k, oQ (fr.m _) k, show a ≠ b by omega]
end
section
variable [FF]
open Function (update)
abbrev Tu := Fin 5 → ℕ
abbrev M4 := ℕ → ℕ → ℕ → ℕ → ℝ
def P1 (M : ℕ) (i : Fin 5) (A : ℕ → ℕ → ℝ) (φ : Tu → ℝ) (I : Tu) := ∑ c ∈ range M, A (I i) c * φ (update I i c)
def P2 (M : ℕ) (i j : Fin 5) (K : M4) (φ : Tu → ℝ) (I : Tu) := ∑ c ∈ range M, ∑ d ∈ range M, K (I i) (I j) c d * φ (update (update I j d) i c)
theorem P1_i (M i A φ a J) : P1 M i A φ (ins i a J) = ∑ c ∈ range M, A a c * φ (ins i c J) := by simp only [P1, up_ins, Fin.insertNth_apply_same]
theorem P2_i (M) (i : Fin 5) (j K φ a b s) : P2 M i (i.succAbove j) K φ (ins i a (ins j b s)) = ∑ c ∈ range M, ∑ d ∈ range M, K a b c d * φ (ins i c (ins j d s)) := by
  simp only [P2, up_ins, up_ins', Fin.insertNth_apply_same, Fin.insertNth_apply_succAbove]
def Sup (M : ℕ) (φ : Tu → ℝ) := ∀ I, I ∉ cube 5 M → φ I = 0
theorem sdel {n M} (J : Fin n → ℕ) (f : (Fin n → ℕ) → ℝ) : ∑ K ∈ cube n M, f K * ∏ m, (if J m = K m then 1 else 0) = if J ∈ cube n M then f J else 0 := by
  simp [Finset.prod_boole, ← funext_iff]
theorem P1_d {M φ} (s : Sup M φ) (i : Fin 5) (A I) : ∑ K ∈ cube 5 M, φ K * (A (I i) (K i) * ∏ m : Fin 4, if I (i.succAbove m) = K (i.succAbove m) then 1 else 0) = P1 M i A φ I := by
  obtain ⟨a, J, rfl⟩ := ex_ins i I
  --> a : ℕ;  J : Fin 4 → ℕ
  --> ⊢ ∑ K ∈ cube 5 M, φ K * (A (ins i a J i) (K i) * ∏ m, if ins i a J (i.succAbove m) = K (i.succAbove m) then 1 else 0) = P1 M i A φ (ins i a J)
  rw [P1_i, sum_ins M i, sum_comm]; sc c hc; simp only [Fin.insertNth_apply_same, Fin.insertNth_apply_succAbove, ← mul_assoc, sdel]
  --> c : ℕ;  hc : c < M  ⊢ (if J ∈ cube 4 M then φ (ins i c J) * A a c else 0) = A a c * φ (ins i c J)
  split_ifs with z; ring; /-> z : J ∉ cube 4 M  ⊢ 0 = A a c * φ (ins i c J) -/ rw [s _ (by simp [mci, z]), mul_zero]
theorem P2_d {M φ} (s : Sup M φ) (i : Fin 5) (j : Fin 4) (A I) : ∑ K ∈ cube 5 M, φ K * (A (I i) (I (i.succAbove j)) (K i) (K (i.succAbove j)) * ∏ m : Fin 3, if I (i.succAbove (j.succAbove m)) = K (i.succAbove (j.succAbove m)) then 1 else 0) = P2 M i (i.succAbove j) A φ I := by
  obtain ⟨a, J, rfl⟩ := ex_ins i I; obtain ⟨b, J, rfl⟩ := ex_ins j J
  --> a b : ℕ;  J : Fin 3 → ℕ
  --> ⊢ ∑ K ∈ cube 5 M, φ K * (A (ins i a (ins j b J) i) (ins i a (ins j b J) (i.succAbove j)) (K i) (K (i.succAbove j)) * ∏ m, if ins i a (ins j b J) (i.succAbove (j.succAbove m)) = K (i.succAbove (j.succAbove m)) then 1 else 0) = P2 M i (i.succAbove j) A φ (ins i a (ins j b J))
  rw [P2_i, sum_ins M i, sum_comm]; sc c hc; rw [sum_ins M j, sum_comm]; sc d hd; simp only [Fin.insertNth_apply_same, Fin.insertNth_apply_succAbove, ← mul_assoc, sdel]
  --> c : ℕ;  hc : c < M;  d : ℕ;  hd : d < M
  --> ⊢ (if J ∈ cube 3 M then φ (ins i c (ins j d J)) * A a b c d else 0) = A a b c d * φ (ins i c (ins j d J))
  split_ifs with z; ring; /-> z : J ∉ cube 3 M  ⊢ 0 = A a b c d * φ (ins i c (ins j d J)) -/ rw [s _ (by simp [mci, z]), mul_zero]
def Vc (e : ℕ → Space → ℝ) : M4 := fun a b c d => ∫ z, (e a z.1 * e c z.1) * (e b z.2 * e d z.2) * ‖z.1 - z.2‖⁻¹ ∂μ.prod μ
theorem Bd.lv {f g} (a : Bd f) (b : Bd g) : MemLp (fun z => f z.1 * g z.2 * ‖z.1 - z.2‖⁻¹) 2 (μ.prod μ) := by
  have := a.m; have := b.m
  --> this✝ : Measurable f;  this : Measurable g
  exact (memLp_two_iff_integrable_sq (Measurable.aestronglyMeasurable (by fun_prop))).2 (((a.mul a).s2 (b.mul b) le_rfl).cg fun _ => by ring)
theorem pe_v {e : ℕ → Space → ℝ} {I K : Tu} (m : ∀ a, L2 (e a)) (b : ∀ i, Bd (e (K i))) (i : Fin 5) (j : Fin 4) : HI (μn 5) (fun x => pe e I x * pe e K x * vv i (i.succAbove j) x)
    (Vc e (I i) (I (i.succAbove j)) (K i) (K (i.succAbove j)) * ∏ m : Fin 3, ip (e (I (i.succAbove (j.succAbove m)))) (e (K (i.succAbove (j.succAbove m))))) :=
  (hp2 i j 1 (f := fun m x => e (I m) x * e (K m) x) ⟨(h2 (l2p (m (I i)) (m (I (i.succAbove j)))) ((b i).lv (b (i.succAbove j)))).i.cg fun _ => by ring, by simp only [pow_one]; rfl⟩ fun _ => hip (m _) (m _)).cg
    (fun x => by simp only [pe, Finset.prod_mul_distrib, pow_one]) rfl
theorem pe_o {e : ℕ → Space → ℝ} (m : ∀ a, L2 (e a)) {n} (I K : Fin n → ℕ) : HI (μn n) (fun x => pe e I x * pe e K x) (∏ m, ip (e (I m)) (e (K m))) :=
  (hpi fun _ => hip (m _) (m _)).cg (fun _ => Finset.prod_mul_distrib) rfl
def fn (M : ℕ) (e : ℕ → Space → ℝ) (φ : Tu → ℝ) (x : X5) := ∑ I ∈ cube 5 M, φ I * pe e I x
structure Bas (M : ℕ) (e : ℕ → Space → ℝ) : Prop where
  f : Frame μ e
  b : ∀ a < M, Bd (e a)
  o : ∀ a, ∀ b < M, ip (e a) (e b) = if a = b then 1 else 0
def mq (M a : ℕ) : ℝ := if a < M then 1 else 1/2
def Xt (M : ℕ) (e : ℕ → Space → ℝ) (φ : Tu → ℝ) (F : X5 → ℝ) (i j : Fin 5) (I : Tu) := (if I i < M then 0 else mq M (I j)) * (co e F I * co e (fun x => fn M e φ x * vv i j x) I)
def wt (w : ℕ → ℕ → ℕ → ℝ) (i : Fin 5) (j : Fin 4) (I : Tu) := if I i < 5 ∧ I (i.succAbove j) < 5 then w (if ∀ m, I (i.succAbove (j.succAbove m)) ≠ 0 then 0 else 1) (I i) (I (i.succAbove j)) else 0
def Baz (e : ℕ → Space → ℝ) (w : ℕ → ℕ → ℕ → ℝ) := ∀ c < 2, ∀ u : Space × Space → ℝ, MemLp u 2 (μ.prod μ) → MemLp (fun z => u z * ‖z.1 - z.2‖⁻¹) 2 (μ.prod μ) →
  ∑ b ∈ range 5, ∑ a ∈ range 5, w c a b * (∫ z, e a z.1 * e b z.2 * u z ∂μ.prod μ)^2 ≤ ∫ z, u z * (u z * ‖z.1 - z.2‖⁻¹) ∂μ.prod μ
theorem baz5 {e w F} (fr : Frame μ e) (bz : Baz e w) (h : L5 F) (i j) (k : L5 fun x => F x * vv i (i.succAbove j) x) :
    ∃ T ≤ ∫ x, F x * (F x * vv i (i.succAbove j) x) ∂μn 5, HasSum (fun I => wt w i j I * co e F I ^ 2) T := by
  have S : Summable fun I => wt w i j I * co e F I ^ 2 := by
    simp only [sq]; refine sm_bd ((frn fr 5).s h h).summable ?_
    --> ⊢ ∃ C, ∀ (i_1 : Tu), |wt w i j i_1| ≤ C
    obtain ⟨C, c⟩ := Finite.exists_le fun z : Fin 2 × Fin 5 × Fin 5 => |w z.1 z.2.1 z.2.2|
    --> C : ℝ;  c : ∀ (i : Fin 2 × Fin 5 × Fin 5), |w ↑i.1 ↑i.2.1 ↑i.2.2| ≤ C
    refine ⟨C, fun I => ?_⟩; unfold wt; split_ifs with a
    --> I : Tu;  a : I i < 5 ∧ I (i.succAbove j) < 5;  h✝ : ∀ (m : Fin 3), I (i.succAbove (j.succAbove m)) ≠ 0
    --> ⊢ |w 0 (I i) (I (i.succAbove j))| ≤ C
    exacts [c (0, ⟨_, a.1⟩, ⟨_, a.2⟩), c (1, ⟨_, a.1⟩, ⟨_, a.2⟩), abs_zero.le.trans ((abs_nonneg _).trans (c 0))]
  have h' := h.comp_measurePreserving (mp2 i j); have k' := k.comp_measurePreserving (mp2 i j); have f := frn fr 3
  --> h' : MemLp (F ∘ fun z => ins i z.1.1 (ins j z.1.2 z.2)) 2 ((μ.prod μ).prod (μn 3))
  --> k' : MemLp ((fun x => F x * vv i (i.succAbove j) x) ∘ fun z => ins i z.1.1 (ins j z.1.2 z.2)) 2 ((μ.prod μ).prod (μn 3))
  --> f : Frame (μn 3) (pe e)
  refine ⟨_, (hasSum_le (fun s => ?_) (fib j (fib i S.hasSum)) (f.ps h' k')).trans (mp_int (mp2 i j) (h2 h k).i.1).le, S.hasSum⟩
  --> s : Fin 3 → ℕ
  --> ⊢ ∑' (a : ℕ) (a_1 : ℕ), wt w i j (ins i a_1 (ins j a s)) * co e F (ins i a_1 (ins j a s)) ^ 2 ≤ ∫ (x : Space × Space), (∫ (y : Fin 3 → Space), pe e s y * (F ∘ fun z => ins i z.1.1 (ins j z.1.2 z.2)) (x, y) ∂μn 3) * ∫ (y : Fin 3 → Space), pe e s y * ((fun x => F x * vv i (i.succAbove j) x) ∘ fun z => ins i z.1.1 (ins j z.1.2 z.2)) (x, y) ∂μn 3 ∂μ.prod μ
  have m := f.pm k' s
  --> m : MemLp (fun x => ∫ (y : Fin 3 → Space), pe e s y * ((fun x => F x * vv i (i.succAbove j) x) ∘ fun z => ins i z.1.1 (ins j z.1.2 z.2)) (x, y) ∂μn 3) 2 (μ.prod μ)
  have E (a b) : ∫ z, e a z.1 * e b z.2 * ∫ y, pe e s y * F (ins i z.1 (ins j z.2 y)) ∂μn 3 ∂μ.prod μ = co e F (ins i a (ins j b s)) := by
    refine (f.pf h' (l2p (fr.m a) (fr.m b)) s).trans ?_
    --> ⊢ ∫ (z : (Space × Space) × (Fin 3 → Space)), e a z.1.1 * e b z.1.2 * pe e s z.2 * (F ∘ fun z => ins i z.1.1 (ins j z.1.2 z.2)) z ∂(μ.prod μ).prod (μn 3) = co e F (ins i a (ins j b s))
    rw [co, ← mp_int (mp2 i j) (h2 (pe2 fr _) h).i.1]; simp only [pe_ins, mul_assoc]; /-> ⊢ ∫ (z : (Space × Space) × (Fin 3 → Space)), e a z.1.1 * (e b z.1.2 * (pe e s z.2 * …)) ∂(μ.prod μ).prod (μn 3) = ∫ (x : (Space × Space) × (Fin 3 → Space)), e a x.1.1 * (e b x.1.2 * (pe e s x.2 * F (ins i x.1.1 (ins j x.1.2 x.2)))) ∂(μ.prod μ).prod (μn 3) -/ rfl
  simp only [Function.comp, vv, wt, Fin.insertNth_apply_same, Fin.insertNth_apply_succAbove, ← mul_assoc (pe e s _), integral_mul_const] at m ⊢
  --> m : MemLp (fun x => (∫ (a : Fin 3 → Space), pe e s a * F (ins i x.1 (ins j x.2 a)) ∂μn 3) * ‖x.1 - x.2‖⁻¹) 2 (μ.prod μ)
  --> ⊢ ∑' (a : ℕ) (a_1 : ℕ), (if a_1 < 5 ∧ a < 5 then w (if ∀ (m : Fin 3), s m ≠ 0 then 0 else 1) a_1 a else 0) * co e F (ins i a_1 (ins j a s)) ^ 2 ≤ ∫ (x : Space × Space), (∫ (y : Fin 3 → Space), pe e s y * F (ins i x.1 (ins j x.2 y)) ∂μn 3) * ((∫ (a : Fin 3 → Space), pe e s a * F (ins i x.1 (ins j x.2 a)) ∂μn 3) * ‖x.1 - x.2‖⁻¹) ∂μ.prod μ
  refine le_trans (le_of_eq ?_) (bz (if ∀ m, s m ≠ 0 then 0 else 1) (by split_ifs <;> omega) _ (f.pm h' s) m)
  --> ⊢ … = ∑ b ∈ range 5, ∑ a ∈ range 5, w (if ∀ (m : Fin 3), s m ≠ 0 then 0 else 1) a b * (∫ (z : Space × Space), e a z.1 * e b z.2 * ∫ (y : Fin 3 → Space), pe e s y * F (ins i z.1 (ins j z.2 y)) ∂μn 3 ∂μ.prod μ) ^ 2
  rw [tsum_eq_sum (s := range 5) fun b n => by rw [mem_range] at n; simp [n]]; sc b hb
  --> b : ℕ;  hb : b < 5
  --> ⊢ ∑' (a : ℕ), (if a < 5 ∧ b < 5 then … else 0) * co e F (ins i a (ins j b s)) ^ 2 = ∑ a ∈ range 5, w (if ∀ (m : Fin 3), s m ≠ 0 then 0 else 1) a b * …
  rw [tsum_eq_sum (s := range 5) fun b n => by rw [mem_range] at n; simp [n]]; sc a ha
  --> a : ℕ;  ha : a < 5
  --> ⊢ (if a < 5 ∧ b < 5 then w (if ∀ (m : Fin 3), s m ≠ 0 then 0 else 1) a b else 0) * co e F (ins i a (ins j b s)) ^ 2 = w (if ∀ (m : Fin 3), s m ≠ 0 then 0 else 1) a b * (∫ (z : Space × Space), e a z.1 * e b z.2 * ∫ (y : Fin 3 → Space), pe e s y * F (ins i z.1 (ins j z.2 y)) ∂μn 3 ∂μ.prod μ) ^ 2
  rw [if_pos ⟨ha, hb⟩, ← E]
section
variable {M : ℕ} {e : ℕ → Space → ℝ} (B : Bas M e) {φ : Tu → ℝ} (s : Sup M φ) {F : X5 → ℝ} (h : C5 F)
include B
theorem fn_l (φ) : L5 (fn M e φ) := memLp_finsetSum _ fun I _ => (pe2 B.f I).const_mul _
theorem fn_v (φ i j) : L5 fun x => fn M e φ x * vv i j x := (memLp_finsetSum (cube 5 M) fun I k => (l2v (fun m => B.b _ (mc.1 k m)) i j).const_mul (φ I)).cg fun x => by simp only [fn, pe, sum_mul, mul_assoc]
include s
theorem fn_c (I) : co e (fn M e φ) I = φ I := by
  refine ((HI.lin (cube 5 M) φ (pe_o B.f.m I)).cg (fun x => by rw [fn, mul_sum]; sring) ?_).e
  --> ⊢ ∑ i ∈ cube 5 M, φ i * ∏ m, ip (e (I m)) (e (i m)) = φ I
  rw [sum_congr rfl fun K k => by rw [Finset.prod_congr rfl fun m _ => B.o _ _ (mc.1 k m)], sdel]; split_ifs with z; rfl; /-> z : I ∉ cube 5 M  ⊢ 0 = φ I -/ rw [s I z]
theorem fn_cv (i j I) : co e (fun x => fn M e φ x * vv i (i.succAbove j) x) I = P2 M i (i.succAbove j) (Vc e) φ I := by
  refine ((HI.sum (cube 5 M) fun K k => (pe_v (I := I) B.f.m (fun m => B.b _ (mc.1 k m)) i j).mul (φ K)).cg (fun x => by simp only [fn, sum_mul, mul_sum]; sring) ?_).e
  --> ⊢ ∑ i_1 ∈ cube 5 M, φ i_1 * (Vc e (I i) (I (i.succAbove j)) (i_1 i) (i_1 (i.succAbove j)) * ∏ m, ip (e (I (i.succAbove (j.succAbove m)))) (e (i_1 (i.succAbove (j.succAbove m))))) = P2 M i (i.succAbove j) (Vc e) φ I
  rw [← P2_d s]; sc K k; /-> K : Fin 5 → ℕ;  k : K ∈ cube 5 M  ⊢ φ K * (Vc e (I i) (I (i.succAbove j)) (K i) (K (i.succAbove j)) * ∏ m, ip … (e (K (i.succAbove (j.succAbove m))))) = φ K * (Vc e (I i) (I (i.succAbove j)) (K i) (K (i.succAbove j)) * ∏ m, if I (i.succAbove (j.succAbove m)) = K (i.succAbove (j.succAbove m)) then 1 else 0) -/ simp only [B.o _ _ (mc.1 k _)]
include h
theorem chi_c (I) : co e (fun x => F x - fn M e φ x) I = co e F I - φ I := by
  rw [← fn_c B s I]; /-> ⊢ co e (fun x => F x - fn M e φ x) I = co e F I - co e (fn M e φ) I -/ exact (((h2 (pe2 B.f I) h.l).sub (h2 (pe2 B.f I) (fn_l B φ))).cg (fun _ => by ring) rfl).e
theorem Xt_s (i j) : Summable (Xt M e φ F i j) := sm_bd ((frn B.f 5).s h.l (fn_v B φ i j)).summable ⟨1, fun I => by unfold mq; /-> ⊢ |if I i < M then 0 else if I j < M then 1 else 1 / 2| ≤ 1 -/ split_ifs <;> norm_num⟩
theorem pairB {w} (bz : Baz e w) (i j) : ∃ T, HasSum (fun I => wt w i j I * (co e F I - φ I)^2) T ∧
    T + ∑ I ∈ cube 5 M, P2 M i (i.succAbove j) (Vc e) φ I * (2 * co e F I - φ I) + 2 * (∑' I, Xt M e φ F i (i.succAbove j) I + ∑' I, Xt M e φ F (i.succAbove j) i I) ≤ ∫ x, F x * (F x * vv i (i.succAbove j) x) ∂μn 5 := by
  have l := fn_l B φ; have v := fn_v B φ i (i.succAbove j); have v' := h.lv i (i.succAbove j)
  --> l : L5 (fn M e φ);  v : L5 fun x => fn M e φ x * vv i (i.succAbove j) x
  --> v' : L5 fun x => F x * vv i (i.succAbove j) x
  obtain ⟨T, t, S⟩ := baz5 (F := fun x => F x - fn M e φ x) B.f bz (h.l.sub l) i j ((v'.sub v).cg fun _ => by simp [sub_mul])
  --> T : ℝ
  --> t : T ≤ ∫ (x : Fin 5 → Space), (F x - fn M e φ x) * ((F x - fn M e φ x) * vv i (i.succAbove j) x) ∂μn 5
  --> S : HasSum (fun I => wt w i j I * co e (fun x => F x - fn M e φ x) I ^ 2) T
  simp only [chi_c B s h] at S
  --> S : HasSum (fun I => wt w i j I * (co e F I - φ I) ^ 2) T
  rw [(((h2 h.l v').sub (((h2 h.l v).mul 2).sub (h2 l v))).cg (fun _ => by ring) rfl).e] at t
  --> t : T ≤ ∫ (x : X5), F x * (F x * vv i (i.succAbove j) x) ∂μn 5 - (2 * ∫ (x : X5), F x * (fn M e φ x * vv i (i.succAbove j) x) ∂μn 5 - ∫ (x : X5), fn M e φ x * (fn M e φ x * vv i (i.succAbove j) x) ∂μn 5)
  have := ((((frn B.f 5).s h.l v).mul_left 2).sub ((frn B.f 5).s l v)).unique (((hs_if (cube 5 M) fun I => P2 M i (i.succAbove j) (Vc e) φ I * (2 * co e F I - φ I)).add
    (((Xt_s B s h i (i.succAbove j)).hasSum.add (Xt_s B s h (i.succAbove j) i).hasSum).mul_left 2)).cg (fun I => ?_) rfl)
  --> this : 2 * ∫ (x : Fin 5 → Space), F x * (fn M e φ x * vv i (i.succAbove j) x) ∂μn 5 - ∫ (x : Fin 5 → Space), fn M e φ x * (fn M e φ x * vv i (i.succAbove j) x) ∂μn 5 = ∑ i_1 ∈ cube 5 M, P2 M i (i.succAbove j) (Vc e) φ i_1 * (2 * co e F i_1 - φ i_1) + 2 * (∑' (b : Tu), Xt M e φ F i (i.succAbove j) b + ∑' (b : Tu), Xt M e φ F (i.succAbove j) i b)
  · exact ⟨T, S, by linarith⟩
  --> I : Fin 5 → ℕ
  --> ⊢ (if I ∈ cube 5 M then … else 0) + 2 * (Xt M e φ F i (i.succAbove j) I + Xt M e φ F (i.succAbove j) i I) = 2 * ((∫ (x : Fin 5 → Space), pe e I x * F x ∂μn 5) * ∫ (x : Fin 5 → Space), pe e I x * (fn M e φ x * vv i (i.succAbove j) x) ∂μn 5) - (∫ (x : Fin 5 → Space), pe e I x * fn M e φ x ∂μn 5) * ∫ (x : Fin 5 → Space), pe e I x * (fn M e φ x * vv i (i.succAbove j) x) ∂μn 5
  change _ = 2 * (co e F I * co e _ I) - co e (fn M e φ) I * co e _ I
  --> ⊢ … = 2 * (co e F I * co e (fun x => fn M e φ x * vv i (i.succAbove j) x) I) - co e (fn M e φ) I * co e (fun x => fn M e φ x * vv i (i.succAbove j) x) I
  simp only [Xt, show vv (i.succAbove j) i = vv i (i.succAbove j) by ext; simp [vv, norm_sub_rev], fn_cv B s, fn_c B s]
  --> ⊢ … + 2 * ((if I i < M then 0 else mq M (I (i.succAbove j))) * (co e F I * P2 M i (i.succAbove j) (Vc e) φ I) + (if I (i.succAbove j) < M then 0 else mq M (I i)) * (co e F I * P2 M i (i.succAbove j) (Vc e) φ I)) = 2 * (co e F I * P2 M i (i.succAbove j) (Vc e) φ I) - φ I * P2 M i (i.succAbove j) (Vc e) φ I
  by_cases z : I ∈ cube 5 M
  --> z : I ∈ cube 5 M
  · simp [z, mc.1 z]; /-> ⊢ P2 M i (i.succAbove j) (Vc e) φ I * (2 * co e F I - φ I) = 2 * (co e F I * P2 M i (i.succAbove j) (Vc e) φ I) - φ I * P2 M i (i.succAbove j) (Vc e) φ I -/ ring
  --> z : I ∉ cube 5 M
  rw [if_neg z, s I z]; obtain ⟨a, J, rfl⟩ := ex_ins i I; obtain ⟨b, J, rfl⟩ := ex_ins j J
  --> a b : ℕ;  J : Fin 3 → ℕ;  z : ins i a (ins j b J) ∉ cube 5 M  ⊢ (long)
  simp only [mq, Fin.insertNth_apply_same, Fin.insertNth_apply_succAbove]
  split_ifs with p q <;> try ring1
  --> p : a < M;  q : b < M
  --> ⊢ 0 + 2 * (0 * (co e F (ins i a (ins j b J)) * P2 M i (i.succAbove j) (Vc e) φ (ins i a (ins j b J))) + 0 * (co e F (ins i a (ins j b J)) * P2 M i (i.succAbove j) (Vc e) φ (ins i a (ins j b J)))) = 2 * (co e F (ins i a (ins j b J)) * P2 M i (i.succAbove j) (Vc e) φ (ins i a (ins j b J))) - 0 * P2 M i (i.succAbove j) (Vc e) φ (ins i a (ins j b J))
  simp [P2_i, show ∀ c d, φ (ins i c (ins j d J)) = 0 from fun c d => s _ (by simp only [mci] at z ⊢; /-> c d : ℕ;  z : ¬(a < M ∧ b < M ∧ J ∈ cube 3 M)  ⊢ ¬(c < M ∧ d < M ∧ J ∈ cube 3 M) -/ tauto)]
end
structure OneB (M : ℕ) (e : ℕ → Space → ℝ) (D : Type) [AddCommGroup D] [Module ℝ D] where
  Gh : D →ₗ[ℝ] D →ₗ[ℝ] ℝ
  Yf : ℕ → ℕ → ℕ → D
  cf : ℕ → D →ₗ[ℝ] ℝ
  Hh : ℕ → D →ₗ[ℝ] ℝ
  T : ℕ → ℕ → ℝ
  hm : ℕ → ℕ → ℝ
  ep : ℕ → ℝ
  u : ℕ → ℝ
  Tot : M4
  O : ℝ → M4
  u1 : ∀ a < M, 1 ≤ u a
  eb : ∃ C, ∀ a, |ep a| ≤ C
  sy : ∀ f g, Gh f g = Gh g f
  po : ∀ f, 0 ≤ Gh f f
  cy : ∀ a b, ∀ c < M, ∀ d < M, cf a (Yf b c d) = Vc e a b c d
  tot : ∀ a b c d, HasSum (fun n => Gh (Yf n a b) (Yf n c d)) (Tot a b c d)
  oe : ∀ r, ∀ a < M, ∀ b < M, ∀ c < M, ∀ d < M, O r a b c d = Tot a b c d / 4 + r * ∑ n ∈ range M, (3/4 + 3/u n) * Gh (Yf n a b) (Yf n c d) + 2 * Hh a (Yf b c d) + (if b = d then T a c / 4 else 0)
  ob : ∀ v, C1 v → ∀ f (p : ℕ → ℝ), (∀ a, M ≤ a → p a = 0) → ∑ a ∈ range M, (∑ c ∈ range M, hm a c * p c) * (2 * ip (e a) v - p a) + ∑' a, ep a * (ip (e a) v - p a)^2 ≤
    hf v v + 2 * ∑' a, (if a < M then 0 else ip (e a) v * cf a f) + (Gh f f + ∑ a ∈ range M, p a * (2 * Hh a f + ∑ c ∈ range M, T a c * p c))
theorem csB {D ι} [AddCommGroup D] [Module ℝ D] (G : D →ₗ[ℝ] D →ₗ[ℝ] ℝ) (sy : ∀ f g, G f g = G g f) (po : ∀ f, 0 ≤ G f f) (s : Finset ι) (f : ι → D) (w : ι → ℝ) (p : ∀ i ∈ s, 0 < w i) (t : ∑ i ∈ s, w i ≤ 1) :
    G (∑ i ∈ s, f i) (∑ i ∈ s, f i) ≤ ∑ i ∈ s, G (f i) (f i) / w i := by
  generalize e : ∑ i ∈ s, f i = x
  --> x : D;  e : ∑ i ∈ s, f i = x  ⊢ (G x) x ≤ ∑ i ∈ s, (G (f i)) (f i) / w i
  refine le_trans ?_ (sum_le_sum (f := fun i => 2 * G x (f i) - w i * G x x) fun i h => ?_)
  --> ⊢ (G x) x ≤ ∑ i ∈ s, (2 * (G x) (f i) - w i * (G x) x)
  · rw [sum_sub_distrib, ← mul_sum, ← sum_mul, ← map_sum, e]; /-> ⊢ (G x) x ≤ 2 * (G x) x - (∑ i ∈ s, w i) * (G x) x -/ nlinarith [po x]
  --> i : ι;  h : i ∈ s  ⊢ 2 * (G x) (f i) - w i * (G x) x ≤ (G (f i)) (f i) / w i
  have := po (f i - w i • x); simp [sy (f i) x] at this; rw [le_div_iff₀ (p i h)]; /-> this : w i * ((G x) (f i) - w i * (G x) x) ≤ (G (f i)) (f i) - w i * (G x) (f i)  ⊢ (2 * (G x) (f i) - w i * (G x) x) * w i ≤ (G (f i)) (f i) -/ linarith
def ur (u : ℕ → ℝ) (I : Tu) (i j : Fin 5) := (∑ m, u (I m) - u (I i) - u (I j)) / 3
def Cop (M : ℕ) (u : ℕ → ℝ) (O : ℝ → M4) (φ : Tu → ℝ) (I : Tu) := ∑ i : Fin 5, ∑ j : Fin 4, P2 M i (i.succAbove j) (O (ur u I i (i.succAbove j))) φ I
def Hop (M : ℕ) (A : ℕ → ℕ → ℝ) (V : M4) (E : ℝ) (φ : Tu → ℝ) (I : Tu) := ∑ i : Fin 5, (P1 M i A φ I + 1/2 * ∑ j : Fin 4, P2 M i (i.succAbove j) V φ I) - E * φ I
theorem offd (f : Fin 5 → Fin 5 → ℝ) (i : Fin 5) : ∑ j : Fin 4, f i (i.succAbove j) = ∑ j, f i j - f i i := by rw [Fin.sum_univ_succAbove _ i]; /-> ⊢ ∑ j, f i (i.succAbove j) = f i i + ∑ i_1, f i (i.succAbove i_1) - f i i -/ ring
section
variable {M : ℕ} {e : ℕ → Space → ℝ} {D : Type} [AddCommGroup D] [Module ℝ D] (o : OneB M e D) {φ : Tu → ℝ} (s : Sup M φ)
def OneB.fj (φ : Tu → ℝ) (i : Fin 5) (j : Fin 4) (J : Fin 4 → ℕ) := ∑ c ∈ range M, ∑ d ∈ range M, φ (ins i c (update J j d)) • o.Yf (J j) c d
def OneB.tj (φ : Tu → ℝ) (i : Fin 5) (j : Fin 4) (J : Fin 4 → ℕ) := o.Gh (o.fj φ i j J) (o.fj φ i j J) / 4 + if J j < M then (∑ m, o.u (J (j.succAbove m))) / 3 * (3/4 + 3/o.u (J j)) * o.Gh (o.fj φ i j J) (o.fj φ i j J) +
  ∑ a ∈ range M, φ (ins i a J) * (2 * o.Hh a (o.fj φ i j J) + (∑ c ∈ range M, o.T a c * φ (ins i c J)) / 4) else 0
include s
theorem OneB.ts (i j) : HasSum (o.tj φ i j) (∑ I ∈ cube 5 M, φ I * P2 M i (i.succAbove j) (o.O (ur o.u I i (i.succAbove j))) φ I) := by
  have z {J} (n : J ∉ cube 3 M) (a b) : φ (ins i a (ins j b J)) = 0 := s _ (by simp [mci, n])
  rw [sum_ins M i, sum_ins M j]
  --> ⊢ HasSum (o.tj φ i j) (∑ J ∈ cube 3 M, ∑ a ∈ range M, ∑ a_1 ∈ range M, φ (ins i a_1 (ins j a J)) * P2 M i (i.succAbove j) (o.O (ur o.u (ins i a_1 (ins j a J)) i (i.succAbove j))) φ (ins i a_1 (ins j a J)))
  refine fib' j (fun J => ?_) (hasSum_sum_of_ne_finset_zero fun J n => by simp [z n]) (summable_of_ne_finset_zero (s := cube 3 M) fun J n => by simp [OneB.tj, OneB.fj, z n])
  --> J : Fin 3 → ℕ  ⊢ HasSum (fun a => o.tj φ i j (ins j a J)) (∑ a ∈ range M, …)
  have u (a b) : ur o.u (ins i a (ins j b J)) i (i.succAbove j) = (∑ m, o.u (J m)) / 3 := by rw [ur, Fin.sum_univ_succAbove _ i, Fin.sum_univ_succAbove _ j]; /-> ⊢ (o.u (ins i a (ins j b J) i) + (o.u (ins i a (ins j b J) (i.succAbove j)) + ∑ i_1, o.u (ins i a (ins j b J) (i.succAbove (j.succAbove i_1)))) - o.u (ins i a (ins j b J) i) - o.u (ins i a (ins j b J) (i.succAbove j))) / 3 = (∑ m, o.u (J m)) / 3 -/ simp
  simp only [P2_i, u, OneB.tj, OneB.fj, up_ins, Fin.insertNth_apply_same, Fin.insertNth_apply_succAbove]
  generalize (∑ m, o.u (J m)) / 3 = r
  --> r : ℝ  ⊢ (long)
  obtain ⟨q, hq⟩ : ∃ q : ℕ → ℕ → ℝ, ∀ a b, φ (ins i a (ins j b J)) = q a b := ⟨_, fun _ _ => rfl⟩
  simp only [hq]
  have g (n) : o.Gh (∑ c ∈ range M, ∑ d ∈ range M, q c d • o.Yf n c d) (∑ c ∈ range M, ∑ d ∈ range M, q c d • o.Yf n c d) = ∑ b ∈ range M, ∑ a ∈ range M, q a b * ∑ c ∈ range M, ∑ d ∈ range M, o.Gh (o.Yf n a b) (o.Yf n c d) * q c d := by
    simp only [LinearMap.map_sum₂, LinearMap.map_smul₂]; rw [sum_comm]; /-> ⊢ ∑ y ∈ range M, ∑ x ∈ range M, q x y • (o.Gh (o.Yf n x y)) … = … -/ simp [mul_comm (q _ _)]
  simp only [g]
  refine (((hasSum_sum fun b _ => hasSum_sum fun a _ => (hasSum_sum fun c _ => hasSum_sum fun d _ => (((o.tot a b c d).div_const 4).add ((hs_lt M fun n => (3/4 + 3/o.u n) * o.Gh (o.Yf n a b) (o.Yf n c d)).mul_left r)).mul_right (q c d)).mul_left (q a b)) : HasSum _ (∑ b ∈ range M, ∑ a ∈ range M, _ * ∑ c ∈ range M, ∑ d ∈ range M, _)).add
    (hs_lt M fun b => ∑ a ∈ range M, q a b * (2 * o.Hh a (∑ c ∈ range M, ∑ d ∈ range M, q c d • o.Yf b c d) + (∑ c ∈ range M, o.T a c * q c b) / 4))).cg (fun n => ?_) ?_
  --> n : ℕ  ⊢ (long)
  · split_ifs
    --> h✝ : n < M  ⊢ (long)
    · rw [← add_assoc, add_left_inj]; simp only [mul_sum, sum_div, ← sum_add_distrib]; sring
    --> h✝ : ¬n < M
    --> ⊢ ∑ x ∈ range M, ∑ x_1 ∈ range M, q x_1 x * ∑ x_2 ∈ range M, ∑ x_3 ∈ range M, ((o.Gh (o.Yf n x_1 x)) (o.Yf n x_2 x_3) / 4 + r * 0) * q x_2 x_3 + 0 = (∑ b ∈ range M, ∑ a ∈ range M, q a b * ∑ c ∈ range M, ∑ d ∈ range M, (o.Gh (o.Yf n a b)) (o.Yf n c d) * q c d) / 4 + 0
    · simp only [add_zero, mul_sum, sum_div]; /-> ⊢ ∑ x ∈ range M, ∑ x_1 ∈ range M, ∑ x_2 ∈ range M, ∑ i ∈ range M, q x_1 x * (((o.Gh (o.Yf n x_1 x)) (o.Yf n x_2 i) / 4 + r * 0) * q x_2 i) = ∑ x ∈ range M, ∑ x_1 ∈ range M, ∑ x_2 ∈ range M, ∑ i ∈ range M, q x_1 x * ((o.Gh (o.Yf n x_1 x)) (o.Yf n x_2 i) * q x_2 i) / 4 -/ sring
  rw [← sum_add_distrib]; sc b hb; rw [← sum_add_distrib]; sc a ha; rw [← mul_add, map_sum, mul_sum _ _ 2, sum_div, ← sum_add_distrib, ← sum_add_distrib]; congr 1; sc c hc
  --> b : ℕ;  hb : b < M;  a : ℕ;  ha : a < M;  c : ℕ;  hc : c < M
  --> ⊢ ∑ d ∈ range M, (o.Tot a b c d / 4 + r * ∑ i ∈ range M, (3 / 4 + 3 / o.u i) * (o.Gh (o.Yf i a b)) (o.Yf i c d)) * q c d + (2 * (o.Hh a) (∑ d ∈ range M, q c d • o.Yf b c d) + o.T a c * q c b / 4) = ∑ x ∈ range M, o.O r a b c x * q c x
  symm; rw [sum_congr rfl fun d hd => by rw [o.oe r a ha b hb c hc d (mem_range.1 hd), add_mul, add_mul], sum_add_distrib, sum_add_distrib, add_assoc]; congr 2
  --> ⊢ ∑ x ∈ range M, 2 * (o.Hh a) (o.Yf b c x) * q c x = 2 * (o.Hh a) (∑ d ∈ range M, q c d • o.Yf b c d)
  · simp only [map_sum, map_smul, smul_eq_mul, mul_sum]; /-> ⊢ ∑ x ∈ range M, 2 * (o.Hh a) (o.Yf b c x) * q c x = ∑ i ∈ range M, 2 * (q c i * (o.Hh a) (o.Yf b c i)) -/ sring
  --> ⊢ ∑ x ∈ range M, (if b = x then o.T a c / 4 else 0) * q c x = o.T a c * q c b / 4
  · simp [hb]; /-> ⊢ o.T a c / 4 * q c b = o.T a c * q c b / 4 -/ ring
theorem OneB.tl (i J) (f) (hf : f = ∑ j, mq M (J j) • o.fj φ i j J) : o.Gh f f + ∑ a ∈ range M, φ (ins i a J) * (2 * o.Hh a f + ∑ c ∈ range M, o.T a c * φ (ins i c J)) ≤ ∑ j, o.tj φ i j J := by
  by_cases z : ∀ j, J j < M
  --> z : ∀ (j : Fin 4), J j < M
  · simp only [mq, z, if_true, one_smul] at hf; simp only [OneB.tj, z, if_true, ← add_assoc]; rw [sum_add_distrib, hf]
    --> hf : f = ∑ x, o.fj φ i x J
    --> ⊢ (o.Gh (∑ x, o.fj φ i x J)) (∑ x, o.fj φ i x J) + ∑ a ∈ range M, φ (ins i a J) * (2 * (o.Hh a) (∑ x, o.fj φ i x J) + …) ≤ ∑ x, ((o.Gh (o.fj φ i x J)) (o.fj φ i x J) / 4 + (∑ m, o.u (J (x.succAbove m))) / 3 * (3 / 4 + 3 / o.u (J x)) * (o.Gh (o.fj φ i x J)) (o.fj φ i x J)) + ∑ x, ∑ a ∈ range M, φ (ins i a J) * (2 * (o.Hh a) (o.fj φ i x J) + (∑ c ∈ range M, o.T a c * φ (ins i c J)) / 4)
    have u1 (j) := o.u1 _ (z j); have u0 (j) := one_pos.trans_le (u1 j)
    --> u1 : ∀ (j : Fin 4), 1 ≤ o.u (J j);  u0 : ∀ (j : Fin 4), 0 < o.u (J j)
    have U : 0 < ∑ j, o.u (J j) := Finset.sum_pos (fun j _ => u0 j) (by simp)
    refine add_le_add ((csB _ o.sy o.po _ _ (fun j => o.u (J j) / ∑ j, o.u (J j)) (fun j _ => div_pos (u0 j) U) (by rw [← sum_div, div_self U.ne'])).trans (sum_le_sum fun j _ => ?_)) (le_of_eq ?_)
    --> j : Fin 4;  x✝ : j ∈ Finset.univ
    --> ⊢ (o.Gh (o.fj φ i j J)) (o.fj φ i j J) / (o.u (J j) / ∑ j, o.u (J j)) ≤ (o.Gh (o.fj φ i j J)) (o.fj φ i j J) / 4 + (∑ m, o.u (J (j.succAbove m))) / 3 * (3 / 4 + 3 / o.u (J j)) * (o.Gh (o.fj φ i j J)) (o.fj φ i j J)
    · rw [Fin.sum_univ_succAbove _ j, div_div_eq_mul_div]
      --> ⊢ … * (o.u (J j) + ∑ i, o.u (J (j.succAbove i))) / o.u (J j) ≤ …
      have a : 3 ≤ ∑ m, o.u (J (j.succAbove m)) := le_trans (by simp) (sum_le_sum fun m _ => u1 _)
      have := u0 j; have := o.po (o.fj φ i j J)
      --> this✝ : 0 < o.u (J j);  this : 0 ≤ (o.Gh (o.fj φ i j J)) (o.fj φ i j J)
      field_simp; /-> ⊢ … * 4 ≤ … * (o.u (J j) + (∑ i, o.u (J (j.succAbove i))) * (o.u (J j) + 4)) -/ nlinarith [mul_nonneg (mul_nonneg this (u0 j).le) (sub_nonneg.2 a)]
    --> ⊢ ∑ a ∈ range M, φ (ins i a J) * (2 * (o.Hh a) (∑ x, o.fj φ i x J) + ∑ c ∈ range M, o.T a c * φ (ins i c J)) = ∑ x, ∑ a ∈ range M, φ (ins i a J) * (2 * (o.Hh a) (o.fj φ i x J) + (∑ c ∈ range M, o.T a c * φ (ins i c J)) / 4)
    · rw [sum_comm]; sc a ha; simp only [Fin.sum_univ_four, map_add]; /-> a : ℕ;  ha : a < M  ⊢ (long) -/ ring
  --> z : ¬∀ (j : Fin 4), J j < M
  obtain ⟨k, n⟩ := not_forall.1 z
  --> k : Fin 4;  n : ¬J k < M
  have p (a) : φ (ins i a J) = 0 := s _ (by rw [mci, mc]; /-> a : ℕ  ⊢ ¬(a < M ∧ ∀ (i : Fin 4), J i < M) -/ tauto)
  have q (j) (h : j ≠ k) : o.fj φ i j J = 0 := sum_eq_zero fun c _ => sum_eq_zero fun d _ => by rw [s _ (fun m => n (by simpa [h.symm] using mc.1 ((mci i).1 m).2 k)), zero_smul]
  rw [Fintype.sum_eq_single k fun j h => by simp [q j h]] at hf
  --> hf : f = mq M (J k) • o.fj φ i k J
  rw [Fintype.sum_eq_single k fun j h => by simp [OneB.tj, q j h, p]]; simp [OneB.tj, p, n, hf, mq]; /-> ⊢ 2⁻¹ * (2⁻¹ * (o.Gh (o.fj φ i k J)) (o.fj φ i k J)) ≤ (o.Gh (o.fj φ i k J)) (o.fj φ i k J) / 4 -/ linarith
theorem OneB.low (B : Bas M e) {F} (h : C5 F) {w} (bz : Baz e w) (E : ℝ) : ∃ T, HasSum (fun I => (∑ i, (o.ep (I i) + 1/2 * ∑ j, wt w i j I) - E) * (co e F I - φ I)^2) T ∧
    T + ∑ I ∈ cube 5 M, Hop M o.hm (Vc e) E φ I * (2 * co e F I - φ I) ≤ En F - E * ∫ x, F x * F x ∂μn 5 + ∑ I ∈ cube 5 M, φ I * Cop M o.u o.O φ I := by
  have N : HasSum (fun I => (co e F I - φ I)^2) _ := (((frn B.f 5).s h.l h.l).sub (hs_if (cube 5 M) fun I => φ I * (2 * co e F I - φ I))).cg (fun I => by
    --> I : Fin 5 → ℕ
    --> ⊢ ((∫ (x : Fin 5 → Space), pe e I x * F x ∂μn 5) * ∫ (x : Fin 5 → Space), pe e I x * F x ∂μn 5 - if I ∈ cube 5 M then φ I * (2 * co e F I - φ I) else 0) = (co e F I - φ I) ^ 2
    unfold co; split_ifs with z; ring; rw [s I z]; ring) rfl
  --> N : HasSum (fun I => (co e F I - φ I) ^ 2) (∫ (x : Fin 5 → Space), F x * F x ∂μn 5 - ∑ i ∈ cube 5 M, φ i * (2 * co e F i - φ i))
  have S (i : Fin 5) := (sm_bd (w := fun I : Tu => o.ep (I i)) N.summable (o.eb.imp fun _ k _ => k _)).hasSum
  --> S : ∀ (i : Fin 5), HasSum (fun i_1 => o.ep (i_1 i) * (co e F i_1 - φ i_1) ^ 2) (∑' (b : Tu), o.ep (b i) * (co e F b - φ b) ^ 2)
  choose T hT lT using pairB B s h bz
  --> T : Fin 5 → Fin 4 → ℝ
  --> hT : ∀ (i : Fin 5) (j : Fin 4), HasSum (fun I => wt w i j I * (co e F I - φ I) ^ 2) (T i j)
  --> lT : ∀ (i : Fin 5) (j : Fin 4), T i j + ∑ I ∈ cube 5 M, P2 M i (i.succAbove j) (Vc e) φ I * (2 * co e F I - φ I) + 2 * (∑' (I : Tu), Xt M e φ F i (i.succAbove j) I + ∑' (I : Tu), Xt M e φ F (i.succAbove j) i I) ≤ ∫ (x : Fin 5 → Space), F x * (F x * vv i (i.succAbove j) x) ∂μn 5
  have one (i : Fin 5) := hasSum_le (fun J => ?_) ((fib i (hs_if (cube 5 M) fun I => P1 M i o.hm φ I * (2 * co e F I - φ I))).add (fib i (S i)))
    (((sl_h B.f h i).add ((fib i (hasSum_sum (s := .univ) fun j _ => (Xt_s B s h i (i.succAbove j)).hasSum)).mul_left 2)).add (hasSum_sum (s := .univ) fun j _ => o.ts s i j))
  --> one : ∀ (i : Fin 5), ∑ i_1 ∈ cube 5 M, P1 M i o.hm φ i_1 * (2 * co e F i_1 - φ i_1) + ∑' (b : Tu), o.ep (b i) * (co e F b - φ b) ^ 2 ≤ ∫ (x : Fin 5 → Space), hd5 i F F x ∂μn 5 + 2 * ∑ i_1, ∑' (b : Tu), Xt M e φ F i (i.succAbove i_1) b + ∑ i_1, ∑ I ∈ cube 5 M, φ I * P2 M i (i.succAbove i_1) (o.O (ur o.u I i (i.succAbove i_1))) φ I
  · refine ⟨_, ((hasSum_sum (s := .univ) fun i _ => (S i).add ((hasSum_sum (s := .univ) fun j _ => hT i j).mul_left (1/2))).sub (N.mul_left E)).cg (fun I => by simp only [sub_mul, add_mul, sum_mul, mul_assoc]) rfl, ?_⟩
    --> ⊢ ∑ i, (∑' (b : Tu), o.ep (b i) * (co e F b - φ b) ^ 2 + 1 / 2 * ∑ i_1, T i i_1) - E * (… - ∑ i ∈ cube 5 M, φ i * (2 * co e F i - φ i)) + ∑ I ∈ cube 5 M, Hop M o.hm (Vc e) E φ I * (2 * co e F I - φ I) ≤ En F - E * ∫ (x : Fin 5 → Space), F x * F x ∂μn 5 + …
    have a := sum_le_sum (s := .univ) fun i _ => one i
    --> a : ∑ i, (∑ i_1 ∈ cube 5 M, P1 M i o.hm φ i_1 * (2 * co e F i_1 - φ i_1) + ∑' (b : Tu), o.ep (b i) * (co e F b - φ b) ^ 2) ≤ ∑ i, (∫ (x : Fin 5 → Space), hd5 i F F x ∂μn 5 + 2 * ∑ i_1, ∑' (b : Tu), Xt M e φ F i (i.succAbove i_1) b + ∑ i_1, ∑ I ∈ cube 5 M, φ I * P2 M i (i.succAbove i_1) (o.O (ur o.u I i (i.succAbove i_1))) φ I)
    have b := sum_le_sum (s := .univ) fun i _ => sum_le_sum (s := .univ) fun j _ => lT i j
    --> b : ∑ i, ∑ i_1, (T i i_1 + ∑ I ∈ cube 5 M, P2 M i (i.succAbove i_1) (Vc e) φ I * (2 * co e F I - φ I) + 2 * (∑' (I : Tu), Xt M e φ F i (i.succAbove i_1) I + ∑' (I : Tu), Xt M e φ F (i.succAbove i_1) i I)) ≤ ∑ i, ∑ i_1, ∫ (x : Fin 5 → Space), F x * (F x * vv i (i.succAbove i_1) x) ∂μn 5
    have c : ∑ i : Fin 5, ∑ j, ∑' I, Xt M e φ F (i.succAbove j) i I = ∑ i : Fin 5, ∑ j, ∑' I, Xt M e φ F i (i.succAbove j) I := by
      simp only [offd fun i j => ∑' I, Xt M e φ F i j I, offd fun i j => ∑' I, Xt M e φ F j i I, sum_sub_distrib]; /-> ⊢ ∑ x, ∑ j, ∑' (I : Tu), Xt M e φ F j x I - ∑ x, ∑' (I : Tu), Xt M e φ F x x I = ∑ x, ∑ j, ∑' (I : Tu), Xt M e φ F x j I - ∑ x, ∑' (I : Tu), Xt M e φ F x x I -/ rw [sum_comm]
    simp only [Cop, mul_sum _ _ (φ _)]
    --> ⊢ … ≤ … + ∑ I ∈ cube 5 M, ∑ x, ∑ i, φ I * P2 M x (x.succAbove i) (o.O (ur o.u I x (x.succAbove i))) φ I
    simp only [Hop, En, sub_mul, add_mul, sum_mul, mul_assoc, sum_add_distrib, sum_sub_distrib, ← mul_sum _ _ (2:ℝ), ← mul_sum _ _ (1/2:ℝ), ← mul_sum _ _ E, sum_comm (s := cube 5 M)] at a b ⊢
    --> a : ∑ x, ∑ i ∈ cube 5 M, P1 M x o.hm φ i * (2 * co e F i - φ i) + ∑ x, ∑' (b : Tu), o.ep (b x) * (co e F b - φ b) ^ 2 ≤ ∑ x, ∫ (x_1 : Fin 5 → Space), hd5 x F F x_1 ∂μn 5 + 2 * ∑ i, … + ∑ x, ∑ i, ∑ I ∈ cube 5 M, φ I * P2 M x (x.succAbove i) (o.O (ur o.u I x (x.succAbove i))) φ I
    --> b : ∑ x, ∑ x_1, T x x_1 + ∑ x, ∑ x_1, ∑ I ∈ cube 5 M, P2 M x (x.succAbove x_1) (Vc e) φ I * (2 * co e F I - φ I) + 2 * (∑ x, ∑ x_1, ∑' (I : Tu), Xt M e φ F x (x.succAbove x_1) I + ∑ x, ∑ x_1, ∑' (I : Tu), Xt M e φ F (x.succAbove x_1) x I) ≤ …
    --> ⊢ (long)
    linarith
  --> i : Fin 5;  J : Fin 4 → ℕ
  --> ⊢ (∑' (a : ℕ), if ins i a J ∈ cube 5 M then P1 M i o.hm φ (ins i a J) * (2 * co e F (ins i a J) - φ (ins i a J)) else 0) + ∑' (a : ℕ), o.ep (ins i a J i) * (co e F (ins i a J) - φ (ins i a J)) ^ 2 ≤ hf (sl e i F J) (sl e i F J) + 2 * ∑' (a : ℕ), ∑ i_1, Xt M e φ F i (i.succAbove i_1) (ins i a J) + ∑ i_1, o.tj φ i i_1 J
  have := (o.ob _ (sl_1 B.f h i J).1 (∑ j, mq M (J j) • o.fj φ i j J) (fun a => φ (ins i a J)) fun a n => s _ (by simp [mci, n.not_gt])).trans (add_le_add le_rfl (o.tl s i J _ rfl))
  --> this : ∑ a ∈ range M, (∑ c ∈ range M, o.hm a c * φ (ins i c J)) * (2 * ip (e a) (sl e i F J) - φ (ins i a J)) + ∑' (a : ℕ), o.ep a * (ip (e a) (sl e i F J) - φ (ins i a J)) ^ 2 ≤ (hf (sl e i F J) (sl e i F J) + 2 * ∑' (a : ℕ), if a < M then 0 else ip (e a) (sl e i F J) * (o.cf a) (∑ j, mq M (J j) • o.fj φ i j J)) + ∑ j, o.tj φ i j J
  simp only [sl_co B.f (frn B.f 4) i h.l] at this
  --> this : ∑ x ∈ range M, (∑ c ∈ range M, o.hm x c * φ (ins i c J)) * (2 * co e F (ins i x J) - φ (ins i x J)) + ∑' (a : ℕ), o.ep a * (co e F (ins i a J) - φ (ins i a J)) ^ 2 ≤ (hf (sl e i F J) (sl e i F J) + 2 * ∑' (a : ℕ), if a < M then 0 else co e F (ins i a J) * …) + ∑ j, o.tj φ i j J
  simp only [Fin.insertNth_apply_same]
  --> ⊢ … + ∑' (a : ℕ), o.ep a * … ≤ …
  refine le_of_eq_of_le ?_ (this.trans (le_of_eq ?_))
  --> ⊢ … = ∑ x ∈ range M, (∑ c ∈ range M, o.hm x c * φ (ins i c J)) * (2 * co e F (ins i x J) - φ (ins i x J)) + ∑' (a : ℕ), o.ep a * (co e F (ins i a J) - φ (ins i a J)) ^ 2
  · congr 1; rw [← (hs_lt M _).tsum_eq]; refine tsum_congr fun a => ?_
    --> a : ℕ
    --> ⊢ (if ins i a J ∈ cube 5 M then … else 0) = if a < M then (∑ c ∈ range M, o.hm a c * φ (ins i c J)) * (2 * co e F (ins i a J) - φ (ins i a J)) else 0
    by_cases z : J ∈ cube 4 M
    --> z : J ∈ cube 4 M
    · simp [mci, z, P1_i]
    --> z : J ∉ cube 4 M
    · simp [P1_i, show ∀ c, φ (ins i c J) = 0 from fun c => s _ (by simp [mci, z])]
  --> ⊢ (hf (sl e i F J) (sl e i F J) + 2 * ∑' (a : ℕ), if a < M then 0 else co e F (ins i a J) * (o.cf a) (∑ j, mq M (J j) • o.fj φ i j J)) + ∑ j, o.tj φ i j J = …
  congr 3; refine tsum_congr fun a => ?_
  --> a : ℕ  ⊢ (if a < M then 0 else …) = …
  simp only [Xt, fn_cv B s, P2, up_ins, up_ins', Fin.insertNth_apply_same, Fin.insertNth_apply_succAbove]; split_ifs; /-> h✝ : a < M  ⊢ 0 = ∑ x, 0 * (co e F (ins i a J) * ∑ x_1 ∈ range M, ∑ x_2 ∈ range M, Vc e a (J x) x_1 x_2 * φ (ins i x_1 (update J x x_2))) -/ simp
  --> h✝ : ¬a < M
  --> ⊢ … = ∑ x, mq M (J x) * (co e F (ins i a J) * ∑ x_1 ∈ range M, ∑ x_2 ∈ range M, Vc e a (J x) x_1 x_2 * φ (ins i x_1 (update J x x_2)))
  simp only [OneB.fj, map_sum, map_smul, smul_eq_mul, mul_sum]; sc j hj; sc c hc; sc d hd; rw [o.cy _ _ c hc d hd]; /-> j : Fin 4;  hj : j ∈ Finset.univ;  c : ℕ;  hc : c < M;  d : ℕ;  hd : d < M  ⊢ co e F (ins i a J) * (mq M (J j) * (φ (ins i c (update J j d)) * Vc e a (J j) c d)) = mq M (J j) * (co e F (ins i a J) * (Vc e a (J j) c d * φ (ins i c (update J j d)))) -/ ring
end
end
section
variable [FF]
open Function (update)
abbrev F5 (α : Type) := ℕ → ℕ → ℕ → ℕ → ℕ → α
abbrev a5 {α} (f : F5 α) (I : Tu) := f (I 0) (I 1) (I 2) (I 3) (I 4)
theorem ex5 (I : Tu) : ∃ a b c d e, I = ![a,b,c,d,e] := ⟨I 0, I 1, I 2, I 3, I 4, by ext i; /-> i : Fin 5  ⊢ I i = ![I 0, I 1, I 2, I 3, I 4] i -/ fin_cases i <;> rfl⟩
theorem all5 {P : Fin 5 → Prop} : (∀ i, P i) ↔ P 0 ∧ P 1 ∧ P 2 ∧ P 3 ∧ P 4 := by simp [Fin.forall_fin_succ]
theorem eta5 (I : Tu) : ![I 0, I 1, I 2, I 3, I 4] = I := by ext i; /-> i : Fin (Nat.succ 0).succ.succ.succ.succ  ⊢ ![I 0, I 1, I 2, I 3, I 4] i = I i -/ fin_cases i <;> rfl
theorem sel_e (I : Tu) (i : Fin 5) : sel i (I 0) (I 1) (I 2) (I 3) (I 4) = I i := by fin_cases i <;> rfl
theorem up_e (I : Tu) (i : Fin 5) (x) : ![up 0 i x (I 0), up 1 i x (I 1), up 2 i x (I 2), up 3 i x (I 3), up 4 i x (I 4)] = update I i x := by ext m; /-> m : Fin (Nat.succ 0).succ.succ.succ.succ  ⊢ … m = update I i x m -/ fin_cases i <;> fin_cases m <;> rfl
def Sy (s : ℝ) (φ : Tu → ℝ) := ∀ i j : Fin 5, i ≠ j → (i.val < 3 ↔ j.val < 3) → ∀ I, φ (I ∘ Equiv.swap i j) = s * φ I
theorem Sy.e {s φ} (h : Sy s φ) (a b c d e) : φ ![b,a,c,d,e] = s * φ ![a,b,c,d,e] ∧ φ ![a,c,b,d,e] = s * φ ![a,b,c,d,e] ∧ φ ![a,b,c,e,d] = s * φ ![a,b,c,d,e] ∧ φ ![c,b,a,d,e] = s * φ ![a,b,c,d,e] := by
  refine ⟨.trans ?_ (h 0 1 (by decide) (by decide) _), .trans ?_ (h 1 2 (by decide) (by decide) _), .trans ?_ (h 3 4 (by decide) (by decide) _), .trans ?_ (h 0 2 (by decide) (by decide) _)⟩ <;> (congr 1; ext i; fin_cases i <;> rfl)
theorem Sy.z {φ} (h : Sy (-1) φ) {a b c d e} (k : a = b ∨ a = c ∨ b = c ∨ d = e) : φ ![a,b,c,d,e] = 0 := by
  obtain ⟨_, _, _, _⟩ := h.e a b c d e; /-> left✝² : φ ![b, a, c, d, e] = -1 * φ ![a, b, c, d, e];  left✝¹ : φ ![a, c, b, d, e] = -1 * φ ![a, b, c, d, e];  left✝ : φ ![a, b, c, e, d] = -1 * φ ![a, b, c, d, e];  right✝ : φ ![c, b, a, d, e] = -1 * φ ![a, b, c, d, e] -/ rcases k with k|k|k|k <;> subst k <;> linarith
theorem Sy.mul {s t φ ψ} (h : Sy s φ) (k : Sy t ψ) : Sy (s*t) fun I => φ I * ψ I := fun i j a b I => by simp only [h i j a b, k i j a b]; /-> ⊢ s * φ I * (t * ψ I) = s * t * (φ I * ψ I) -/ ring
theorem sg_e (a b c d e) : sgn b a c d e = -sgn a b c d e ∧ sgn a c b d e = -sgn a b c d e ∧ sgn a b c e d = -sgn a b c d e := by
  have k (x y : ℕ) (h : x ≠ y) : Numerics.lt x y + Numerics.lt y x = 1 := by unfold Numerics.lt; /-> ⊢ ((if x < y then 1 else 0) + if y < x then 1 else 0) = 1 -/ split_ifs <;> omega
  have := k a b; have := k b c; have := k d e
  --> this✝¹ : a ≠ b → lt a b + lt b a = 1;  this✝ : b ≠ c → lt b c + lt c b = 1
  --> this : d ≠ e → lt d e + lt e d = 1
  unfold sgn; refine ⟨?_, ?_, ?_⟩ <;> split_ifs <;> first | omega | simp
theorem s_e (a b c) : (s0 b a c = s0 a b c ∧ s1 b a c = s1 a b c ∧ s2 b a c = s2 a b c) ∧ s0 a c b = s0 a b c ∧ s1 a c b = s1 a b c ∧ s2 a c b = s2 a b c := by
  unfold s0 s1 s2; /-> ⊢ (min b (min a c) = min a (min b c) ∧ max (min b a) (min (max b a) c) = max (min a b) (min (max a b) c) ∧ max b (max a c) = max a (max b c)) ∧ min a (min c b) = min a (min b c) ∧ max (min a c) (min (max a c) b) = max (min a b) (min (max a b) c) ∧ max a (max c b) = max a (max b c) -/ refine ⟨⟨?_, ?_, ?_⟩, ?_, ?_, ?_⟩ <;> omega
def asy (f : F5 ℝ) : F5 ℝ := fun a b c d e => sgn a b c d e * f (s0 a b c) (s1 a b c) (s2 a b c) (min d e) (max d e)
theorem asy_s (f) : Sy (-1) (a5 (asy f)) := by
  have p (a b c d e) : asy f b a c d e = -1 * asy f a b c d e := by simp [asy, (sg_e a b c d e).1, (s_e a b c).1]
  have q (a b c d e) : asy f a c b d e = -1 * asy f a b c d e := by simp [asy, (sg_e a b c d e).2.1, (s_e a b c).2]
  have r (a b c d e) : asy f a b c e d = -1 * asy f a b c d e := by simp [asy, (sg_e a b c d e).2.2, min_comm, max_comm]
  have s (a b c d e) : asy f c b a d e = -1 * asy f a b c d e := by rw [p, q, p]; /-> ⊢ -1 * (-1 * (-1 * asy f a b c d e)) = -1 * asy f a b c d e -/ ring
  generalize asy f = g at *
  --> g : F5 ℝ;  p : ∀ (a b c d e : ℕ), g b a c d e = -1 * g a b c d e
  --> q : ∀ (a b c d e : ℕ), g a c b d e = -1 * g a b c d e
  --> r : ∀ (a b c d e : ℕ), g a b c e d = -1 * g a b c d e
  --> s : ∀ (a b c d e : ℕ), g c b a d e = -1 * g a b c d e  ⊢ Sy (-1) (a5 g)
  intro i j a b I; /-> i j : Fin 5;  a : i ≠ j;  b : ↑i < 3 ↔ ↑j < 3;  I : Fin 5 → ℕ  ⊢ a5 g (I ∘ ⇑(Equiv.swap i j)) = -1 * a5 g I -/ fin_cases i <;> fin_cases j <;> simp at a b <;> first | exact p .. | exact q .. | exact r .. | exact s ..
theorem asy_e (f) {a b c d e} (p : a < b) (q : b < c) (r : d < e) : asy f a b c d e = f a b c d e := by
  rw [asy, show sgn a b c d e = 1 by unfold sgn Numerics.lt; grind, one_mul]; unfold s0 s1 s2; /-> ⊢ f (min a (min b c)) (max (min a b) (min (max a b) c)) (max a (max b c)) (min d e) (max d e) = f a b c d e -/ congr 1 <;> omega
theorem wl {P : F5 Prop} (p : ∀ a b c d e, P a b c d e → P b a c d e ∧ P a c b d e ∧ P a b c e d) (z : ∀ a b c d e, a = b ∨ a = c ∨ b = c ∨ d = e → P a b c d e) (h : ∀ a b c d e, a < b → b < c → d < e → P a b c d e) (a b c d e) : P a b c d e := by
  have k (a b c) (x : a < b) (y : b < c) : P a b c d e := by
    rcases lt_trichotomy d e with t|t|t
    --> t : d < e
    exacts [h _ _ _ _ _ x y t, z _ _ _ _ _ (by omega), (p _ _ _ _ _ (h _ _ _ _ _ x y t)).2.2]
  have m (a b) (x : a < b) : P a b c d e := by
    obtain t|t|t|t : b < c ∨ (a < c ∧ c < b) ∨ c < a ∨ a = c ∨ b = c := by omega
    exacts [k _ _ _ x t, (p _ _ _ _ _ (k _ _ _ t.1 t.2)).2.1, (p _ _ _ _ _ (p _ _ _ _ _ (k _ _ _ t x)).1).2.1, z _ _ _ _ _ (by omega)]
  rcases lt_trichotomy a b with t|t|t
  --> t : a < b
  exacts [m _ _ t, z _ _ _ _ _ (by omega), (p _ _ _ _ _ (m _ _ t)).1]
theorem Sy.wl {φ} (h : Sy (-1) φ) {P : F5 Prop} (p : ∀ a b c d e, P a b c d e → P b a c d e ∧ P a c b d e ∧ P a b c e d) (k : ∀ a b c d e, a < b → b < c → d < e → φ ![a,b,c,d,e] ≠ 0 → P a b c d e) (I) (n : φ I ≠ 0) : a5 P I := by
  obtain ⟨a, b, c, d, e, rfl⟩ := ex5 I
  --> a b c d e : ℕ;  n : φ ![a, b, c, d, e] ≠ 0  ⊢ a5 P ![a, b, c, d, e]
  refine W.wl (P := fun a b c d e => φ ![a,b,c,d,e] ≠ 0 → P a b c d e) (fun a b c d e x => ?_) (fun a b c d e x y => (y (h.z x)).elim) k a b c d e n
  --> n : φ ![a✝, b✝, c✝, d✝, e✝] ≠ 0;  x : φ ![a, b, c, d, e] ≠ 0 → P a b c d e
  --> ⊢ (φ ![b, a, c, d, e] ≠ 0 → P b a c d e) ∧ (φ ![a, c, b, d, e] ≠ 0 → P a c b d e) ∧ (φ ![a, b, c, e, d] ≠ 0 → P a b c e d)
  obtain ⟨u, v, w, -⟩ := h.e a b c d e; rw [u, v, w]; simp only [mul_ne_zero_iff]; have := p a b c d e; /-> u : φ ![b, a, c, d, e] = -1 * φ ![a, b, c, d, e];  v : φ ![a, c, b, d, e] = -1 * φ ![a, b, c, d, e];  w : φ ![a, b, c, e, d] = -1 * φ ![a, b, c, d, e];  this : P a b c d e → P b a c d e ∧ P a c b d e ∧ P a b c e d  ⊢ (-1 ≠ 0 ∧ φ ![a, b, c, d, e] ≠ 0 → P b a c d e) ∧ (-1 ≠ 0 ∧ φ ![a, b, c, d, e] ≠ 0 → P a c b d e) ∧ (-1 ≠ 0 ∧ φ ![a, b, c, d, e] ≠ 0 → P a b c e d) -/ tauto
theorem Sy.ext {φ ψ} (h : Sy (-1) φ) (k : Sy (-1) ψ) (e : ∀ a b c d e, a < b → b < c → d < e → φ ![a,b,c,d,e] = ψ ![a,b,c,d,e]) (I) : φ I = ψ I := by
  by_contra n
  --> n : ¬φ I = ψ I  ⊢ False
  exact Sy.wl (φ := fun I => φ I - ψ I) (fun i j a b I => by simp only [h i j a b, k i j a b]; ring) (P := fun _ _ _ _ _ => False) (by simp) (fun _ _ _ _ _ x y z n => n (sub_eq_zero.2 (e _ _ _ _ _ x y z))) I (sub_ne_zero.2 n)
theorem sum_sw (M) (σ : Equiv.Perm (Fin 5)) (F : Tu → ℝ) : ∑ I ∈ cube 5 M, F (I ∘ σ) = ∑ I ∈ cube 5 M, F I :=
  Finset.sum_equiv (σ.symm.arrowCongr (.refl _)) (fun I => by simp only [mc]; exact σ.forall_congr_right.symm) fun _ _ => rfl
def srt (M) := (cube 5 M).filter fun I => I 0 < I 1 ∧ I 1 < I 2 ∧ I 3 < I 4
theorem sum12 (M) {φ ψ} (h : Sy (-1) φ) (k : Sy (-1) ψ) : ∑ I ∈ cube 5 M, φ I * ψ I = 12 * ∑ I ∈ srt M, φ I * ψ I := by
  let T (P : F5 Prop) [∀ a b c d e, Decidable (P a b c d e)] := ∑ I ∈ cube 5 M, φ I * ψ I * if a5 P I then 1 else 0
  have f (i j : Fin 5) (a : i ≠ j ∧ (i.val < 3 ↔ j.val < 3)) (P : Tu → ℝ) : ∑ I ∈ cube 5 M, φ I * ψ I * P I = ∑ I ∈ cube 5 M, φ I * ψ I * P (I ∘ Equiv.swap i j) := by
    rw [← sum_sw M (Equiv.swap i j)]; /-> ⊢ ∑ I ∈ cube 5 M, φ (I ∘ ⇑(Equiv.swap i j)) * ψ (I ∘ ⇑(Equiv.swap i j)) * P (I ∘ ⇑(Equiv.swap i j)) = … -/ simp [h i j a.1 a.2, k i j a.1 a.2]
  let q (a b : ℕ) : ℝ := if a < b then 1 else 0
  have a := f 3 4 (by decide) fun I => q (I 3) (I 4)
  --> a : ∑ I ∈ cube 5 M, φ I * ψ I * q (I 3) (I 4) = ∑ I ∈ cube 5 M, φ I * ψ I * q ((I ∘ ⇑(Equiv.swap 3 4)) 3) ((I ∘ ⇑(Equiv.swap 3 4)) 4)
  have b := f 0 1 (by decide) fun I => q (I 3) (I 4) * q (I 0) (I 1)
  --> b : ∑ I ∈ cube 5 M, φ I * ψ I * (q (I 3) (I 4) * q (I 0) (I 1)) = ∑ I ∈ cube 5 M, φ I * ψ I * (q ((I ∘ ⇑(Equiv.swap 0 1)) 3) ((I ∘ ⇑(Equiv.swap 0 1)) 4) * q ((I ∘ ⇑(Equiv.swap 0 1)) 0) ((I ∘ ⇑(Equiv.swap 0 1)) 1))
  have c := f 1 2 (by decide) fun I => q (I 3) (I 4) * (q (I 0) (I 1) * q (I 1) (I 2))
  --> c : ∑ I ∈ cube 5 M, φ I * ψ I * (q (I 3) (I 4) * (q (I 0) (I 1) * q (I 1) (I 2))) = ∑ I ∈ cube 5 M, φ I * ψ I * (q ((I ∘ ⇑(Equiv.swap 1 2)) 3) ((I ∘ ⇑(Equiv.swap 1 2)) 4) * (q ((I ∘ ⇑(Equiv.swap 1 2)) 0) ((I ∘ ⇑(Equiv.swap 1 2)) 1) * q ((I ∘ ⇑(Equiv.swap 1 2)) 1) ((I ∘ ⇑(Equiv.swap 1 2)) 2)))
  have d := f 0 1 (by decide) fun I => q (I 3) (I 4) * (q (I 1) (I 2) * q (I 2) (I 0))
  --> d : ∑ I ∈ cube 5 M, φ I * ψ I * (q (I 3) (I 4) * (q (I 1) (I 2) * q (I 2) (I 0))) = ∑ I ∈ cube 5 M, φ I * ψ I * (q ((I ∘ ⇑(Equiv.swap 0 1)) 3) ((I ∘ ⇑(Equiv.swap 0 1)) 4) * (q ((I ∘ ⇑(Equiv.swap 0 1)) 1) ((I ∘ ⇑(Equiv.swap 0 1)) 2) * q ((I ∘ ⇑(Equiv.swap 0 1)) 2) ((I ∘ ⇑(Equiv.swap 0 1)) 0)))
  have e := f 0 2 (by decide) fun I => q (I 3) (I 4) * (q (I 0) (I 2) * q (I 2) (I 1))
  --> e : ∑ I ∈ cube 5 M, φ I * ψ I * (q (I 3) (I 4) * (q (I 0) (I 2) * q (I 2) (I 1))) = ∑ I ∈ cube 5 M, φ I * ψ I * (q ((I ∘ ⇑(Equiv.swap 0 2)) 3) ((I ∘ ⇑(Equiv.swap 0 2)) 4) * (q ((I ∘ ⇑(Equiv.swap 0 2)) 0) ((I ∘ ⇑(Equiv.swap 0 2)) 2) * q ((I ∘ ⇑(Equiv.swap 0 2)) 2) ((I ∘ ⇑(Equiv.swap 0 2)) 1)))
  rw [srt, Finset.sum_filter]
  --> ⊢ ∑ I ∈ cube 5 M, φ I * ψ I = 12 * ∑ a ∈ cube 5 M, if a 0 < a 1 ∧ a 1 < a 2 ∧ a 3 < a 4 then φ a * ψ a else 0
  linear_combination (norm := skip) -a - 2*b - 8*c - 4*e
  simp only [mul_sum, ← sum_add_distrib, ← sum_sub_distrib, ← Finset.sum_neg_distrib]
  refine sum_eq_zero fun I _ => ?_
  --> I : Fin 5 → ℕ;  x✝ : I ∈ cube 5 M  ⊢ (long)
  by_cases z : I 0 = I 1 ∨ I 0 = I 2 ∨ I 1 = I 2 ∨ I 3 = I 4
  --> z : I 0 = I 1 ∨ I 0 = I 2 ∨ I 1 = I 2 ∨ I 3 = I 4  ⊢ (long)
  · have := h.z z; rw [eta5] at this; /-> this : φ I = 0  ⊢ (long) -/ simp [this]
  --> z : ¬(I 0 = I 1 ∨ I 0 = I 2 ∨ I 1 = I 2 ∨ I 3 = I 4)  ⊢ (long)
  simp only [Function.comp, Equiv.swap_apply_def, q, Fin.reduceEq, if_true, if_false]
  obtain u|u : I 3 < I 4 ∨ I 4 < I 3 := by omega
  all_goals obtain v|v : I 0 < I 1 ∨ I 1 < I 0 := by omega
  --> v : I 0 < I 1  ⊢ (long)
  all_goals obtain w|w : I 0 < I 2 ∨ I 2 < I 0 := by omega
  --> w : I 0 < I 2  ⊢ (long)
  all_goals obtain x|x : I 2 < I 1 ∨ I 1 < I 2 := by omega
  --> x : I 2 < I 1  ⊢ (long)
  all_goals first | omega | (simp only [u, v, w, x, u.not_gt, v.not_gt, w.not_gt, x.not_gt, if_true, if_false, and_true, and_false]; ring)
theorem sum_srt (M) (F : Tu → ℝ) : ∑ I ∈ srt M, F I = ∑ c ∈ range M, ∑ e ∈ range M, ∑ b ∈ range c, ∑ a ∈ range b, ∑ d ∈ range e, F ![a,b,c,d,e] := by
  simp only [Finset.sum_sigma']
  --> ⊢ ∑ I ∈ srt M, F I = ∑ x ∈ (range M).sigma fun a => (range M).sigma fun a_1 => (range a).sigma fun a => (range a).sigma fun a => range a_1, F ![x.snd.snd.snd.fst, x.snd.snd.fst, x.fst, x.snd.snd.snd.snd, x.snd.fst]
  refine Finset.sum_nbij' (fun I => ⟨I 2, I 4, I 1, I 0, I 3⟩) (fun z => ![z.2.2.2.1, z.2.2.1, z.1, z.2.2.2.2, z.2.1]) ?_ ?_ (fun _ _ => eta5 _) (fun _ _ => rfl) (by simp [eta5])
  --> ⊢ ∀ a ∈ srt M, ⟨a 2, ⟨a 4, ⟨a 1, ⟨a 0, a 3⟩⟩⟩⟩ ∈ (range M).sigma fun a => (range M).sigma fun a_2 => (range a).sigma fun a => (range a).sigma fun a => range a_2
  all_goals intro z; simp [srt, mc, all5]; omega
theorem up_sw (I : Tu) (σ : Equiv.Perm (Fin 5)) (i c) : update (I ∘ σ) i c = update I (σ i) c ∘ σ := by simp [Function.update_comp_equiv]
def Jop (M : ℕ) (A : ℕ → ℕ → ℝ) (φ : Tu → ℝ) (I : Tu) := ∑ i, P1 M i A φ I
theorem Sy.jop {s φ} (h : Sy s φ) (M A) : Sy s (Jop M A φ) := fun i j a b I => by
  --> ⊢ Jop M A φ (I ∘ ⇑(Equiv.swap i j)) = s * Jop M A φ I
  rw [Jop, Jop, ← Equiv.sum_comp (Equiv.swap i j) fun i => P1 M i A φ I]; simp only [P1, up_sw, h i j a b, mul_sum, Function.comp_apply]; /-> ⊢ ∑ i_1, ∑ x ∈ range M, A (I ((Equiv.swap i j) i_1)) x * (s * φ (update I ((Equiv.swap i j) i_1) x)) = ∑ x, ∑ i_1 ∈ range M, s * (A (I ((Equiv.swap i j) x)) i_1 * φ (update I ((Equiv.swap i j) x) i_1)) -/ sring
theorem Sy.cop {s φ} (h : Sy s φ) (M u O) : Sy s (Cop M u O φ) := fun i j a b I => by
  --> ⊢ Cop M u O φ (I ∘ ⇑(Equiv.swap i j)) = s * Cop M u O φ I
  have h := h i j a b; generalize Equiv.swap i j = σ at h
  --> σ : Equiv.Perm (Fin 5);  h : ∀ (I : Fin 5 → ℕ), φ (I ∘ ⇑σ) = s * φ I
  --> ⊢ Cop M u O φ (I ∘ ⇑σ) = s * Cop M u O φ I
  have e (I) : Cop M u O φ I = _ := sum_congr rfl fun i _ => offd (fun i j => P2 M i j (O (ur u I i j)) φ I) i
  --> e : ∀ (I : Tu), Cop M u O φ I = ∑ i, (∑ j, P2 M i j (O (ur u I i j)) φ I - P2 M i i (O (ur u I i i)) φ I)
  have k (i j) : P2 M i j (O (ur u (I ∘ σ) i j)) φ (I ∘ σ) = s * P2 M (σ i) (σ j) (O (ur u I (σ i) (σ j))) φ I := by
    simp only [P2, up_sw, h, ur, Function.comp_apply, Equiv.sum_comp σ fun i => u (I i), mul_sum]; /-> ⊢ ∑ x ∈ range M, ∑ x_1 ∈ range M, O ((∑ i, u (I i) - u (I (σ i)) - u (I (σ j))) / 3) (I (σ i)) (I (σ j)) x x_1 * (s * φ (update (update I (σ j) x_1) (σ i) x)) = ∑ x ∈ range M, ∑ i_1 ∈ range M, s * (O ((∑ i, u (I i) - u (I (σ i)) - u (I (σ j))) / 3) (I (σ i)) (I (σ j)) x i_1 * φ (update (update I (σ j) i_1) (σ i) x)) -/ sring
  simp only [e, k, ← mul_sum, ← mul_sub]; congr 1
  --> ⊢ ∑ i, (∑ i_1, P2 M (σ i) (σ i_1) (O (ur u I (σ i) (σ i_1))) φ I - P2 M (σ i) (σ i) (O (ur u I (σ i) (σ i))) φ I) = ∑ i, (∑ j, P2 M i j (O (ur u I i j)) φ I - P2 M i i (O (ur u I i i)) φ I)
  exact Fintype.sum_equiv σ _ _ fun i => by congr 1; /-> a : i✝ ≠ j;  b : ↑i✝ < 3 ↔ ↑j < 3  ⊢ ∑ i_1, P2 M (σ i) (σ i_1) (O (ur u I (σ i) (σ i_1))) φ I = ∑ j, P2 M (σ i) j (O (ur u I (σ i) j)) φ I -/ exact Fintype.sum_equiv σ _ _ fun _ => rfl
theorem Hop_e (M A V E φ I) : Hop M A V E φ I = Jop M A φ I + 1/2 * Cop M 0 (fun _ => V) φ I - E * φ I := by simp only [Hop, Jop, Cop, sum_add_distrib, mul_sum]
theorem Sy.hop {s φ} (h : Sy s φ) (M A V E) : Sy s (Hop M A V E φ) := fun i j a b I => by simp only [Hop_e, h.jop _ _ i j a b, h.cop _ _ _ i j a b, h i j a b]; /-> ⊢ s * Jop M A φ I + 1 / 2 * (s * Cop M 0 (fun x => V) φ I) - E * (s * φ I) = s * (Jop M A φ I + 1 / 2 * Cop M 0 (fun x => V) φ I - E * φ I) -/ ring
theorem Jop_a {M A} (h : ∀ a < M, ∀ c < M, A a c = -A c a) (x y : Tu → ℝ) : ∑ I ∈ cube 5 M, x I * Jop M A y I = -∑ I ∈ cube 5 M, Jop M A x I * y I := by
  simp only [Jop, mul_sum, sum_mul, sum_comm (s := cube 5 M), ← Finset.sum_neg_distrib]; sc i hi
  --> i : Fin 5;  hi : i ∈ Finset.univ
  --> ⊢ ∑ x_1 ∈ cube 5 M, x x_1 * P1 M i A y x_1 = ∑ x_1 ∈ cube 5 M, -(P1 M i A x x_1 * y x_1)
  simp only [sum_ins M i, P1_i, mul_sum, sum_mul, ← Finset.sum_neg_distrib]; sc J hJ; rw [sum_comm]; sc a ha; sc c hc; rw [h a ha c hc]; /-> J : Fin 4 → ℕ;  hJ : J ∈ cube 4 M;  a : ℕ;  ha : a < M;  c : ℕ;  hc : c < M  ⊢ x (ins i c J) * (A c a * y (ins i a J)) = -(-A c a * x (ins i c J) * y (ins i a J)) -/ ring
theorem Jop_c {M A x y} (h : ∀ I ∈ cube 5 M, x I = y I) {I} (k : I ∈ cube 5 M) : Jop M A x I = Jop M A y I := by unfold Jop P1; sc i hi; sc c hc; /-> i : Fin 5;  hi : i ∈ Finset.univ;  c : ℕ;  hc : c < M  ⊢ A (I i) c * x (update I i c) = A (I i) c * y (update I i c) -/ rw [h _ (mcu k i hc)]
theorem Jop_l {ι} (s : Finset ι) (c : ι → ℝ) (φ : ι → Tu → ℝ) (M A I) : Jop M A (fun I => ∑ k ∈ s, c k * φ k I) I = ∑ k ∈ s, c k * Jop M A (φ k) I := by
  simp only [Jop, P1, mul_sum, sum_comm (s := s)]; /-> ⊢ ∑ i, ∑ x ∈ range M, ∑ i_1 ∈ s, A (I i) x * (c i_1 * φ i_1 (update I i x)) = ∑ x, ∑ y ∈ range M, ∑ x_1 ∈ s, c x_1 * (A (I x) y * φ x_1 (update I x y)) -/ sring
theorem Cop_l {ι} (s : Finset ι) (c : ι → ℝ) (φ : ι → Tu → ℝ) (M u O I) : Cop M u O (fun I => ∑ k ∈ s, c k * φ k I) I = ∑ k ∈ s, c k * Cop M u O (φ k) I := by
  simp only [Cop, P2, mul_sum, sum_comm (s := s)]; /-> ⊢ ∑ x, ∑ j, ∑ x_1 ∈ range M, ∑ x_2 ∈ range M, ∑ i ∈ s, O (ur u I x (x.succAbove j)) (I x) (I (x.succAbove j)) x_1 x_2 * (c i * φ i (update (update I (x.succAbove j) x_2) x x_1)) = ∑ x, ∑ x_1, ∑ x_2 ∈ range M, ∑ y ∈ range M, ∑ x_3 ∈ s, c x_3 * (O (ur u I x (x.succAbove x_1)) (I x) (I (x.succAbove x_1)) x_2 y * φ x_3 (update (update I (x.succAbove x_1) y) x x_2)) -/ sring
theorem Hop_l {ι} (s : Finset ι) (c : ι → ℝ) (φ : ι → Tu → ℝ) (M A V E I) : Hop M A V E (fun I => ∑ k ∈ s, c k * φ k I) I = ∑ k ∈ s, c k * Hop M A V E (φ k) I := by
  simp only [Hop_e, Jop_l, Cop_l, mul_sum, ← sum_add_distrib, ← sum_sub_distrib]; /-> ⊢ ∑ x ∈ s, (c x * Jop M A (φ x) I + 1 / 2 * (c x * Cop M 0 (fun x => V) (φ x) I) - E * (c x * φ x I)) = ∑ x ∈ s, c x * (Jop M A (φ x) I + 1 / 2 * Cop M 0 (fun x => V) (φ x) I - E * φ x I) -/ sring
theorem bil {ι κ} (t : Finset ι) (s : Finset κ) (c d : κ → ℝ) (f g : κ → ι → ℝ) : ∑ I ∈ t, (∑ k ∈ s, c k * f k I) * (∑ n ∈ s, d n * g n I) = ∑ k ∈ s, ∑ n ∈ s, c k * (∑ I ∈ t, f k I * g n I) * d n := by
  simp only [sum_mul_sum]; simp only [mul_sum, sum_mul, sum_comm (s := t)]; /-> ⊢ ∑ x ∈ s, ∑ y ∈ s, ∑ x_1 ∈ t, c x * f x x_1 * (d y * g y x_1) = ∑ x ∈ s, ∑ x_1 ∈ s, ∑ i ∈ t, c x * (f x i * g x_1 i) * d x_1 -/ sring
theorem ps_e {f : ℕ → ℕ → ℝ} (g : Fin 5 → Fin 5 → ℝ) (h : ∀ i j : Fin 5, i < j → f i j = g i j + g j i) : ∑ j ∈ range 5, ∑ i ∈ range j, f i j = ∑ i : Fin 5, ∑ j : Fin 4, g i (i.succAbove j) := by
  simp only [offd]; simp [all5] at h; simp [sum_range_succ, Fin.sum_univ_five, h]; /-> h : (f 0 1 = g 0 1 + g 1 0 ∧ f 0 2 = g 0 2 + g 2 0 ∧ f 0 3 = g 0 3 + g 3 0 ∧ f 0 4 = g 0 4 + g 4 0) ∧ (f 1 2 = g 1 2 + g 2 1 ∧ f 1 3 = g 1 3 + g 3 1 ∧ f 1 4 = g 1 4 + g 4 1) ∧ (f 2 3 = g 2 3 + g 3 2 ∧ f 2 4 = g 2 4 + g 4 2) ∧ f 3 4 = g 3 4 + g 4 3  ⊢ (long) -/ ring
theorem P2_s {i j} (n : i ≠ j) (M K φ I) : P2 M j i K φ I = P2 M i j (fun a b c d => K b a d c) φ I := by
  rw [P2, sum_comm]; /-> ⊢ ∑ y ∈ range M, ∑ x ∈ range M, K (I j) (I i) x y * φ (update (update I i y) j x) = … -/ simp only [P2, Function.update_comm n]
theorem Vc_s (e a b c d) : Vc e b a d c = Vc e a b c d := by rw [Vc, ← integral_prod_swap]; ic z; simp only [Prod.fst_swap, Prod.snd_swap, norm_sub_rev z.2]; /-> z : Space × Space  ⊢ e b z.2 * e d z.2 * (e a z.1 * e c z.1) * ‖z.1 - z.2‖⁻¹ = e a z.1 * e c z.1 * (e b z.2 * e d z.2) * ‖z.1 - z.2‖⁻¹ -/ ring
theorem sum64 (n) (f : ℕ → ℝ) : ∑ z ∈ range 64, ∑ t ∈ range n, (if t % 64 = z then f t else 0) = ∑ t ∈ range n, f t := by
  rw [sum_comm]; sc t ht; /-> t : ℕ;  ht : t < n  ⊢ (∑ x ∈ range 64, if t % 64 = x then f t else 0) = f t -/ simp [Nat.mod_lt]
def Bf (n : ℕ) (S : ℕ → ℕ → ℝ) (x y : ℕ → ℝ) := ∑ i ∈ range n, ∑ j ∈ range n, x i * y j * S i j
theorem gsch {N S} (sy : ∀ i j, S i j = S j i) {g e : ℕ → ℕ → ℝ} {K} (p : ∀ n < K, 0 < Bf N S (g n) (g n))
    (h : ∀ n t, g n t = e n t - ∑ m ∈ range n, Bf N S (e n) (g m) / Bf N S (g m) (g m) * g m t) : ∀ n < K, ∀ m < K, n ≠ m → Bf N S (g n) (g m) = 0 := by
  have s (x y) : Bf N S x y = Bf N S y x := by rw [Bf, sum_comm]; sc i hi; sc j hj; rw [sy]; /-> i : ℕ;  hi : i < N;  j : ℕ;  hj : j < N  ⊢ x j * y i * S i j = y i * x j * S i j -/ ring
  induction K with
  --> p : ∀ n < 0, 0 < Bf N S (g n) (g n)  ⊢ ∀ n < 0, ∀ m < 0, n ≠ m → Bf N S (g n) (g m) = 0
  | zero => simp
  | succ K ih =>
    --> ih : (∀ n < K, 0 < Bf N S (g n) (g n)) → ∀ n < K, ∀ m < K, n ≠ m → Bf N S (g n) (g m) = 0
    --> p : ∀ n < K + 1, 0 < Bf N S (g n) (g n)  ⊢ ∀ n < K + 1, ∀ m < K + 1, n ≠ m → Bf N S (g n) (g m) = 0
    have ih := ih fun n k => p n (by omega)
    --> ih : ∀ n < K, ∀ m < K, n ≠ m → Bf N S (g n) (g m) = 0
    have k (m) (k : m < K) : Bf N S (g K) (g m) = 0 := by
      have l (s : Finset ℕ) (c x y : ℕ → ℝ) : Bf N S (fun t => x t - ∑ m ∈ s, c m * g m t) y = Bf N S x y - ∑ m ∈ s, c m * Bf N S (g m) y := by
        simp only [Bf, sub_mul, sum_sub_distrib, sum_mul, mul_sum, sum_comm (s := s), mul_assoc]
      rw [funext (h K), l, Finset.sum_eq_single_of_mem m (mem_range.2 k) fun n a b => by rw [ih n (mem_range.1 a) m k b, mul_zero], div_mul_cancel₀ _ (p m (by omega)).ne', sub_self]
    intro n a m b c
    --> n : ℕ;  a : n < K + 1;  m : ℕ;  b : m < K + 1;  c : n ≠ m
    obtain ⟨x, y⟩|⟨rfl, y⟩|⟨x, rfl⟩ : (n < K ∧ m < K) ∨ (n = K ∧ m < K) ∨ (n < K ∧ m = K) := by omega
    exacts [ih n x m y c, k m y, (s _ _).trans (k n x)]
open MvPolynomial in
theorem JY (g : Fin 3) {a} (h : a < 49) (k : ∀ r < 2, jt g a r < 49 ∧ lo (jt g a r) = lo a) (n : Sp) : JJ g (Y a) n = ∑ r ∈ range 2, jc g a r * nr (jt g a r) / (8 * nr a) * Y (jt g a r) n := by
  have a9 : a < 169 := by omega
  have j9 {r} (m : r ∈ range 2) : jt g a r < 169 := (k r (mem_range.1 m)).1.trans (by decide)
  have ys (u v : Fin 3) : X u * pderiv v (Yp a) ∈ YS 13 := YS_X (YS_h ((Yp_h a9).d v) (by have := (lo_lt (n := 7) a9).2 h; omega) (by decide)) (by decide) u
  have m (u v : Fin 3) {b} (b9 : b < 169) : ap (Yp b * (X u * pderiv v (Yp a))) = Jm u v a b / dn (lo b + lo a) := by
    rw [Yp.eq_1 a]; simp only [map_sum, mul_sum, Derivation.map_smul, mo_d, mul_smul_comm, mo_X, map_smul, ap_Y b9, Jm, sum_div, v3 (ye a _), smul_eq_mul]; sc j hj
    --> j : ℕ;  hj : j < yn a
    --> ⊢ yc a j * (↑(ye a j ↑v) * (Mo b (ye a j 0 - nd (↑v) 0 + nd (↑u) 0) (ye a j 1 - nd (↑v) 1 + nd (↑u) 1) (ye a j 2 - nd (↑v) 2 + nd (↑u) 2) / dn (lo b + (ye a j 0 - nd (↑v) 0 + nd (↑u) 0 + (ye a j 1 - nd (↑v) 1 + nd (↑u) 1) + (ye a j 2 - nd (↑v) 2 + nd (↑u) 2))))) = yc a j * ↑(ye a j ↑v) * Mo b (ye a j 0 - nd (↑v) 0 + nd (↑u) 0) (ye a j 1 - nd (↑v) 1 + nd (↑u) 1) (ye a j 2 - nd (↑v) 2 + nd (↑u) 2) / dn (lo b + lo a)
    by_cases z : ye a j v = 0
    --> z : ye a j ↑v = 0
    · simp [z]
    --> z : ¬ye a j ↑v = 0
    simp only [mul_div_assoc, mul_assoc]; congr 5; have := fDeg a a9 j hj
    --> this : ye a j 0 + ye a j 1 + ye a j 2 = lo a  ⊢ … + (ye a j 2 - nd (↑v) 2 + nd (↑u) 2) = lo a
    fin_cases u <;> fin_cases v <;> simp [nd] at z ⊢ <;> omega
  have := YS_e (p := (8:ℝ) • Jp g (Yp a) - ∑ r ∈ range 2, jc g a r • Yp (jt g a r)) (sub_mem (Submodule.smul_mem _ _ (sub_mem (ys _ _) (ys _ _))) (Submodule.sum_mem _ fun r hr => Submodule.smul_mem _ _ (YS_h (Yp_h (j9 hr)) (lo13 (j9 hr)) le_rfl))) le_rfl n
  --> this : (evl ↑n) (8 • (Jp g) (Yp a) - ∑ r ∈ range 2, jc (↑g) a r • Yp (jt (↑g) a r)) = ∑ a_1 ∈ range (13 * 13), ap ((8 • (Jp g) (Yp a) - ∑ r ∈ range 2, jc (↑g) a r • Yp (jt (↑g) a r)) * Yn a_1) * Y a_1 ↑n
  rw [sum_eq_zero (s := range (13*13)) fun b hb => ?_] at this
  --> this : (evl ↑n) (8 • (Jp g) (Yp a) - ∑ r ∈ range 2, jc (↑g) a r • Yp (jt (↑g) a r)) = 0
  · unfold Y; rw [JJ_p]; simp only [map_sub, map_smul, map_sum, Yn, smul_eq_mul, sub_eq_zero] at this ⊢
    --> this : 8 * (evl ↑n) ((Jp g) (Yp a)) = ∑ x ∈ range 2, jc (↑g) a x * (evl ↑n) (Yp (jt (↑g) a x))
    --> ⊢ (nr a)⁻¹ * (evl ↑n) ((Jp g) (Yp a)) = ∑ x ∈ range 2, jc (↑g) a x * nr (jt (↑g) a x) / (8 * nr a) * ((nr (jt (↑g) a x))⁻¹ * (evl ↑n) (Yp (jt (↑g) a x)))
    rw [eq_div_of_mul_eq (by norm_num) ((mul_comm _ _).trans this), sum_div, mul_sum]; refine sum_congr rfl fun r hr => ?_
    --> r : ℕ;  hr : r ∈ range 2
    --> ⊢ (nr a)⁻¹ * (jc (↑g) a r * (evl ↑n) (Yp (jt (↑g) a r)) / 8) = jc (↑g) a r * nr (jt (↑g) a r) / (8 * nr a) * ((nr (jt (↑g) a r))⁻¹ * (evl ↑n) (Yp (jt (↑g) a r)))
    have := nr_p (j9 hr); /-> this : 0 < nr (jt (↑g) a r) -/ field_simp
  --> b : ℕ;  hb : b ∈ range (13 * 13)
  --> ⊢ ap ((8 • (Jp g) (Yp a) - ∑ r ∈ range 2, jc (↑g) a r • Yp (jt (↑g) a r)) * Yn b) * Y b ↑n = 0
  have b9 : b < 169 := mem_range.1 hb
  rw [mul_comm _ (Yn b), Yn, smul_mul_assoc, map_smul]; refine mul_eq_zero_of_left (smul_eq_zero_of_right _ ?_) _
  --> ⊢ ap (Yp b * (8 • (Jp g) (Yp a) - ∑ r ∈ range 2, jc (↑g) a r • Yp (jt (↑g) a r))) = 0
  simp only [mul_sub, mul_smul_comm, mul_sum, map_sub, map_smul, map_sum, Jp_e, m _ _ b9, smul_eq_mul]
  --> ⊢ 8 * (Jm (↑g) (↑(g + 1)) a b / dn (lo b + lo a)) - 8 * (Jm (↑(g + 1)) (↑g) a b / dn (lo b + lo a)) - ∑ x ∈ range 2, jc (↑g) a x * ap (Yp b * Yp (jt (↑g) a x)) = 0
  rw [sum_congr rfl fun r hr => by rw [ap_YY b9 (j9 hr), (k r (mem_range.1 hr)).2, ← mul_div_assoc], ← sum_div, ← fJm g g.2 a h b b9, show (g+1).val = (g.val+1) % 3 from rfl]; /-> ⊢ 8 * (Jm (↑g) ((↑g + 1) % 3) a b / dn (lo b + lo a)) - 8 * (Jm ((↑g + 1) % 3) (↑g) a b / dn (lo b + lo a)) - 8 * (Jm (↑g) ((↑g + 1) % 3) a b - Jm ((↑g + 1) % 3) (↑g) a b) / dn (lo b + lo a) = 0 -/ ring
theorem pv {F} (h : Dec F) (a) (x) : orb a F x = F ‖x‖ * Y a (dir x) := rfl
theorem orb_n {a} (h : a < 169) (F x) : orb a F (-x) = (-1)^lo a * orb a F x := by
  have this (x) : Y a (-x) = (-1)^lo a * Y a x := hom_ind (P := fun p => evl (-x) p = (-1)^lo a * evl x p) (by intro p q a b; simp [a, b, mul_add]) (by intro r i j k e; simp [← e, mo]; ring) (Yn_h h).1
  simp [orb, dir, this]; /-> ⊢ F ‖x‖ * ((-1) ^ lo a * Y a (‖x‖⁻¹ • x)) = (-1) ^ lo a * (F ‖x‖ * Y a (‖x‖⁻¹ • x)) -/ ring
theorem rd_e (b x) : rd b x = x := by simp [rd]
end
section
variable [FF]
open Function (update)
theorem beUp : 0 < beU := by norm_num [beU]
theorem mmU1 : mmU 1 = mom beU := by ext; /-> x✝ : ℕ  ⊢ mmU 1 x✝ = mom beU x✝ -/ simp [mmU, mom]
theorem mmU2 : mmU 2 = mom (beU+beU) := by ext; /-> x✝ : ℕ  ⊢ mmU 2 x✝ = mom (beU + beU) x✝ -/ simp [mmU, mom, two_mul]
theorem lagUz {l t} (h : t < l) (n) : lagU l n t = 0 := by simp [lagU, h]
theorem PUz (s) : ∀ t < lsU s, PU s t = 0 := fun t h => by simp [PU, rawU, lagUz h]
def radU (s : ℕ) := rf beU DU (PU s)
theorem radUD (s) : Dec (radU s) := rf_D beUp _ _
def gU (a : ℕ) := orb (alU a) (radU (shU a))
theorem gUB (a) : Bd (gU a) := orb_B _ (radUD _)
structure OaU (a : ℕ) : Prop where
  s : shU a < NSU
  a49 : alU a < 49
  a9 : alU a < 169
  l : lo (alU a) = lsU (shU a)
  lp : lo (alU a) < LPU
  l7 : lo (alU a) < 7
  ap : alU a < LPU * LPU
  o : oidU (shU a) (alU a) = a
theorem oaU {a} (h : a < MU) : OaU a := by
  obtain ⟨s, p, l, o⟩ := fOrbU a h; have := (fShU _ s).1; rw [← l] at this
  --> s : shU a < NSU;  p : alU a < LPU * LPU;  l : lo (alU a) = lsU (shU a);  o : oidU (shU a) (alU a) = a
  --> this : lo (alU a) < LPU
  exact ⟨s, p.trans_le (by decide), p.trans_le (by decide), l, this, this.trans_le (by decide), p, o⟩
theorem uiUe {c i} (h : c < MU) (k : i ≤ lo (alU c)) : cuU (uiU (shU c) i) = shU c ∧ iuU (uiU (shU c) i) = i := (fShU _ (oaU h).s).2.2.2 i (by have := (oaU h).l; /-> this : lo (alU c) = lsU (shU c)  ⊢ i < lsU (shU c) + 1 -/ omega)
theorem prU {a c} (h : a < MU) (k : c < MU) : Pr (alU a) (alU c) := ⟨(oaU h).a9, (oaU k).a49, by have := (oaU h).l7; have := (oaU k).l7; /-> this✝ : lo (alU a) < 7;  this : lo (alU c) < 7  ⊢ lo (alU a) + lo (alU c) < 13 -/ omega⟩
theorem eqU {a c} (h : a < MU) (k : c < MU) : a = c ↔ shU a = shU c ∧ alU a = alU c := ⟨by simp +contextual, fun e => by rw [← (oaU h).o, e.1, e.2, (oaU k).o]⟩
theorem radUo {s t} (h : s < NSU) (k : t < NSU) (e : lsU s = lsU t) : ∫ r, radU s r * radU t r * r^2 ∂ R0 = if s = t then 1 else 0 := by
  obtain ⟨l1, n1, i1, -⟩ := fShU s h; obtain ⟨-, n2, i2, -⟩ := fShU t k
  --> l1 : lsU s < LPU;  n1 : nsU s < npU (lsU s);  i1 : sidU (lsU s) (nsU s) = s;  n2 : nsU t < npU (lsU t)
  --> i2 : sidU (lsU t) (nsU t) = t
  have S (l n m) : HI R0 (fun r => rf beU DU (rawU l n) r * rf beU DU (rawU l m) r * r^2) (S0U l n m) := by
    rw [S0U, mmU1]; /-> ⊢ HI R0 … (∑ i ∈ range DU, ∑ j ∈ range DU, rawU l n i * rawU l m j * mom beU (i + j + 2)) -/ exact HI.bil _ _ _ _ fun i _ j _ => hmn beUp i j 2
  have R (s r) : radU s r = (∑ i ∈ range 14, gsU (lsU s) (nsU s) i * rf beU DU (rawU (lsU s) i) r) / √(gnU (lsU s) (nsU s)) := by
    simp only [radU, rf, PU, sum_div, sum_mul, mul_sum]; rw [sum_comm]; /-> ⊢ ∑ y ∈ range 14, ∑ x ∈ range DU, gsU (lsU s) (nsU s) y * rawU (lsU s) y x / √(gnU (lsU s) (nsU s)) * mn beU x r = ∑ x ∈ range 14, ∑ i ∈ range DU, gsU (lsU s) (nsU s) x * (rawU (lsU s) x i * mn beU i r) / √(gnU (lsU s) (nsU s)) -/ sring
  rw [← e] at n2 i2
  --> n2 : nsU t < npU (lsU s);  i2 : sidU (lsU s) (nsU t) = t
  refine (((HI.bil (range 14) (range 14) (gsU (lsU s) (nsU s)) (gsU (lsU s) (nsU t)) fun i _ j _ => S (lsU s) i j).mul (√(gnU (lsU s) (nsU s)) * √(gnU (lsU s) (nsU t)))⁻¹).cg (fun r => by rw [R, R, ← e]; ring) ?_).e
  --> ⊢ (√(gnU (lsU s) (nsU s)) * √(gnU (lsU s) (nsU t)))⁻¹ * ∑ i ∈ range 14, ∑ j ∈ range 14, gsU (lsU s) (nsU s) i * gsU (lsU s) (nsU t) j * S0U (lsU s) i j = if s = t then 1 else 0
  split_ifs with z
  --> z : s = t
  --> ⊢ (√(gnU (lsU s) (nsU s)) * √(gnU (lsU s) (nsU t)))⁻¹ * ∑ i ∈ range 14, ∑ j ∈ range 14, gsU (lsU s) (nsU s) i * gsU (lsU s) (nsU t) j * S0U (lsU s) i j = 1
  · subst z; have := fGnU _ l1 _ n1; rw [Real.mul_self_sqrt this.le]; /-> k : s < NSU;  e : lsU s = lsU s;  n2 : nsU s < npU (lsU s);  i2 : sidU (lsU s) (nsU s) = s;  this : 0 < gnU (lsU s) (nsU s)  ⊢ (gnU (lsU s) (nsU s))⁻¹ * ∑ i ∈ range 14, ∑ j ∈ range 14, gsU (lsU s) (nsU s) i * gsU (lsU s) (nsU s) j * S0U (lsU s) i j = 1 -/ exact inv_mul_cancel₀ this.ne'
  --> z : ¬s = t
  --> ⊢ (√(gnU (lsU s) (nsU s)) * √(gnU (lsU s) (nsU t)))⁻¹ * ∑ i ∈ range 14, ∑ j ∈ range 14, gsU (lsU s) (nsU s) i * gsU (lsU s) (nsU t) j * S0U (lsU s) i j = 0
  exact mul_eq_zero_of_right _ (gsch (N := 14) (g := gsU (lsU s)) (e := dl) (fun i j => (S (lsU s) i j).eq (S _ j i) fun _ => by ring) (fGnU _ l1) (fun n t => by rw [gsU]; simp only [Bf, Finset.sum_range (n := n)]) _ n1 _ n2 fun q => z (by rw [← i1, q, i2]))
theorem gUo {a c} (h : a < MU) (k : c < MU) : ip (gU a) (gU c) = if a = c then 1 else 0 := by
  rw [gU, gU, horb (oaU h).a9 (oaU k).a9 (radUD _) (radUD _)]; simp only [eqU h k]
  --> ⊢ (if alU a = alU c then ∫ (r : ℝ), radU (shU a) r * radU (shU c) r * r ^ 2 ∂ R0 else 0) = if shU a = shU c ∧ alU a = alU c then 1 else 0
  by_cases z : alU a = alU c
  --> z : alU a = alU c
  · simp [z, radUo (oaU h).s (oaU k).s (by rw [← (oaU h).l, z, (oaU k).l])]
  --> z : ¬alU a = alU c
  · simp [z]
theorem hmoUe : hmoU = hmo beU := by ext; /-> x✝² x✝¹ x✝ : ℕ  ⊢ hmoU x✝² x✝¹ x✝ = hmo beU x✝² x✝¹ x✝ -/ simp only [hmoU, hmo, mmU1]
theorem JEUe {t : ℕ} (ht : 0 < t) (k q) : JEU t k q = Jg beU (t * beU) k q := by
  have b := beUp; have a : 0 < t * beU := by positivity
  --> b : 0 < beU
  have m (t) : mmU t = mom (t * beU) := rfl
  induction k generalizing q with
  --> ⊢ JEU t 0 q = Jg beU (↑t * beU) 0 q
  | zero => rw [JEU, div_eq_iff b.ne', mul_comm (Jg ..)]; cases q <;> simp [Jg_0 b a, Jg_r b a, m, add_mul]; congr 1; /-> ⊢ (↑t + 1) / ↑t = (↑t * beU + beU) / (↑t * beU) -/ field_simp
  --> ih : ∀ (q : ℕ), JEU t k q = Jg beU (↑t * beU) k q  ⊢ JEU t (k + 1) q = Jg beU (↑t * beU) (k + 1) q
  | succ k ih => rw [JEU, div_eq_iff b.ne', mul_comm (Jg ..)]; /-> ⊢ (if k + 1 = 0 then if q = 0 then Real.log ((↑t + 1) / ↑t) else mmU t (q - 1) - mmU (t + 1) (q - 1) else if q = 0 then 1 / ↑(k + 1) - ↑t * beU * JEU t (k + 1 - 1) 0 else ↑(k + 1) * JEU t (k + 1 - 1) (q - 1) - mmU (t + 1) (q - 1)) = beU * Jg beU (↑t * beU) (k + 1) q -/ cases q <;> simp [Jg_0 b a, Jg_r b a, m, add_mul, ih]
theorem JEU1 (k q) : JEU 1 k q = Jg beU beU k q := by simp [JEUe]
theorem yaUe : yaU = yA beU := by ext; /-> x✝¹ x✝ : ℕ  ⊢ yaU x✝¹ x✝ = yA beU x✝¹ x✝ -/ simp only [yaU, yA, mmU1]
theorem ybUe : ybU = yB beU := by ext; /-> x✝² x✝¹ x✝ : ℕ  ⊢ ybU x✝² x✝¹ x✝ = yB beU x✝² x✝¹ x✝ -/ simp only [ybU, yB, mmU1, Nat.cast_zero]
theorem K1Uh {k p q} (hk : k < 13) (hp : k+2 ≤ p) (hq : 2 ≤ q) (pN : p ≤ DPU) : HK beU (·⁻¹) k p q (K1U k p q) := by
  rw [K1U, yaUe, ybUe, mmU2, JEU1]; /-> ⊢ HK beU (fun x => x⁻¹) k p q (yA beU k p * Jg beU beU k q + ∑ j ∈ range DPU, yB beU k p j * mom (beU + beU) (j + q)) -/ exact HK1 beUp hk hp hq pN
theorem rhoUd {a c} (h : a < MU) (k : c < MU) : Den beU (lo (alU a) + lo (alU c)) (2*DU) (rhoU (shU a) (shU c)) fun r => radU (shU a) r * radU (shU c) r := by
  rw [(oaU h).l, (oaU k).l]; /-> ⊢ Den beU (lsU (shU a) + lsU (shU c)) (2 * DU) (rhoU (shU a) (shU c)) fun r => radU (shU a) r * radU (shU c) r -/ exact den_rf beU (by omega) (PUz _) (PUz _)
theorem rhoUs (s u) : rhoU s u = rhoU u s := by
  ext t; simp only [rhoU, Nat.cast_zero, ← Finset.sum_filter]
  --> t : ℕ
  --> ⊢ ∑ a ∈ range DU with a ≤ t ∧ t - a < DU, PU s a * PU u (t - a) = ∑ a ∈ range DU with a ≤ t ∧ t - a < DU, PU u a * PU s (t - a)
  refine Finset.sum_nbij' (t - ·) (t - ·) ?_ ?_ ?_ ?_ ?_ <;> intro i <;> simp only [Finset.mem_filter, mem_range] <;> intro h <;> try omega
  --> i : ℕ;  h : i < DU ∧ i ≤ t ∧ t - i < DU  ⊢ PU s i * PU u (t - i) = PU u (t - i) * PU s (t - (t - i))
  rw [Nat.sub_sub_self h.2.1, mul_comm]
theorem rhoUm (s u) : rhoU (min s u) (max s u) = rhoU s u := by rcases le_total s u with h|h <;> simp [h, rhoUs s u]
theorem VmUe {a b c d} (ha : a < MU) (hb : b < MU) (hc : c < MU) (hd : d < MU) : VmU a b c d = Vc gU a b c d := by
  have p := prU ha hc; have := p.s; have : 2*DU+2 ≤ DPU := by decide
  --> p : Pr (alU a) (alU c)
  refine ((twob beUp Ker1 p (oaU hb).a9 (oaU hd).a49 (rhoUd ha hc) (rhoUd hb hd) 0 (fun k p q => K1U k (p+2) (q+2)) fun k _ p _ q _ _ _ => K1Uh (by omega) (by omega) (by omega) (by omega)).cg (fun z => by simp only [gU, orb]; ring) ?_).e.symm
  --> ⊢ ∑ i ∈ range (min (lo (alU a)) (lo (alU c)) + 1), A2 (alU a) (alU c) (alU b) (alU d) i * ∑ q ∈ range (2 * DU), (∑ p ∈ range (2 * DU), rhoU (shU a) (shU c) p * K1U (kk (lo (alU a)) (lo (alU c)) i) (p + 2) (q + 2)) * rhoU (shU b) (shU d) q = VmU a b c d
  unfold VmU; sc i hi; rw [AtU, if_pos hi, rd_e]
  --> i : ℕ;  hi : i < min (lo (alU a)) (lo (alU c)) + 1
  --> ⊢ … = A2 (alU a) (alU c) (alU b) (alU d) i * RtU (shU a) (uiU (shU c) i) (min (shU b) (shU d)) (max (shU b) (shU d))
  by_cases z : ok (lo (alU b)) (lo (alU d)) (kk (lo (alU a)) (lo (alU c)) i) = 1
  --> z : ok (lo (alU b)) (lo (alU d)) (kk (lo (alU a)) (lo (alU c)) i) = 1
  · simp only [RtU, rd_e, RhU, uiUe (i := i) hc (by omega), rhoUm, ← (oaU ha).l, ← (oaU hc).l]
    --> ⊢ … = … * if min (shU b) (shU d) ≤ max (shU b) (shU d) ∧ i ≤ lo (alU a) ∧ ok (lsU (min (shU b) (shU d))) (lsU (max (shU b) (shU d))) (kk (lo (alU a)) (lo (alU c)) i) = 1 then ∑ q ∈ range (2 * DU), (∑ p ∈ range (2 * DU), rhoU (shU a) (shU c) p * K1U (kk (lo (alU a)) (lo (alU c)) i) (p + 2) (q + 2)) * rhoU (shU b) (shU d) q else 0
    rw [if_pos ⟨min_le_max, by omega, by rw [(oaU hb).l, (oaU hd).l] at z; rw [ok_e] at *; rcases le_total (shU b) (shU d) with h|h <;> simp [h] <;> omega⟩]
  --> z : ¬ok (lo (alU b)) (lo (alU d)) (kk (lo (alU a)) (lo (alU c)) i) = 1
  · simp [A20 p (oaU hb).a9 (oaU hd).a49 z]
theorem KmUe (a b c d) : KmU a b c d = VmU a b c d + ((hmU a c * dl b d + hmU b d * dl a c) / 4 - EU / 10 * (dl a c * dl b d)) := by
  unfold KmU; split_ifs with z; rfl; /-> z : ¬(a = c ∨ b = d)  ⊢ VmU a b c d = VmU a b c d + ((hmU a c * dl b d + hmU b d * dl a c) / 4 - EU / 10 * (dl a c * dl b d)) -/ simp [dl_e, not_or.1 z]
theorem KmUz {a b c d} (h : anU (alU a) (alU c) (alU b) (alU d) = 0) : KmU a b c d = 0 := by
  simp only [anU, Nat.add_eq_zero_iff, Finset.sum_eq_zero_iff, mul_eq_zero] at h
  --> h : (nd (alU a) (alU c) = 0 ∨ nd (alU b) (alU d) = 0) ∧ ∀ i ∈ range (min (lo (alU a)) (lo (alU c)) + 1), ∀ i_1 ∈ range (2 * kk (lo (alU a)) (lo (alU c)) i + 1), gz (alU a) (alU c) (gm (alU a) (alU c) i i_1) = 0 ∨ gz (alU b) (alU d) (gm (alU a) (alU c) i i_1) = 0
  have : VmU a b c d = 0 := sum_eq_zero fun i hi => by
    --> i : ℕ;  hi : i ∈ range (min (lo (alU a)) (lo (alU c)) + 1)
    --> ⊢ AtU (alU a) (alU c) (alU b) (alU d) i * RtU (shU a) (uiU (shU c) i) (min (shU b) (shU d)) (max (shU b) (shU d)) = 0
    rw [AtU, rd_e, A2, sum_eq_zero fun m hm => by rcases h.2 i hi m hm with z|z <;> simp [gz] at z <;> simp [G, z]]; /-> ⊢ (if i < min (lo (alU a)) (lo (alU c)) + 1 then 0 else 0) * … = 0 -/ simp
  rcases h.1 with z|z <;> simp [nd] at z <;> simp [KmUe, this, hmU, dl_e, z, ne_of_apply_ne _ z]
def JhU (g : Fin 3) (a c : ℕ) := ∑ r ∈ range 2, if joU g a r = c then jc g (alU a) r * nr (alU c) / (8 * nr (alU a)) else 0
theorem JhUs (g : Fin 3) {a} (h : a < MU) (f : ℕ → ℝ) : ∑ c ∈ range MU, JhU g a c * f c = ∑ r ∈ range 2, jc g (alU a) r * nr (alU (joU g a r)) / (8 * nr (alU a)) * f (joU g a r) := by
  simp only [JhU, sum_mul]; rw [sum_comm]; sc r hr; /-> r : ℕ;  hr : r < 2  ⊢ ∑ x ∈ range MU, (if joU (↑g) a r = x then jc (↑g) (alU a) r * nr (alU x) / (8 * nr (alU a)) else 0) * f x = … -/ simp [(fJoU g g.2 a h r hr).1]
theorem JhUY (g : Fin 3) {a} (h : a < MU) (f : ℕ → ℝ) (n : Sp) : ∑ c ∈ range MU, JhU g a c * (f (shU c) * Y (alU c) n) = f (shU a) * JJ g (Y (alU a)) n := by
  have j := fJoU g g.2 a h
  --> j : ∀ r < 2, joU (↑g) a r < MU ∧ shU (joU (↑g) a r) = shU a ∧ alU (joU (↑g) a r) = jt (↑g) (alU a) r
  rw [JhUs g h, JY g (oaU h).a49 fun r hr => by obtain ⟨x, y, z⟩ := j r hr; rw [← z, (oaU x).l, y, (oaU h).l]; exact ⟨(oaU x).a49, rfl⟩, mul_sum]
  --> ⊢ ∑ r ∈ range 2, jc (↑g) (alU a) r * nr (alU (joU (↑g) a r)) / (8 * nr (alU a)) * (f (shU (joU (↑g) a r)) * Y (alU (joU (↑g) a r)) ↑n) = ∑ i ∈ range 2, f (shU a) * (jc (↑g) (alU a) i * nr (jt (↑g) (alU a) i) / (8 * nr (alU a)) * Y (jt (↑g) (alU a) i) ↑n)
  sc r hr; simp only [j r hr]; /-> r : ℕ;  hr : r < 2  ⊢ jc (↑g) (alU a) r * nr (jt (↑g) (alU a) r) / (8 * nr (alU a)) * (f (shU a) * Y (jt (↑g) (alU a) r) ↑n) = f (shU a) * (jc (↑g) (alU a) r * nr (jt (↑g) (alU a) r) / (8 * nr (alU a)) * Y (jt (↑g) (alU a) r) ↑n) -/ ring
theorem JhUa (g) : ∀ a < MU, ∀ c < MU, JhU g a c = -JhU g c a := by
  have k {a c} (h : a < MU) (k : c < MU) : JhU g a c = dl (shU a) (shU c) * av fun x => JJ g (Y (alU a)) x * Y (alU c) x := by
    have := JJ_c (Y_d (alU a)) g
    --> this : Continuous (JJ g (Y (alU a)))
    rw [← (HI.sum (range MU) fun b hb => ((hYY (oaU (mem_range.1 hb)).a9 (oaU k).a9).mul (dl (shU b) (shU c))).mul (JhU g a b)).eq ((hav fun x => JJ g (Y (alU a)) x * Y (alU c) x).mul (dl (shU a) (shU c))) fun n => by
      --> n : ↑Sp
      --> ⊢ ∑ i ∈ range MU, JhU g a i * (dl (shU i) (shU c) * (Y (alU i) ↑n * Y (alU c) ↑n)) = dl (shU a) (shU c) * (JJ g (Y (alU a)) ↑n * Y (alU c) ↑n)
      rw [← mul_assoc, ← JhUY g h (dl · (shU c)), sum_mul]; /-> ⊢ … = ∑ i ∈ range MU, JhU g a i * (dl (shU i) (shU c) * Y (alU i) ↑n) * Y (alU c) ↑n -/ sring]
    --> ⊢ JhU g a c = ∑ i ∈ range MU, JhU g a i * (dl (shU i) (shU c) * if alU i = alU c then 1 else 0)
    rw [Finset.sum_eq_single_of_mem c (mem_range.2 k) fun b hb n => by rw [Ne, eqU (mem_range.1 hb) k] at n; grind [dl_e]]; /-> ⊢ JhU g a c = JhU g a c * (dl (shU c) (shU c) * if alU c = alU c then 1 else 0) -/ simp [dl_e]
  intro a h c m; rw [k h m, k m h]; simp only [mul_comm (JJ g (Y (alU a)) _), av_JJ (Y_d (alU c)) (Y_d (alU a)), dl_e, eq_comm (a := shU a)]; /-> a : ℕ;  h : a < MU;  c : ℕ;  m : c < MU  ⊢ ((if shU c = shU a then 1 else 0) * -av fun x => JJ g (Y (alU c)) x * Y (alU a) x) = -((if shU c = shU a then 1 else 0) * av fun x => JJ g (Y (alU c)) x * Y (alU a) x) -/ ring
def nnU (I : Tu) := ∏ i, nr (alU (I i))
theorem nnUp {I} (h : I ∈ cube 5 MU) : 0 < nnU I := Finset.prod_pos fun i _ => nr_p (oaU (mc.1 h i)).a9
theorem nnUs (I : Tu) (σ : Equiv.Perm (Fin 5)) : nnU (I ∘ σ) = nnU I := Equiv.prod_comp σ fun i => nr (alU (I i))
theorem JopU (g : Fin 3) {I} (h : I ∈ cube 5 MU) {x : Tu → ℝ} {y : F5 ℝ} (t : ℝ) (e : ∀ I ∈ cube 5 MU, x I = t * a5 y I / nnU I) :
    Jop MU (JhU g) x I = t/8 * (∑ i ∈ range 5, ∑ r ∈ range 2, let c := joU g (a5 (sel i) I) r; jc g (alU (a5 (sel i) I)) r * y (up 0 i c (I 0)) (up 1 i c (I 1)) (up 2 i c (I 2)) (up 3 i c (I 3)) (up 4 i c (I 4))) / nnU I := by
  rw [Finset.sum_range, mul_sum, sum_div, Jop]; sc i hi; rw [P1, JhUs g (mc.1 h i), mul_sum, sum_div]; sc r hr
  --> i : Fin 5;  hi : i ∈ Finset.univ;  r : ℕ;  hr : r < 2
  --> ⊢ jc (↑g) (alU (I i)) r * nr (alU (joU (↑g) (I i) r)) / (8 * nr (alU (I i))) * x (update I i (joU (↑g) (I i) r)) = (t / 8 * let c := joU (↑g) (a5 (sel ↑i) I) r; jc (↑g) (alU (a5 (sel ↑i) I)) r * y (up 0 (↑i) c (I 0)) (up 1 (↑i) c (I 1)) (up 2 (↑i) c (I 2)) (up 3 (↑i) c (I 3)) (up 4 (↑i) c (I 4))) / nnU I
  have j := (fJoU g g.2 _ (mc.1 h i) r hr).1
  --> j : joU (↑g) (I i) r < MU
  simp only [a5, sel_e]; generalize joU g (I i) r = c at *
  --> c : ℕ;  j : c < MU
  --> ⊢ jc (↑g) (alU (I i)) r * nr (alU c) / (8 * nr (alU (I i))) * x (update I i c) = t / 8 * (jc (↑g) (alU (I i)) r * …) / nnU I
  rw [e _ (mcu h i j), show y (up 0 i c (I 0)) (up 1 i c (I 1)) (up 2 i c (I 2)) (up 3 i c (I 3)) (up 4 i c (I 4)) = a5 y (update I i c) from congrArg (a5 y) (up_e I i c)]
  --> ⊢ … * (t * a5 y (update I i c) / nnU (update I i c)) = t / 8 * (jc (↑g) (alU (I i)) r * a5 y (update I i c)) / nnU I
  generalize a5 y _ = z; have := nr_p (oaU j).a9
  --> z : ℝ;  this : 0 < nr (alU c)
  --> ⊢ … * (t * z / nnU (update I i c)) = t / 8 * (jc (↑g) (alU (I i)) r * z) / nnU I
  simp [nnU, Fin.prod_univ_succAbove _ i]; /-> ⊢ … * (t * z / (nr (alU c) * ∏ x, nr (alU (I (i.succAbove x))))) = t / 8 * (jc (↑g) (alU (I i)) r * z) / (nr (alU (I i)) * ∏ x, nr (alU (I (i.succAbove x)))) -/ field_simp
def φU (k : ℕ) := a5 (phU 1 k)
def ttU (k t : ℕ) : Tu := ![tuU k t 0, tuU k t 1, tuU k t 2, tuU k t 3, tuU k t 4]
theorem φUy (k) : Sy (-1) (φU k) := asy_s (x1U 1 k)
theorem φUe (k I) : φU k I = a5 (phU 0 k) I / nnU I := by
  refine (φUy k).ext (ψ := fun I => a5 (asy (x1U 0 k)) I / nnU I) (fun i j a b I => by dsimp only; rw [asy_s _ i j a b, nnUs]; ring) (fun a b c d e p q r => ?_) I
  --> a b c d e : ℕ;  p : a < b;  q : b < c;  r : d < e
  --> ⊢ φU k ![a, b, c, d, e] = a5 (asy (x1U 0 k)) ![a, b, c, d, e] / nnU ![a, b, c, d, e]
  change asy (x1U 1 k) a b c d e = asy _ a b c d e / _
  --> ⊢ asy (x1U 1 k) a b c d e = asy (x1U 0 k) a b c d e / nnU ![a, b, c, d, e]
  rw [asy_e _ p q r, asy_e _ p q r]; simp only [x1U]; split_ifs with z
  --> z : fndU k a b c d e < ntU k ∧ tuU k (fndU k a b c d e) 0 = a ∧ tuU k (fndU k a b c d e) 1 = b ∧ tuU k (fndU k a b c d e) 2 = c ∧ tuU k (fndU k a b c d e) 3 = d ∧ tuU k (fndU k a b c d e) 4 = e
  --> ⊢ vlU (t0U k + fndU k a b c d e) 1 = vlU (t0U k + fndU k a b c d e) 0 / nnU ![a, b, c, d, e]
  · simp only [tuU] at z; /-> z : fndU k a b c d e < ntU k ∧ tpU (t0U k + fndU k a b c d e) 0 = a ∧ tpU (t0U k + fndU k a b c d e) 1 = b ∧ tpU (t0U k + fndU k a b c d e) 2 = c ∧ tpU (t0U k + fndU k a b c d e) 3 = d ∧ tpU (t0U k + fndU k a b c d e) 4 = e -/ simp [vlU, rd_e, z, nnU, Fin.prod_univ_five]
  --> z : ¬(fndU k a b c d e < ntU k ∧ tuU k (fndU k a b c d e) 0 = a ∧ tuU k (fndU k a b c d e) 1 = b ∧ tuU k (fndU k a b c d e) 2 = c ∧ tuU k (fndU k a b c d e) 3 = d ∧ tuU k (fndU k a b c d e) 4 = e)
  --> ⊢ 0 = 0 / nnU ![a, b, c, d, e]
  · simp
theorem φUt {k a b c d e} (p : a < b) (q : b < c) (r : d < e) (n : φU k ![a,b,c,d,e] ≠ 0) : ∃ t < ntU k, tuU k t 0 = a ∧ tuU k t 1 = b ∧ tuU k t 2 = c ∧ tuU k t 3 = d ∧ tuU k t 4 = e := by
  change asy (x1U 1 k) a b c d e ≠ 0 at n; rw [asy_e _ p q r] at n
  --> n : x1U 1 k a b c d e ≠ 0
  by_contra z; /-> z : ¬∃ t < ntU k, tuU k t 0 = a ∧ tuU k t 1 = b ∧ tuU k t 2 = c ∧ tuU k t 3 = d ∧ tuU k t 4 = e  ⊢ False -/ exact n (by simp only [x1U]; /-> ⊢ (if fndU k a b c d e < ntU k ∧ tuU k (fndU k a b c d e) 0 = a ∧ tuU k (fndU k a b c d e) 1 = b ∧ tuU k (fndU k a b c d e) 2 = c ∧ tuU k (fndU k a b c d e) 3 = d ∧ tuU k (fndU k a b c d e) 4 = e then vlU (t0U k + fndU k a b c d e) 1 else 0) = 0 -/ rw [if_neg fun h => z ⟨_, h⟩])
theorem φUw {k} {P : F5 Prop} (p : ∀ a b c d e, P a b c d e → P b a c d e ∧ P a c b d e ∧ P a b c e d) (h : ∀ t < ntU k, P (tuU k t 0) (tuU k t 1) (tuU k t 2) (tuU k t 3) (tuU k t 4)) {I} (n : φU k I ≠ 0) : P (I 0) (I 1) (I 2) (I 3) (I 4) :=
  (φUy k).wl p (fun a b c d e x y z n => by obtain ⟨t, l, rfl, rfl, rfl, rfl, rfl⟩ := φUt x y z n; exact h t l) I n
def FockU (φ : Tu → ℝ) := ∀ a b c d e, φ ![a,b,c,d,e] = φ ![d,b,c,a,e] + φ ![a,d,c,b,e] + φ ![a,b,d,c,e]
def ParU (φ : Tu → ℝ) := ∀ I ∈ cube 5 MU, φ I ≠ 0 → (∑ i, lo (alU (I i))) % 2 = 0
theorem nnUf (a b c d e) : nnU ![d,b,c,a,e] = nnU ![a,b,c,d,e] ∧ nnU ![a,d,c,b,e] = nnU ![a,b,c,d,e] ∧ nnU ![a,b,d,c,e] = nnU ![a,b,c,d,e] := by
  simp only [nnU, Fin.prod_univ_five, Matrix.cons_val]; /-> ⊢ nr (alU d) * nr (alU b) * nr (alU c) * nr (alU a) * nr (alU e) = nr (alU a) * nr (alU b) * nr (alU c) * nr (alU d) * nr (alU e) ∧ nr (alU a) * nr (alU d) * nr (alU c) * nr (alU b) * nr (alU e) = nr (alU a) * nr (alU b) * nr (alU c) * nr (alU d) * nr (alU e) ∧ nr (alU a) * nr (alU b) * nr (alU d) * nr (alU c) * nr (alU e) = nr (alU a) * nr (alU b) * nr (alU c) * nr (alU d) * nr (alU e) -/ refine ⟨?_, ?_, ?_⟩ <;> ring
structure GoodU (φ : Tu → ℝ) : Prop where
  y : Sy (-1) φ
  f : FockU φ
  p : ParU φ
  j : ∀ g, ∀ I ∈ cube 5 MU, Jop MU (JhU g) φ I = 0
theorem GoodU.lin {ι} (s : Finset ι) (c : ι → ℝ) {φ : ι → Tu → ℝ} (h : ∀ k ∈ s, GoodU (φ k)) : GoodU fun I => ∑ k ∈ s, c k * φ k I where
  y i j a b I := by simp only [mul_sum]; sc k hk; rw [(h k hk).y i j a b]; /-> k : ι;  hk : k ∈ s  ⊢ c k * (-1 * φ k I) = -1 * (c k * φ k I) -/ ring
  f a b c d e := by simp only [← sum_add_distrib]; sc k hk; rw [(h k hk).f]; /-> k : ι;  hk : k ∈ s  ⊢ c✝ k * (φ k ![d, b, c, a, e] + φ k ![a, d, c, b, e] + φ k ![a, b, d, c, e]) = c✝ k * φ k ![d, b, c, a, e] + c✝ k * φ k ![a, d, c, b, e] + c✝ k * φ k ![a, b, d, c, e] -/ ring
  p I m n := by obtain ⟨k, a, b⟩ := Finset.exists_ne_zero_of_sum_ne_zero n; /-> k : ι;  a : k ∈ s;  b : c k * φ k I ≠ 0  ⊢ (∑ i, lo (alU (I i))) % 2 = 0 -/ exact (h k a).p I m (right_ne_zero_of_mul b)
  j g I m := by rw [Jop_l]; /-> ⊢ ∑ k ∈ s, c k * Jop MU (JhU g) (φ k) I = 0 -/ exact sum_eq_zero fun k a => by rw [(h k a).j g I m, mul_zero]
section
variable {k : ℕ} (hk : k < NKU)
include hk
theorem φUc {I} (n : φU k I ≠ 0) : I ∈ cube 5 MU := mc.2 (all5.2 (φUw (P := fun a b c d e => a < MU ∧ b < MU ∧ c < MU ∧ d < MU ∧ e < MU) (by omega) (fun t h => by have := fTuU k hk t h; omega) n))
theorem ttUs {t} (h : t < ntU k) : ttU k t ∈ srt MU := by have := fTuU k hk t h; simp [srt, mc, all5, ttU]; /-> this : tuU k t 0 < tuU k t 1 ∧ tuU k t 1 < tuU k t 2 ∧ tuU k t 2 < MU ∧ tuU k t 3 < tuU k t 4 ∧ tuU k t 4 < MU ∧ fndU k (tuU k t 0) (tuU k t 1) (tuU k t 2) (tuU k t 3) (tuU k t 4) = t  ⊢ (tuU k t 0 < MU ∧ tuU k t 1 < MU ∧ tuU k t 2 < MU ∧ tuU k t 3 < MU ∧ tuU k t 4 < MU) ∧ tuU k t 0 < tuU k t 1 ∧ tuU k t 1 < tuU k t 2 ∧ tuU k t 3 < tuU k t 4 -/ omega
theorem ttUc {t} (h : t < ntU k) : ttU k t ∈ cube 5 MU := (Finset.mem_filter.1 (ttUs hk h)).1
theorem φUsum {ψ} (h : Sy (-1) ψ) : ∑ I ∈ cube 5 MU, φU k I * ψ I = 12 * ∑ t ∈ range (ntU k), φU k (ttU k t) * ψ (ttU k t) := by
  rw [sum12 _ (φUy k) h]; congr 1
  --> ⊢ ∑ I ∈ srt MU, φU k I * ψ I = ∑ t ∈ range (ntU k), φU k (ttU k t) * ψ (ttU k t)
  refine (Finset.sum_of_injOn (ttU k) (Set.LeftInvOn.injOn (f₁' := a5 (fndU k)) fun t h => (fTuU k hk t (mem_range.1 h)).2.2.2.2.2) (fun t h => ttUs hk (mem_range.1 h)) (fun I m n => mul_eq_zero_of_left ?_ _) fun _ _ => rfl).symm
  --> I : Tu;  m : I ∈ srt MU;  n : I ∉ ttU k '' ↑(range (ntU k))  ⊢ φU k I = 0
  by_contra z; obtain ⟨-, p, q, r⟩ := Finset.mem_filter.1 m
  --> z : ¬φU k I = 0;  p : I 0 < I 1;  q : I 1 < I 2;  r : I 3 < I 4  ⊢ False
  obtain ⟨t, l, e⟩ := φUt (k := k) p q r z; /-> t : ℕ;  l : t < ntU k;  e : tuU k t 0 = I 0 ∧ tuU k t 1 = I 1 ∧ tuU k t 2 = I 2 ∧ tuU k t 3 = I 3 ∧ tuU k t 4 = I 4 -/ exact n ⟨t, mem_range.2 l, by simp only [ttU, e, eta5]⟩
theorem φUb {I} (n : φU k I ≠ 0) : badU k (I 0) (I 1) (I 2) (I 3) (I 4) = 0 := by
  have := φUw (P := fun a b c d e => bad12U k a b c d e = 0) (fun a b c d e => by simp +contextual only [bad12U, bad2U, Nat.add_eq_zero_iff, and_self, implies_true]) (fBadU k hk) n
  --> this : bad12U k (I 0) (I 1) (I 2) (I 3) (I 4) = 0
  simp only [bad12U, bad2U, Nat.add_eq_zero_iff] at this; exact this.1.1.1.1.1.1
theorem φUg : GoodU (φU k) := by
  have B {I} (n : φU k I ≠ 0) := (ite_eq_left_iff.1 (Nat.add_eq_zero_iff.1 (φUb hk n)).1).mt one_ne_zero |> not_not.1
  --> B : ∀ {I : Tu}, φU k I ≠ 0 → phU 0 k (I 0) (I 1) (I 2) (I 3) (I 4) = phU 0 k (I 3) (I 1) (I 2) (I 0) (I 4) + phU 0 k (I 0) (I 3) (I 2) (I 1) (I 4) + phU 0 k (I 0) (I 1) (I 3) (I 2) (I 4) ∧ (lo (alU (I 0)) + lo (alU (I 1)) + lo (alU (I 2)) + lo (alU (I 3)) + lo (alU (I 4))) % 2 = 0
  refine ⟨φUy k, fun a b c d e => ?_, fun I _ n => by rw [Fin.sum_univ_five]; exact (B n).2, fun g => ?_⟩
  --> a b c d e : ℕ
  --> ⊢ φU k ![a, b, c, d, e] = φU k ![d, b, c, a, e] + φU k ![a, d, c, b, e] + φU k ![a, b, d, c, e]
  · have f (a b c d) (n : φU k ![a,b,c,d,e] ≠ 0) : φU k ![a,b,c,d,e] = φU k ![d,b,c,a,e] + φU k ![a,d,c,b,e] + φU k ![a,b,d,c,e] := by
      simp only [φUe, nnUf a b c d e, ← add_div]; congr 1; /-> ⊢ a5 (phU 0 k) ![a, b, c, d, e] = a5 (phU 0 k) ![d, b, c, a, e] + a5 (phU 0 k) ![a, d, c, b, e] + a5 (phU 0 k) ![a, b, d, c, e] -/ exact (B n).1
    have y := (φUy k).e
    --> y : ∀ (a b c d e : ℕ), φU k ![b, a, c, d, e] = -1 * φU k ![a, b, c, d, e] ∧ φU k ![a, c, b, d, e] = -1 * φU k ![a, b, c, d, e] ∧ φU k ![a, b, c, e, d] = -1 * φU k ![a, b, c, d, e] ∧ φU k ![c, b, a, d, e] = -1 * φU k ![a, b, c, d, e]
    have f1 := f a b c d; have f2 := f d b c a; have f3 := f a d c b; have f4 := f a b d c
    --> f1 : φU k ![a, b, c, d, e] ≠ 0 → φU k ![a, b, c, d, e] = φU k ![d, b, c, a, e] + φU k ![a, d, c, b, e] + φU k ![a, b, d, c, e]
    --> f2 : φU k ![d, b, c, a, e] ≠ 0 → φU k ![d, b, c, a, e] = φU k ![a, b, c, d, e] + φU k ![d, a, c, b, e] + φU k ![d, b, a, c, e]
    --> f3 : φU k ![a, d, c, b, e] ≠ 0 → φU k ![a, d, c, b, e] = φU k ![b, d, c, a, e] + φU k ![a, b, c, d, e] + φU k ![a, d, b, c, e]
    --> f4 : φU k ![a, b, d, c, e] ≠ 0 → φU k ![a, b, d, c, e] = φU k ![c, b, d, a, e] + φU k ![a, c, d, b, e] + φU k ![a, b, c, d, e]
    rw [(y a d c b e).1, (y a b d c e).2.2.2] at f2; rw [(y d b c a e).1, (y a b d c e).2.1] at f3; rw [(y d b c a e).2.2.2, (y a d c b e).2.1] at f4
    --> f2 : φU k ![d, b, c, a, e] ≠ 0 → φU k ![d, b, c, a, e] = φU k ![a, b, c, d, e] + -1 * φU k ![a, d, c, b, e] + -1 * φU k ![a, b, d, c, e]
    --> f3 : φU k ![a, d, c, b, e] ≠ 0 → φU k ![a, d, c, b, e] = -1 * φU k ![d, b, c, a, e] + φU k ![a, b, c, d, e] + -1 * φU k ![a, b, d, c, e]
    --> f4 : φU k ![a, b, d, c, e] ≠ 0 → φU k ![a, b, d, c, e] = -1 * φU k ![d, b, c, a, e] + -1 * φU k ![a, d, c, b, e] + φU k ![a, b, c, d, e]
    clear f y B; grind
  --> g : Fin 3  ⊢ ∀ I ∈ cube 5 MU, Jop MU (JhU g) (φU k) I = 0
  have z (x y : ℝ) : (if x = 0 then 0 else x * y) = x * y := by split_ifs with h <;> simp [h]
  have j1 (I) (h : I ∈ cube 5 MU) : Jop MU (JhU g) (φU k) I = 1/8 * a5 (J1U g k) I / nnU I := by
    rw [JopU g h (y := phU 0 k) 1 fun I _ => by rw [φUe, one_mul]]; /-> ⊢ (1 / 8 * ∑ i ∈ range 5, ∑ r ∈ range 2, have c := joU (↑g) (a5 (sel i) I) r; jc (↑g) (alU (a5 (sel i) I)) r * phU 0 k (up 0 i c (I 0)) (up 1 i c (I 1)) (up 2 i c (I 2)) (up 3 i c (I 3)) (up 4 i c (I 4))) / nnU I = 1 / 8 * a5 (J1U (↑g) k) I / nnU I -/ simp only [a5, J1U, z]
  have j2 (I) (h : I ∈ cube 5 MU) : Jop MU (JhU g) (Jop MU (JhU g) (φU k)) I = 1/8/8 * a5 (J2U g k) I / nnU I := by
    rw [JopU g h _ j1]; /-> ⊢ (1 / 8 / 8 * ∑ i ∈ range 5, ∑ r ∈ range 2, have c := joU (↑g) (a5 (sel i) I) r; jc (↑g) (alU (a5 (sel i) I)) r * J1U (↑g) k (up 0 i c (I 0)) (up 1 i c (I 1)) (up 2 i c (I 2)) (up 3 i c (I 3)) (up 4 i c (I 4))) / nnU I = … -/ simp only [a5, J2U, z]
  rw [← Finset.sum_mul_self_eq_zero_iff, ← neg_eq_zero, ← Jop_a (JhUa g), φUsum hk (((φUy k).jop _ _).jop _ _), sum_eq_zero, mul_zero]
  --> ⊢ ∀ x ∈ range (ntU k), φU k (ttU k x) * Jop MU (JhU g) (Jop MU (JhU g) (φU k)) (ttU k x) = 0
  intro t h; rw [mem_range] at h; rw [j2 _ (ttUc hk h), show a5 (J2U g k) (ttU k t) = 0 from fJ2U g g.2 k hk t h]; /-> t : ℕ;  h : t < ntU k  ⊢ φU k (ttU k t) * (1 / 8 / 8 * 0 / nnU (ttU k t)) = 0 -/ simp
omit hk in theorem ph2Ue (i j : Fin 5) (x y) (I : Tu) : ph2U k i j x y (I 0) (I 1) (I 2) (I 3) (I 4) = φU k (update (update I j y) i x) := by
  rw [← up_e, ← up_e]; rfl
theorem gathU {i j : Fin 5} (l : i < j) (I : Tu) (K : M4) {h} (e : h = a5 (hsU k i j) I) :
    ∑ p ∈ range (bcU h), K (I i) (I j) (lxU (ofU h + p)) (lyU (ofU h + p)) * φU k (update (update I j (lyU (ofU h + p))) i (lxU (ofU h + p))) = P2 MU i j K (φU k) I := by
  have c (x y) : K (I i) (I j) x y * φU k (update (update I j y) i x) = cntU h x y * (K (I i) (I j) x y * φU k (update (update I j y) i x)) := by
    by_cases n : φU k (update (update I j y) i x) = 0
    --> n : φU k (update (update I j y) i x) = 0
    · simp [n]
    --> n : ¬φU k (update (update I j y) i x) = 0
    have := Finset.sum_eq_zero_iff.1 (Finset.sum_eq_zero_iff.1 (Nat.add_eq_zero_iff.1 (φUb hk n)).2 j (mem_range.2 j.2)) i (mem_range.2 l)
    have q : a5 (hsU k i j) (update (update I j y) i x) = h := by rw [e]; clear this n e; /-> ⊢ a5 (hsU k ↑i ↑j) (update (update I j y) i x) = a5 (hsU k ↑i ↑j) I -/ fin_cases i <;> fin_cases j <;> simp at l <;> simp [a5, hsU, sel]
    simp only [a5] at q; simp only [sel_e, q] at this; simp [l.ne'] at this; /-> q : hsU k (↑i) (↑j) (update (update I j y) i x 0) (update (update I j y) i x 1) (update (update I j y) i x 2) (update (update I j y) i x 3) (update (update I j y) i x 4) = h;  this : cntU h x y = 1 -/ simp [this]
  rw [P2, sum_congr rfl fun x _ => sum_congr rfl fun y _ => c x y]; clear c
  --> ⊢ … = ∑ x ∈ range MU, ∑ y ∈ range MU, ↑(cntU h x y) * (K (I i) (I j) x y * φU k (update (update I j y) i x))
  simp only [cntU, Nat.cast_sum, sum_mul]; rw [← Finset.sum_product', sum_comm]; sc p hp
  --> p : ℕ;  hp : p < bcU h
  --> ⊢ … = ∑ x ∈ range MU ×ˢ range MU, ↑(if lxU (ofU h + p) = x.1 ∧ lyU (ofU h + p) = x.2 then 1 else 0) * (K (I i) (I j) x.1 x.2 * φU k (update (update I j x.2) i x.1))
  generalize lxU _ = x; generalize lyU _ = y
  --> x y : ℕ
  --> ⊢ K (I i) (I j) x y * φU k (update (update I j y) i x) = ∑ x_1 ∈ range MU ×ˢ range MU, ↑(if x = x_1.1 ∧ y = x_1.2 then 1 else 0) * (K (I i) (I j) x_1.1 x_1.2 * φU k (update (update I j x_1.2) i x_1.1))
  rw [Finset.sum_eq_single (x,y) (by rintro ⟨a,b⟩ _ n; rw [if_neg (by grind)]; simp) fun n => ?_]; /-> ⊢ … = ↑(if x = (x, y).1 ∧ y = (x, y).2 then 1 else 0) * (K (I i) (I j) (x, y).1 (x, y).2 * φU k (update (update I j (x, y).2) i (x, y).1)) -/ simp
  --> n : (x, y) ∉ range MU ×ˢ range MU
  --> ⊢ ↑(if x = (x, y).1 ∧ y = (x, y).2 then 1 else 0) * (K (I i) (I j) (x, y).1 (x, y).2 * φU k (update (update I j (x, y).2) i (x, y).1)) = 0
  refine mul_eq_zero_of_right _ (mul_eq_zero_of_right _ (not_not.1 fun z => n ?_))
  --> z : ¬φU k (update (update I j (x, y).2) i (x, y).1) = 0  ⊢ (x, y) ∈ range MU ×ˢ range MU
  have := mc.1 (φUc hk z); /-> this : ∀ (i_1 : Fin 5), update (update I j (x, y).2) i (x, y).1 i_1 < MU -/ simpa [l.ne'] using And.intro (this i) (this j)
def HHU := Hop MU hmU (Vc gU) EU
theorem gKUe {i j : Fin 5} (l : i < j) (I : Tu) : gKU k i j (I 0) (I 1) (I 2) (I 3) (I 4) = P2 MU i j KmU (φU k) I := by
  rw [← gathU hk l I _ rfl]; simp only [gKU, sel_e, ph2Ue]; sc p hp; split_ifs with z; rw [KmUz z, zero_mul]; /-> p : ℕ;  hp : p < bcU (a5 (hsU k ↑i ↑j) I);  z : ¬anU (alU (I i)) (alU (lxU (ofU (hsU k (↑i) (↑j) (I 0) (I 1) (I 2) (I 3) (I 4)) + p))) (alU (I j)) (alU (lyU (ofU (hsU k (↑i) (↑j) (I 0) (I 1) (I 2) (I 3) (I 4)) + p))) = 0  ⊢ (long) -/ rfl
theorem HpUe {I} (h : I ∈ cube 5 MU) : a5 (HpU k) I = HHU (φU k) I := by
  have m := mc.1 h
  --> m : ∀ (i : Fin 5), I i < MU
  refine (ps_e (fun i j => 1/2 * P2 MU i j (Vc gU) (φU k) I + (P1 MU i hmU (φU k) I / 4 - EU/20 * φU k I)) fun i j l => ?_).trans (by simp only [HHU, Hop, Fin.sum_univ_five, Fin.sum_univ_four]; ring)
  --> i j : Fin 5;  l : i < j
  --> ⊢ gKU k (↑i) (↑j) (I 0) (I 1) (I 2) (I 3) (I 4) = 1 / 2 * P2 MU i j (Vc gU) (φU k) I + (P1 MU i hmU (φU k) I / 4 - EU / 20 * φU k I) + (1 / 2 * P2 MU j i (Vc gU) (φU k) I + (P1 MU j hmU (φU k) I / 4 - EU / 20 * φU k I))
  rw [gKUe hk l, P2_s l.ne]; simp only [P2, Vc_s gU (I i) (I j)]
  --> ⊢ ∑ c ∈ range MU, ∑ d ∈ range MU, KmU (I i) (I j) c d * φU k (update (update I j d) i c) = 1 / 2 * ∑ c ∈ range MU, ∑ d ∈ range MU, Vc gU (I i) (I j) c d * φU k (update (update I j d) i c) + … + (1 / 2 * ∑ c ∈ range MU, ∑ d ∈ range MU, Vc gU (I i) (I j) c d * φU k (update (update I j d) i c) + …)
  rw [sum_congr rfl fun c hc => sum_congr rfl fun d hd => by rw [KmUe, VmUe (m i) (m j) (mem_range.1 hc) (mem_range.1 hd)]]
  --> ⊢ ∑ c ∈ range MU, ∑ d ∈ range MU, (Vc gU (I i) (I j) c d + ((hmU (I i) c * dl (I j) d + hmU (I j) d * dl (I i) c) / 4 - EU / 10 * (dl (I i) c * dl (I j) d))) * φU k (update (update I j d) i c) = …
  have u (d) : update (update I j d) i (I i) = update I j d := by simp [l.ne]
  simp only [add_mul, sub_mul, add_div, sum_add_distrib, sum_sub_distrib, div_mul_eq_mul_div, ← sum_div]; simp [dl_e, m, u, P1]; ring
theorem HmUe {n} (hn : n < NKU) : ∑ I ∈ cube 5 MU, φU k I * HHU (φU n) I = 12 * HmU k n := by
  rw [φUsum hk (ψ := HHU _) ((φUy n).hop _ _ _ _)]; simp only [HmU, HcU]; rw [sum64]; congr 1; sc t ht; rw [← HpUe hn (ttUc hk ht)]; /-> t : ℕ;  ht : t < ntU k  ⊢ φU k (ttU k t) * a5 (HpU n) (ttU k t) = phU 1 k (tuU k t 0) (tuU k t 1) (tuU k t 2) (tuU k t 3) (tuU k t 4) * HpU n (tuU k t 0) (tuU k t 1) (tuU k t 2) (tuU k t 3) (tuU k t 4) -/ rfl
end
def ΦU (c : ℕ → ℝ) (I : Tu) := ∑ k ∈ range NKU, c k * φU k I
theorem ΦUg (c) : GoodU (ΦU c) := .lin _ _ fun k h => φUg (mem_range.1 h)
theorem ΦUs (c) : Sup MU (ΦU c) := fun I n => sum_eq_zero fun k h => mul_eq_zero_of_right _ (not_not.1 (mt (φUc (mem_range.1 h)) n))
theorem ΦUl (c I) : HHU (ΦU c) I = ∑ k ∈ range NKU, c k * HHU (φU k) I := Hop_l ..
theorem ΦUh (c) : ∑ I ∈ cube 5 MU, ΦU c I * HHU (ΦU c) I = 12 * ∑ k ∈ range NKU, ∑ n ∈ range NKU, c k * HmU k n * c n := by
  simp only [ΦUl]; simp only [ΦU]; rw [bil, mul_sum]; sc k hk; rw [mul_sum]; sc n hn; rw [HmUe hk hn]; /-> k : ℕ;  hk : k < NKU;  n : ℕ;  hn : n < NKU  ⊢ c k * (12 * HmU k n) * c n = 12 * (c k * HmU k n * c n) -/ ring
end
section
variable [FF]
open Function (update)
theorem beLp : 0 < beL := by norm_num [beL]
theorem mmL1 : mmL 1 = mom beL := by ext; /-> x✝ : ℕ  ⊢ mmL 1 x✝ = mom beL x✝ -/ simp [mmL, mom]
theorem mmL2 : mmL 2 = mom (beL+beL) := by ext; /-> x✝ : ℕ  ⊢ mmL 2 x✝ = mom (beL + beL) x✝ -/ simp [mmL, mom, two_mul]
theorem lagLz {l t} (h : t < l) (n) : lagL l n t = 0 := by simp [lagL, h]
theorem PLz (s) : ∀ t < lsL s, PL s t = 0 := fun t h => by simp [PL, rawL, lagLz h]
def radL (s : ℕ) := rf beL DL (PL s)
theorem radLD (s) : Dec (radL s) := rf_D beLp _ _
def gL (a : ℕ) := orb (alL a) (radL (shL a))
theorem gLB (a) : Bd (gL a) := orb_B _ (radLD _)
structure OaL (a : ℕ) : Prop where
  s : shL a < NSL
  a49 : alL a < 49
  a9 : alL a < 169
  l : lo (alL a) = lsL (shL a)
  lp : lo (alL a) < LPL
  l7 : lo (alL a) < 7
  ap : alL a < LPL * LPL
  o : oidL (shL a) (alL a) = a
theorem oaL {a} (h : a < ML) : OaL a := by
  obtain ⟨s, p, l, o⟩ := fOrbL a h; have := (fShL _ s).1; rw [← l] at this
  --> s : shL a < NSL;  p : alL a < LPL * LPL;  l : lo (alL a) = lsL (shL a);  o : oidL (shL a) (alL a) = a
  --> this : lo (alL a) < LPL
  exact ⟨s, p.trans_le (by decide), p.trans_le (by decide), l, this, this.trans_le (by decide), p, o⟩
theorem uiLe {c i} (h : c < ML) (k : i ≤ lo (alL c)) : cuL (uiL (shL c) i) = shL c ∧ iuL (uiL (shL c) i) = i := (fShL _ (oaL h).s).2.2.2 i (by have := (oaL h).l; /-> this : lo (alL c) = lsL (shL c)  ⊢ i < lsL (shL c) + 1 -/ omega)
theorem prL {a c} (h : a < ML) (k : c < ML) : Pr (alL a) (alL c) := ⟨(oaL h).a9, (oaL k).a49, by have := (oaL h).l7; have := (oaL k).l7; /-> this✝ : lo (alL a) < 7;  this : lo (alL c) < 7  ⊢ lo (alL a) + lo (alL c) < 13 -/ omega⟩
theorem eqL {a c} (h : a < ML) (k : c < ML) : a = c ↔ shL a = shL c ∧ alL a = alL c := ⟨by simp +contextual, fun e => by rw [← (oaL h).o, e.1, e.2, (oaL k).o]⟩
theorem radLo {s t} (h : s < NSL) (k : t < NSL) (e : lsL s = lsL t) : ∫ r, radL s r * radL t r * r^2 ∂ R0 = if s = t then 1 else 0 := by
  obtain ⟨l1, n1, i1, -⟩ := fShL s h; obtain ⟨-, n2, i2, -⟩ := fShL t k
  --> l1 : lsL s < LPL;  n1 : nsL s < npL (lsL s);  i1 : sidL (lsL s) (nsL s) = s;  n2 : nsL t < npL (lsL t)
  --> i2 : sidL (lsL t) (nsL t) = t
  have S (l n m) : HI R0 (fun r => rf beL DL (rawL l n) r * rf beL DL (rawL l m) r * r^2) (S0L l n m) := by
    rw [S0L, mmL1]; /-> ⊢ HI R0 … (∑ i ∈ range DL, ∑ j ∈ range DL, rawL l n i * rawL l m j * mom beL (i + j + 2)) -/ exact HI.bil _ _ _ _ fun i _ j _ => hmn beLp i j 2
  have R (s r) : radL s r = (∑ i ∈ range 14, gsL (lsL s) (nsL s) i * rf beL DL (rawL (lsL s) i) r) / √(gnL (lsL s) (nsL s)) := by
    simp only [radL, rf, PL, sum_div, sum_mul, mul_sum]; rw [sum_comm]; /-> ⊢ ∑ y ∈ range 14, ∑ x ∈ range DL, gsL (lsL s) (nsL s) y * rawL (lsL s) y x / √(gnL (lsL s) (nsL s)) * mn beL x r = ∑ x ∈ range 14, ∑ i ∈ range DL, gsL (lsL s) (nsL s) x * (rawL (lsL s) x i * mn beL i r) / √(gnL (lsL s) (nsL s)) -/ sring
  rw [← e] at n2 i2
  --> n2 : nsL t < npL (lsL s);  i2 : sidL (lsL s) (nsL t) = t
  refine (((HI.bil (range 14) (range 14) (gsL (lsL s) (nsL s)) (gsL (lsL s) (nsL t)) fun i _ j _ => S (lsL s) i j).mul (√(gnL (lsL s) (nsL s)) * √(gnL (lsL s) (nsL t)))⁻¹).cg (fun r => by rw [R, R, ← e]; ring) ?_).e
  --> ⊢ (√(gnL (lsL s) (nsL s)) * √(gnL (lsL s) (nsL t)))⁻¹ * ∑ i ∈ range 14, ∑ j ∈ range 14, gsL (lsL s) (nsL s) i * gsL (lsL s) (nsL t) j * S0L (lsL s) i j = if s = t then 1 else 0
  split_ifs with z
  --> z : s = t
  --> ⊢ (√(gnL (lsL s) (nsL s)) * √(gnL (lsL s) (nsL t)))⁻¹ * ∑ i ∈ range 14, ∑ j ∈ range 14, gsL (lsL s) (nsL s) i * gsL (lsL s) (nsL t) j * S0L (lsL s) i j = 1
  · subst z; have := fGnL _ l1 _ n1; rw [Real.mul_self_sqrt this.le]; /-> k : s < NSL;  e : lsL s = lsL s;  n2 : nsL s < npL (lsL s);  i2 : sidL (lsL s) (nsL s) = s;  this : 0 < gnL (lsL s) (nsL s)  ⊢ (gnL (lsL s) (nsL s))⁻¹ * ∑ i ∈ range 14, ∑ j ∈ range 14, gsL (lsL s) (nsL s) i * gsL (lsL s) (nsL s) j * S0L (lsL s) i j = 1 -/ exact inv_mul_cancel₀ this.ne'
  --> z : ¬s = t
  --> ⊢ (√(gnL (lsL s) (nsL s)) * √(gnL (lsL s) (nsL t)))⁻¹ * ∑ i ∈ range 14, ∑ j ∈ range 14, gsL (lsL s) (nsL s) i * gsL (lsL s) (nsL t) j * S0L (lsL s) i j = 0
  exact mul_eq_zero_of_right _ (gsch (N := 14) (g := gsL (lsL s)) (e := dl) (fun i j => (S (lsL s) i j).eq (S _ j i) fun _ => by ring) (fGnL _ l1) (fun n t => by rw [gsL]; simp only [Bf, Finset.sum_range (n := n)]) _ n1 _ n2 fun q => z (by rw [← i1, q, i2]))
theorem gLo {a c} (h : a < ML) (k : c < ML) : ip (gL a) (gL c) = if a = c then 1 else 0 := by
  rw [gL, gL, horb (oaL h).a9 (oaL k).a9 (radLD _) (radLD _)]; simp only [eqL h k]
  --> ⊢ (if alL a = alL c then ∫ (r : ℝ), radL (shL a) r * radL (shL c) r * r ^ 2 ∂ R0 else 0) = if shL a = shL c ∧ alL a = alL c then 1 else 0
  by_cases z : alL a = alL c
  --> z : alL a = alL c
  · simp [z, radLo (oaL h).s (oaL k).s (by rw [← (oaL h).l, z, (oaL k).l])]
  --> z : ¬alL a = alL c
  · simp [z]
theorem hmoLe : hmoL = hmo beL := by ext; /-> x✝² x✝¹ x✝ : ℕ  ⊢ hmoL x✝² x✝¹ x✝ = hmo beL x✝² x✝¹ x✝ -/ simp only [hmoL, hmo, mmL1]
theorem JELe {t : ℕ} (ht : 0 < t) (k q) : JEL t k q = Jg beL (t * beL) k q := by
  have b := beLp; have a : 0 < t * beL := by positivity
  --> b : 0 < beL
  have m (t) : mmL t = mom (t * beL) := rfl
  induction k generalizing q with
  --> ⊢ JEL t 0 q = Jg beL (↑t * beL) 0 q
  | zero => rw [JEL, div_eq_iff b.ne', mul_comm (Jg ..)]; cases q <;> simp [Jg_0 b a, Jg_r b a, m, add_mul]; congr 1; /-> ⊢ (↑t + 1) / ↑t = (↑t * beL + beL) / (↑t * beL) -/ field_simp
  --> ih : ∀ (q : ℕ), JEL t k q = Jg beL (↑t * beL) k q  ⊢ JEL t (k + 1) q = Jg beL (↑t * beL) (k + 1) q
  | succ k ih => rw [JEL, div_eq_iff b.ne', mul_comm (Jg ..)]; /-> ⊢ (if k + 1 = 0 then if q = 0 then Real.log ((↑t + 1) / ↑t) else mmL t (q - 1) - mmL (t + 1) (q - 1) else if q = 0 then 1 / ↑(k + 1) - ↑t * beL * JEL t (k + 1 - 1) 0 else ↑(k + 1) * JEL t (k + 1 - 1) (q - 1) - mmL (t + 1) (q - 1)) = beL * Jg beL (↑t * beL) (k + 1) q -/ cases q <;> simp [Jg_0 b a, Jg_r b a, m, add_mul, ih]
theorem JEL1 (k q) : JEL 1 k q = Jg beL beL k q := by simp [JELe]
theorem yaLe : yaL = yA beL := by ext; /-> x✝¹ x✝ : ℕ  ⊢ yaL x✝¹ x✝ = yA beL x✝¹ x✝ -/ simp only [yaL, yA, mmL1]
theorem ybLe : ybL = yB beL := by ext; /-> x✝² x✝¹ x✝ : ℕ  ⊢ ybL x✝² x✝¹ x✝ = yB beL x✝² x✝¹ x✝ -/ simp only [ybL, yB, mmL1, Nat.cast_zero]
theorem K1Lh {k p q} (hk : k < 13) (hp : k+2 ≤ p) (hq : 2 ≤ q) (pN : p ≤ DPL) : HK beL (·⁻¹) k p q (K1L k p q) := by
  rw [K1L, yaLe, ybLe, mmL2, JEL1]; /-> ⊢ HK beL (fun x => x⁻¹) k p q (yA beL k p * Jg beL beL k q + ∑ j ∈ range DPL, yB beL k p j * mom (beL + beL) (j + q)) -/ exact HK1 beLp hk hp hq pN
theorem rhoLd {a c} (h : a < ML) (k : c < ML) : Den beL (lo (alL a) + lo (alL c)) (2*DL) (rhoL (shL a) (shL c)) fun r => radL (shL a) r * radL (shL c) r := by
  rw [(oaL h).l, (oaL k).l]; /-> ⊢ Den beL (lsL (shL a) + lsL (shL c)) (2 * DL) (rhoL (shL a) (shL c)) fun r => radL (shL a) r * radL (shL c) r -/ exact den_rf beL (by omega) (PLz _) (PLz _)
theorem rhoLs (s u) : rhoL s u = rhoL u s := by
  ext t; simp only [rhoL, Nat.cast_zero, ← Finset.sum_filter]
  --> t : ℕ
  --> ⊢ ∑ a ∈ range DL with a ≤ t ∧ t - a < DL, PL s a * PL u (t - a) = ∑ a ∈ range DL with a ≤ t ∧ t - a < DL, PL u a * PL s (t - a)
  refine Finset.sum_nbij' (t - ·) (t - ·) ?_ ?_ ?_ ?_ ?_ <;> intro i <;> simp only [Finset.mem_filter, mem_range] <;> intro h <;> try omega
  --> i : ℕ;  h : i < DL ∧ i ≤ t ∧ t - i < DL  ⊢ PL s i * PL u (t - i) = PL u (t - i) * PL s (t - (t - i))
  rw [Nat.sub_sub_self h.2.1, mul_comm]
theorem rhoLm (s u) : rhoL (min s u) (max s u) = rhoL s u := by rcases le_total s u with h|h <;> simp [h, rhoLs s u]
theorem VmLe {a b c d} (ha : a < ML) (hb : b < ML) (hc : c < ML) (hd : d < ML) : VmL a b c d = Vc gL a b c d := by
  have p := prL ha hc; have := p.s; have : 2*DL+2 ≤ DPL := by decide
  --> p : Pr (alL a) (alL c)
  refine ((twob beLp Ker1 p (oaL hb).a9 (oaL hd).a49 (rhoLd ha hc) (rhoLd hb hd) 0 (fun k p q => K1L k (p+2) (q+2)) fun k _ p _ q _ _ _ => K1Lh (by omega) (by omega) (by omega) (by omega)).cg (fun z => by simp only [gL, orb]; ring) ?_).e.symm
  --> ⊢ ∑ i ∈ range (min (lo (alL a)) (lo (alL c)) + 1), A2 (alL a) (alL c) (alL b) (alL d) i * ∑ q ∈ range (2 * DL), (∑ p ∈ range (2 * DL), rhoL (shL a) (shL c) p * K1L (kk (lo (alL a)) (lo (alL c)) i) (p + 2) (q + 2)) * rhoL (shL b) (shL d) q = VmL a b c d
  unfold VmL; sc i hi; rw [AtL, if_pos hi, rd_e]
  --> i : ℕ;  hi : i < min (lo (alL a)) (lo (alL c)) + 1
  --> ⊢ … = A2 (alL a) (alL c) (alL b) (alL d) i * RtL (shL a) (uiL (shL c) i) (min (shL b) (shL d)) (max (shL b) (shL d))
  by_cases z : ok (lo (alL b)) (lo (alL d)) (kk (lo (alL a)) (lo (alL c)) i) = 1
  --> z : ok (lo (alL b)) (lo (alL d)) (kk (lo (alL a)) (lo (alL c)) i) = 1
  · simp only [RtL, rd_e, RhL, uiLe (i := i) hc (by omega), rhoLm, ← (oaL ha).l, ← (oaL hc).l]
    --> ⊢ … = … * if min (shL b) (shL d) ≤ max (shL b) (shL d) ∧ i ≤ lo (alL a) ∧ ok (lsL (min (shL b) (shL d))) (lsL (max (shL b) (shL d))) (kk (lo (alL a)) (lo (alL c)) i) = 1 then ∑ q ∈ range (2 * DL), (∑ p ∈ range (2 * DL), rhoL (shL a) (shL c) p * K1L (kk (lo (alL a)) (lo (alL c)) i) (p + 2) (q + 2)) * rhoL (shL b) (shL d) q else 0
    rw [if_pos ⟨min_le_max, by omega, by rw [(oaL hb).l, (oaL hd).l] at z; rw [ok_e] at *; rcases le_total (shL b) (shL d) with h|h <;> simp [h] <;> omega⟩]
  --> z : ¬ok (lo (alL b)) (lo (alL d)) (kk (lo (alL a)) (lo (alL c)) i) = 1
  · simp [A20 p (oaL hb).a9 (oaL hd).a49 z]
theorem KmLe (a b c d) : KmL a b c d = VmL a b c d + ((hmL a c * dl b d + hmL b d * dl a c) / 4 - EL / 10 * (dl a c * dl b d)) := by
  unfold KmL; split_ifs with z; rfl; /-> z : ¬(a = c ∨ b = d)  ⊢ VmL a b c d = VmL a b c d + ((hmL a c * dl b d + hmL b d * dl a c) / 4 - EL / 10 * (dl a c * dl b d)) -/ simp [dl_e, not_or.1 z]
theorem KmLz {a b c d} (h : anL (alL a) (alL c) (alL b) (alL d) = 0) : KmL a b c d = 0 := by
  simp only [anL, Nat.add_eq_zero_iff, Finset.sum_eq_zero_iff, mul_eq_zero] at h
  --> h : (nd (alL a) (alL c) = 0 ∨ nd (alL b) (alL d) = 0) ∧ ∀ i ∈ range (min (lo (alL a)) (lo (alL c)) + 1), ∀ i_1 ∈ range (2 * kk (lo (alL a)) (lo (alL c)) i + 1), gz (alL a) (alL c) (gm (alL a) (alL c) i i_1) = 0 ∨ gz (alL b) (alL d) (gm (alL a) (alL c) i i_1) = 0
  have : VmL a b c d = 0 := sum_eq_zero fun i hi => by
    --> i : ℕ;  hi : i ∈ range (min (lo (alL a)) (lo (alL c)) + 1)
    --> ⊢ AtL (alL a) (alL c) (alL b) (alL d) i * RtL (shL a) (uiL (shL c) i) (min (shL b) (shL d)) (max (shL b) (shL d)) = 0
    rw [AtL, rd_e, A2, sum_eq_zero fun m hm => by rcases h.2 i hi m hm with z|z <;> simp [gz] at z <;> simp [G, z]]; /-> ⊢ (if i < min (lo (alL a)) (lo (alL c)) + 1 then 0 else 0) * … = 0 -/ simp
  rcases h.1 with z|z <;> simp [nd] at z <;> simp [KmLe, this, hmL, dl_e, z, ne_of_apply_ne _ z]
def JhL (g : Fin 3) (a c : ℕ) := ∑ r ∈ range 2, if joL g a r = c then jc g (alL a) r * nr (alL c) / (8 * nr (alL a)) else 0
theorem JhLs (g : Fin 3) {a} (h : a < ML) (f : ℕ → ℝ) : ∑ c ∈ range ML, JhL g a c * f c = ∑ r ∈ range 2, jc g (alL a) r * nr (alL (joL g a r)) / (8 * nr (alL a)) * f (joL g a r) := by
  simp only [JhL, sum_mul]; rw [sum_comm]; sc r hr; /-> r : ℕ;  hr : r < 2  ⊢ ∑ x ∈ range ML, (if joL (↑g) a r = x then jc (↑g) (alL a) r * nr (alL x) / (8 * nr (alL a)) else 0) * f x = … -/ simp [(fJoL g g.2 a h r hr).1]
theorem JhLY (g : Fin 3) {a} (h : a < ML) (f : ℕ → ℝ) (n : Sp) : ∑ c ∈ range ML, JhL g a c * (f (shL c) * Y (alL c) n) = f (shL a) * JJ g (Y (alL a)) n := by
  have j := fJoL g g.2 a h
  --> j : ∀ r < 2, joL (↑g) a r < ML ∧ shL (joL (↑g) a r) = shL a ∧ alL (joL (↑g) a r) = jt (↑g) (alL a) r
  rw [JhLs g h, JY g (oaL h).a49 fun r hr => by obtain ⟨x, y, z⟩ := j r hr; rw [← z, (oaL x).l, y, (oaL h).l]; exact ⟨(oaL x).a49, rfl⟩, mul_sum]
  --> ⊢ ∑ r ∈ range 2, jc (↑g) (alL a) r * nr (alL (joL (↑g) a r)) / (8 * nr (alL a)) * (f (shL (joL (↑g) a r)) * Y (alL (joL (↑g) a r)) ↑n) = ∑ i ∈ range 2, f (shL a) * (jc (↑g) (alL a) i * nr (jt (↑g) (alL a) i) / (8 * nr (alL a)) * Y (jt (↑g) (alL a) i) ↑n)
  sc r hr; simp only [j r hr]; /-> r : ℕ;  hr : r < 2  ⊢ jc (↑g) (alL a) r * nr (jt (↑g) (alL a) r) / (8 * nr (alL a)) * (f (shL a) * Y (jt (↑g) (alL a) r) ↑n) = f (shL a) * (jc (↑g) (alL a) r * nr (jt (↑g) (alL a) r) / (8 * nr (alL a)) * Y (jt (↑g) (alL a) r) ↑n) -/ ring
theorem JhLa (g) : ∀ a < ML, ∀ c < ML, JhL g a c = -JhL g c a := by
  have k {a c} (h : a < ML) (k : c < ML) : JhL g a c = dl (shL a) (shL c) * av fun x => JJ g (Y (alL a)) x * Y (alL c) x := by
    have := JJ_c (Y_d (alL a)) g
    --> this : Continuous (JJ g (Y (alL a)))
    rw [← (HI.sum (range ML) fun b hb => ((hYY (oaL (mem_range.1 hb)).a9 (oaL k).a9).mul (dl (shL b) (shL c))).mul (JhL g a b)).eq ((hav fun x => JJ g (Y (alL a)) x * Y (alL c) x).mul (dl (shL a) (shL c))) fun n => by
      --> n : ↑Sp
      --> ⊢ ∑ i ∈ range ML, JhL g a i * (dl (shL i) (shL c) * (Y (alL i) ↑n * Y (alL c) ↑n)) = dl (shL a) (shL c) * (JJ g (Y (alL a)) ↑n * Y (alL c) ↑n)
      rw [← mul_assoc, ← JhLY g h (dl · (shL c)), sum_mul]; /-> ⊢ … = ∑ i ∈ range ML, JhL g a i * (dl (shL i) (shL c) * Y (alL i) ↑n) * Y (alL c) ↑n -/ sring]
    --> ⊢ JhL g a c = ∑ i ∈ range ML, JhL g a i * (dl (shL i) (shL c) * if alL i = alL c then 1 else 0)
    rw [Finset.sum_eq_single_of_mem c (mem_range.2 k) fun b hb n => by rw [Ne, eqL (mem_range.1 hb) k] at n; grind [dl_e]]; /-> ⊢ JhL g a c = JhL g a c * (dl (shL c) (shL c) * if alL c = alL c then 1 else 0) -/ simp [dl_e]
  intro a h c m; rw [k h m, k m h]; simp only [mul_comm (JJ g (Y (alL a)) _), av_JJ (Y_d (alL c)) (Y_d (alL a)), dl_e, eq_comm (a := shL a)]; /-> a : ℕ;  h : a < ML;  c : ℕ;  m : c < ML  ⊢ ((if shL c = shL a then 1 else 0) * -av fun x => JJ g (Y (alL c)) x * Y (alL a) x) = -((if shL c = shL a then 1 else 0) * av fun x => JJ g (Y (alL c)) x * Y (alL a) x) -/ ring
def nnL (I : Tu) := ∏ i, nr (alL (I i))
theorem nnLp {I} (h : I ∈ cube 5 ML) : 0 < nnL I := Finset.prod_pos fun i _ => nr_p (oaL (mc.1 h i)).a9
theorem nnLs (I : Tu) (σ : Equiv.Perm (Fin 5)) : nnL (I ∘ σ) = nnL I := Equiv.prod_comp σ fun i => nr (alL (I i))
theorem JopL (g : Fin 3) {I} (h : I ∈ cube 5 ML) {x : Tu → ℝ} {y : F5 ℝ} (t : ℝ) (e : ∀ I ∈ cube 5 ML, x I = t * a5 y I / nnL I) :
    Jop ML (JhL g) x I = t/8 * (∑ i ∈ range 5, ∑ r ∈ range 2, let c := joL g (a5 (sel i) I) r; jc g (alL (a5 (sel i) I)) r * y (up 0 i c (I 0)) (up 1 i c (I 1)) (up 2 i c (I 2)) (up 3 i c (I 3)) (up 4 i c (I 4))) / nnL I := by
  rw [Finset.sum_range, mul_sum, sum_div, Jop]; sc i hi; rw [P1, JhLs g (mc.1 h i), mul_sum, sum_div]; sc r hr
  --> i : Fin 5;  hi : i ∈ Finset.univ;  r : ℕ;  hr : r < 2
  --> ⊢ jc (↑g) (alL (I i)) r * nr (alL (joL (↑g) (I i) r)) / (8 * nr (alL (I i))) * x (update I i (joL (↑g) (I i) r)) = (t / 8 * let c := joL (↑g) (a5 (sel ↑i) I) r; jc (↑g) (alL (a5 (sel ↑i) I)) r * y (up 0 (↑i) c (I 0)) (up 1 (↑i) c (I 1)) (up 2 (↑i) c (I 2)) (up 3 (↑i) c (I 3)) (up 4 (↑i) c (I 4))) / nnL I
  have j := (fJoL g g.2 _ (mc.1 h i) r hr).1
  --> j : joL (↑g) (I i) r < ML
  simp only [a5, sel_e]; generalize joL g (I i) r = c at *
  --> c : ℕ;  j : c < ML
  --> ⊢ jc (↑g) (alL (I i)) r * nr (alL c) / (8 * nr (alL (I i))) * x (update I i c) = t / 8 * (jc (↑g) (alL (I i)) r * …) / nnL I
  rw [e _ (mcu h i j), show y (up 0 i c (I 0)) (up 1 i c (I 1)) (up 2 i c (I 2)) (up 3 i c (I 3)) (up 4 i c (I 4)) = a5 y (update I i c) from congrArg (a5 y) (up_e I i c)]
  --> ⊢ … * (t * a5 y (update I i c) / nnL (update I i c)) = t / 8 * (jc (↑g) (alL (I i)) r * a5 y (update I i c)) / nnL I
  generalize a5 y _ = z; have := nr_p (oaL j).a9
  --> z : ℝ;  this : 0 < nr (alL c)
  --> ⊢ … * (t * z / nnL (update I i c)) = t / 8 * (jc (↑g) (alL (I i)) r * z) / nnL I
  simp [nnL, Fin.prod_univ_succAbove _ i]; /-> ⊢ … * (t * z / (nr (alL c) * ∏ x, nr (alL (I (i.succAbove x))))) = t / 8 * (jc (↑g) (alL (I i)) r * z) / (nr (alL (I i)) * ∏ x, nr (alL (I (i.succAbove x)))) -/ field_simp
def φL (k : ℕ) := a5 (phL 1 k)
def ttL (k t : ℕ) : Tu := ![tuL k t 0, tuL k t 1, tuL k t 2, tuL k t 3, tuL k t 4]
theorem φLy (k) : Sy (-1) (φL k) := asy_s (x1L 1 k)
theorem φLe (k I) : φL k I = a5 (phL 0 k) I / nnL I := by
  refine (φLy k).ext (ψ := fun I => a5 (asy (x1L 0 k)) I / nnL I) (fun i j a b I => by dsimp only; rw [asy_s _ i j a b, nnLs]; ring) (fun a b c d e p q r => ?_) I
  --> a b c d e : ℕ;  p : a < b;  q : b < c;  r : d < e
  --> ⊢ φL k ![a, b, c, d, e] = a5 (asy (x1L 0 k)) ![a, b, c, d, e] / nnL ![a, b, c, d, e]
  change asy (x1L 1 k) a b c d e = asy _ a b c d e / _
  --> ⊢ asy (x1L 1 k) a b c d e = asy (x1L 0 k) a b c d e / nnL ![a, b, c, d, e]
  rw [asy_e _ p q r, asy_e _ p q r]; simp only [x1L]; split_ifs with z
  --> z : fndL k a b c d e < ntL k ∧ tuL k (fndL k a b c d e) 0 = a ∧ tuL k (fndL k a b c d e) 1 = b ∧ tuL k (fndL k a b c d e) 2 = c ∧ tuL k (fndL k a b c d e) 3 = d ∧ tuL k (fndL k a b c d e) 4 = e
  --> ⊢ vlL (t0L k + fndL k a b c d e) 1 = vlL (t0L k + fndL k a b c d e) 0 / nnL ![a, b, c, d, e]
  · simp only [tuL] at z; /-> z : fndL k a b c d e < ntL k ∧ tpL (t0L k + fndL k a b c d e) 0 = a ∧ tpL (t0L k + fndL k a b c d e) 1 = b ∧ tpL (t0L k + fndL k a b c d e) 2 = c ∧ tpL (t0L k + fndL k a b c d e) 3 = d ∧ tpL (t0L k + fndL k a b c d e) 4 = e -/ simp [vlL, rd_e, z, nnL, Fin.prod_univ_five]
  --> z : ¬(fndL k a b c d e < ntL k ∧ tuL k (fndL k a b c d e) 0 = a ∧ tuL k (fndL k a b c d e) 1 = b ∧ tuL k (fndL k a b c d e) 2 = c ∧ tuL k (fndL k a b c d e) 3 = d ∧ tuL k (fndL k a b c d e) 4 = e)
  --> ⊢ 0 = 0 / nnL ![a, b, c, d, e]
  · simp
theorem φLt {k a b c d e} (p : a < b) (q : b < c) (r : d < e) (n : φL k ![a,b,c,d,e] ≠ 0) : ∃ t < ntL k, tuL k t 0 = a ∧ tuL k t 1 = b ∧ tuL k t 2 = c ∧ tuL k t 3 = d ∧ tuL k t 4 = e := by
  change asy (x1L 1 k) a b c d e ≠ 0 at n; rw [asy_e _ p q r] at n
  --> n : x1L 1 k a b c d e ≠ 0
  by_contra z; /-> z : ¬∃ t < ntL k, tuL k t 0 = a ∧ tuL k t 1 = b ∧ tuL k t 2 = c ∧ tuL k t 3 = d ∧ tuL k t 4 = e  ⊢ False -/ exact n (by simp only [x1L]; /-> ⊢ (if fndL k a b c d e < ntL k ∧ tuL k (fndL k a b c d e) 0 = a ∧ tuL k (fndL k a b c d e) 1 = b ∧ tuL k (fndL k a b c d e) 2 = c ∧ tuL k (fndL k a b c d e) 3 = d ∧ tuL k (fndL k a b c d e) 4 = e then vlL (t0L k + fndL k a b c d e) 1 else 0) = 0 -/ rw [if_neg fun h => z ⟨_, h⟩])
theorem φLw {k} {P : F5 Prop} (p : ∀ a b c d e, P a b c d e → P b a c d e ∧ P a c b d e ∧ P a b c e d) (h : ∀ t < ntL k, P (tuL k t 0) (tuL k t 1) (tuL k t 2) (tuL k t 3) (tuL k t 4)) {I} (n : φL k I ≠ 0) : P (I 0) (I 1) (I 2) (I 3) (I 4) :=
  (φLy k).wl p (fun a b c d e x y z n => by obtain ⟨t, l, rfl, rfl, rfl, rfl, rfl⟩ := φLt x y z n; exact h t l) I n
def FockL (φ : Tu → ℝ) := ∀ a b c d e, φ ![a,b,c,d,e] = φ ![d,b,c,a,e] + φ ![a,d,c,b,e] + φ ![a,b,d,c,e]
def ParL (φ : Tu → ℝ) := ∀ I ∈ cube 5 ML, φ I ≠ 0 → (∑ i, lo (alL (I i))) % 2 = 0
theorem nnLf (a b c d e) : nnL ![d,b,c,a,e] = nnL ![a,b,c,d,e] ∧ nnL ![a,d,c,b,e] = nnL ![a,b,c,d,e] ∧ nnL ![a,b,d,c,e] = nnL ![a,b,c,d,e] := by
  simp only [nnL, Fin.prod_univ_five, Matrix.cons_val]; /-> ⊢ nr (alL d) * nr (alL b) * nr (alL c) * nr (alL a) * nr (alL e) = nr (alL a) * nr (alL b) * nr (alL c) * nr (alL d) * nr (alL e) ∧ nr (alL a) * nr (alL d) * nr (alL c) * nr (alL b) * nr (alL e) = nr (alL a) * nr (alL b) * nr (alL c) * nr (alL d) * nr (alL e) ∧ nr (alL a) * nr (alL b) * nr (alL d) * nr (alL c) * nr (alL e) = nr (alL a) * nr (alL b) * nr (alL c) * nr (alL d) * nr (alL e) -/ refine ⟨?_, ?_, ?_⟩ <;> ring
structure GoodL (φ : Tu → ℝ) : Prop where
  y : Sy (-1) φ
  f : FockL φ
  p : ParL φ
  j : ∀ g, ∀ I ∈ cube 5 ML, Jop ML (JhL g) φ I = 0
theorem GoodL.lin {ι} (s : Finset ι) (c : ι → ℝ) {φ : ι → Tu → ℝ} (h : ∀ k ∈ s, GoodL (φ k)) : GoodL fun I => ∑ k ∈ s, c k * φ k I where
  y i j a b I := by simp only [mul_sum]; sc k hk; rw [(h k hk).y i j a b]; ring
  f a b c d e := by simp only [← sum_add_distrib]; sc k hk; rw [(h k hk).f]; ring
  p I m n := by obtain ⟨k, a, b⟩ := Finset.exists_ne_zero_of_sum_ne_zero n; /-> k : ι;  a : k ∈ s;  b : c k * φ k I ≠ 0  ⊢ (∑ i, lo (alL (I i))) % 2 = 0 -/ exact (h k a).p I m (right_ne_zero_of_mul b)
  j g I m := by rw [Jop_l]; /-> ⊢ ∑ k ∈ s, c k * Jop ML (JhL g) (φ k) I = 0 -/ exact sum_eq_zero fun k a => by rw [(h k a).j g I m, mul_zero]
section
variable {k : ℕ} (hk : k < NKL)
include hk
theorem φLc {I} (n : φL k I ≠ 0) : I ∈ cube 5 ML := mc.2 (all5.2 (φLw (P := fun a b c d e => a < ML ∧ b < ML ∧ c < ML ∧ d < ML ∧ e < ML) (by omega) (fun t h => by have := fTuL k hk t h; omega) n))
theorem ttLs {t} (h : t < ntL k) : ttL k t ∈ srt ML := by have := fTuL k hk t h; simp [srt, mc, all5, ttL]; /-> this : tuL k t 0 < tuL k t 1 ∧ tuL k t 1 < tuL k t 2 ∧ tuL k t 2 < ML ∧ tuL k t 3 < tuL k t 4 ∧ tuL k t 4 < ML ∧ fndL k (tuL k t 0) (tuL k t 1) (tuL k t 2) (tuL k t 3) (tuL k t 4) = t  ⊢ (tuL k t 0 < ML ∧ tuL k t 1 < ML ∧ tuL k t 2 < ML ∧ tuL k t 3 < ML ∧ tuL k t 4 < ML) ∧ tuL k t 0 < tuL k t 1 ∧ tuL k t 1 < tuL k t 2 ∧ tuL k t 3 < tuL k t 4 -/ omega
theorem ttLc {t} (h : t < ntL k) : ttL k t ∈ cube 5 ML := (Finset.mem_filter.1 (ttLs hk h)).1
theorem φLsum {ψ} (h : Sy (-1) ψ) : ∑ I ∈ cube 5 ML, φL k I * ψ I = 12 * ∑ t ∈ range (ntL k), φL k (ttL k t) * ψ (ttL k t) := by
  rw [sum12 _ (φLy k) h]; congr 1
  --> ⊢ ∑ I ∈ srt ML, φL k I * ψ I = ∑ t ∈ range (ntL k), φL k (ttL k t) * ψ (ttL k t)
  refine (Finset.sum_of_injOn (ttL k) (Set.LeftInvOn.injOn (f₁' := a5 (fndL k)) fun t h => (fTuL k hk t (mem_range.1 h)).2.2.2.2.2) (fun t h => ttLs hk (mem_range.1 h)) (fun I m n => mul_eq_zero_of_left ?_ _) fun _ _ => rfl).symm
  --> I : Tu;  m : I ∈ srt ML;  n : I ∉ ttL k '' ↑(range (ntL k))  ⊢ φL k I = 0
  by_contra z; obtain ⟨-, p, q, r⟩ := Finset.mem_filter.1 m
  --> z : ¬φL k I = 0;  p : I 0 < I 1;  q : I 1 < I 2;  r : I 3 < I 4  ⊢ False
  obtain ⟨t, l, e⟩ := φLt (k := k) p q r z; /-> t : ℕ;  l : t < ntL k;  e : tuL k t 0 = I 0 ∧ tuL k t 1 = I 1 ∧ tuL k t 2 = I 2 ∧ tuL k t 3 = I 3 ∧ tuL k t 4 = I 4 -/ exact n ⟨t, mem_range.2 l, by simp only [ttL, e, eta5]⟩
theorem φLb {I} (n : φL k I ≠ 0) : badL k (I 0) (I 1) (I 2) (I 3) (I 4) = 0 := by
  have := φLw (P := fun a b c d e => bad12L k a b c d e = 0) (fun a b c d e => by simp +contextual only [bad12L, bad2L, Nat.add_eq_zero_iff, and_self, implies_true]) (fBadL k hk) n
  --> this : bad12L k (I 0) (I 1) (I 2) (I 3) (I 4) = 0
  simp only [bad12L, bad2L, Nat.add_eq_zero_iff] at this; exact this.1.1.1.1.1.1
theorem φLg : GoodL (φL k) := by
  have B {I} (n : φL k I ≠ 0) := (ite_eq_left_iff.1 (Nat.add_eq_zero_iff.1 (φLb hk n)).1).mt one_ne_zero |> not_not.1
  --> B : ∀ {I : Tu}, φL k I ≠ 0 → phL 0 k (I 0) (I 1) (I 2) (I 3) (I 4) = phL 0 k (I 3) (I 1) (I 2) (I 0) (I 4) + phL 0 k (I 0) (I 3) (I 2) (I 1) (I 4) + phL 0 k (I 0) (I 1) (I 3) (I 2) (I 4) ∧ (lo (alL (I 0)) + lo (alL (I 1)) + lo (alL (I 2)) + lo (alL (I 3)) + lo (alL (I 4))) % 2 = 0
  refine ⟨φLy k, fun a b c d e => ?_, fun I _ n => by rw [Fin.sum_univ_five]; exact (B n).2, fun g => ?_⟩
  --> a b c d e : ℕ
  --> ⊢ φL k ![a, b, c, d, e] = φL k ![d, b, c, a, e] + φL k ![a, d, c, b, e] + φL k ![a, b, d, c, e]
  · have f (a b c d) (n : φL k ![a,b,c,d,e] ≠ 0) : φL k ![a,b,c,d,e] = φL k ![d,b,c,a,e] + φL k ![a,d,c,b,e] + φL k ![a,b,d,c,e] := by
      simp only [φLe, nnLf a b c d e, ← add_div]; congr 1; /-> ⊢ a5 (phL 0 k) ![a, b, c, d, e] = a5 (phL 0 k) ![d, b, c, a, e] + a5 (phL 0 k) ![a, d, c, b, e] + a5 (phL 0 k) ![a, b, d, c, e] -/ exact (B n).1
    have y := (φLy k).e
    --> y : ∀ (a b c d e : ℕ), φL k ![b, a, c, d, e] = -1 * φL k ![a, b, c, d, e] ∧ φL k ![a, c, b, d, e] = -1 * φL k ![a, b, c, d, e] ∧ φL k ![a, b, c, e, d] = -1 * φL k ![a, b, c, d, e] ∧ φL k ![c, b, a, d, e] = -1 * φL k ![a, b, c, d, e]
    have f1 := f a b c d; have f2 := f d b c a; have f3 := f a d c b; have f4 := f a b d c
    --> f1 : φL k ![a, b, c, d, e] ≠ 0 → φL k ![a, b, c, d, e] = φL k ![d, b, c, a, e] + φL k ![a, d, c, b, e] + φL k ![a, b, d, c, e]
    --> f2 : φL k ![d, b, c, a, e] ≠ 0 → φL k ![d, b, c, a, e] = φL k ![a, b, c, d, e] + φL k ![d, a, c, b, e] + φL k ![d, b, a, c, e]
    --> f3 : φL k ![a, d, c, b, e] ≠ 0 → φL k ![a, d, c, b, e] = φL k ![b, d, c, a, e] + φL k ![a, b, c, d, e] + φL k ![a, d, b, c, e]
    --> f4 : φL k ![a, b, d, c, e] ≠ 0 → φL k ![a, b, d, c, e] = φL k ![c, b, d, a, e] + φL k ![a, c, d, b, e] + φL k ![a, b, c, d, e]
    rw [(y a d c b e).1, (y a b d c e).2.2.2] at f2; rw [(y d b c a e).1, (y a b d c e).2.1] at f3; rw [(y d b c a e).2.2.2, (y a d c b e).2.1] at f4
    --> f2 : φL k ![d, b, c, a, e] ≠ 0 → φL k ![d, b, c, a, e] = φL k ![a, b, c, d, e] + -1 * φL k ![a, d, c, b, e] + -1 * φL k ![a, b, d, c, e]
    --> f3 : φL k ![a, d, c, b, e] ≠ 0 → φL k ![a, d, c, b, e] = -1 * φL k ![d, b, c, a, e] + φL k ![a, b, c, d, e] + -1 * φL k ![a, b, d, c, e]
    --> f4 : φL k ![a, b, d, c, e] ≠ 0 → φL k ![a, b, d, c, e] = -1 * φL k ![d, b, c, a, e] + -1 * φL k ![a, d, c, b, e] + φL k ![a, b, c, d, e]
    clear f y B; grind
  --> g : Fin 3  ⊢ ∀ I ∈ cube 5 ML, Jop ML (JhL g) (φL k) I = 0
  have z (x y : ℝ) : (if x = 0 then 0 else x * y) = x * y := by split_ifs with h <;> simp [h]
  have j1 (I) (h : I ∈ cube 5 ML) : Jop ML (JhL g) (φL k) I = 1/8 * a5 (J1L g k) I / nnL I := by
    rw [JopL g h (y := phL 0 k) 1 fun I _ => by rw [φLe, one_mul]]; /-> ⊢ (1 / 8 * ∑ i ∈ range 5, ∑ r ∈ range 2, have c := joL (↑g) (a5 (sel i) I) r; jc (↑g) (alL (a5 (sel i) I)) r * phL 0 k (up 0 i c (I 0)) (up 1 i c (I 1)) (up 2 i c (I 2)) (up 3 i c (I 3)) (up 4 i c (I 4))) / nnL I = 1 / 8 * a5 (J1L (↑g) k) I / nnL I -/ simp only [a5, J1L, z]
  have j2 (I) (h : I ∈ cube 5 ML) : Jop ML (JhL g) (Jop ML (JhL g) (φL k)) I = 1/8/8 * a5 (J2L g k) I / nnL I := by
    rw [JopL g h _ j1]; /-> ⊢ (1 / 8 / 8 * ∑ i ∈ range 5, ∑ r ∈ range 2, have c := joL (↑g) (a5 (sel i) I) r; jc (↑g) (alL (a5 (sel i) I)) r * J1L (↑g) k (up 0 i c (I 0)) (up 1 i c (I 1)) (up 2 i c (I 2)) (up 3 i c (I 3)) (up 4 i c (I 4))) / nnL I = … -/ simp only [a5, J2L, z]
  rw [← Finset.sum_mul_self_eq_zero_iff, ← neg_eq_zero, ← Jop_a (JhLa g), φLsum hk (((φLy k).jop _ _).jop _ _), sum_eq_zero, mul_zero]
  --> ⊢ ∀ x ∈ range (ntL k), φL k (ttL k x) * Jop ML (JhL g) (Jop ML (JhL g) (φL k)) (ttL k x) = 0
  intro t h; rw [mem_range] at h; rw [j2 _ (ttLc hk h), show a5 (J2L g k) (ttL k t) = 0 from fJ2L g g.2 k hk t h]; /-> t : ℕ;  h : t < ntL k  ⊢ φL k (ttL k t) * (1 / 8 / 8 * 0 / nnL (ttL k t)) = 0 -/ simp
omit hk in theorem ph2Le (i j : Fin 5) (x y) (I : Tu) : ph2L k i j x y (I 0) (I 1) (I 2) (I 3) (I 4) = φL k (update (update I j y) i x) := by
  rw [← up_e, ← up_e]; rfl
theorem gathL {i j : Fin 5} (l : i < j) (I : Tu) (K : M4) {h} (e : h = a5 (hsL k i j) I) :
    ∑ p ∈ range (bcL h), K (I i) (I j) (lxL (ofL h + p)) (lyL (ofL h + p)) * φL k (update (update I j (lyL (ofL h + p))) i (lxL (ofL h + p))) = P2 ML i j K (φL k) I := by
  have c (x y) : K (I i) (I j) x y * φL k (update (update I j y) i x) = cntL h x y * (K (I i) (I j) x y * φL k (update (update I j y) i x)) := by
    by_cases n : φL k (update (update I j y) i x) = 0
    --> n : φL k (update (update I j y) i x) = 0
    · simp [n]
    --> n : ¬φL k (update (update I j y) i x) = 0
    have := Finset.sum_eq_zero_iff.1 (Finset.sum_eq_zero_iff.1 (Nat.add_eq_zero_iff.1 (φLb hk n)).2 j (mem_range.2 j.2)) i (mem_range.2 l)
    have q : a5 (hsL k i j) (update (update I j y) i x) = h := by rw [e]; clear this n e; /-> ⊢ a5 (hsL k ↑i ↑j) (update (update I j y) i x) = a5 (hsL k ↑i ↑j) I -/ fin_cases i <;> fin_cases j <;> simp at l <;> simp [a5, hsL, sel]
    simp only [a5] at q; simp only [sel_e, q] at this; simp [l.ne'] at this; /-> q : hsL k (↑i) (↑j) (update (update I j y) i x 0) (update (update I j y) i x 1) (update (update I j y) i x 2) (update (update I j y) i x 3) (update (update I j y) i x 4) = h;  this : cntL h x y = 1 -/ simp [this]
  rw [P2, sum_congr rfl fun x _ => sum_congr rfl fun y _ => c x y]; clear c
  --> ⊢ … = ∑ x ∈ range ML, ∑ y ∈ range ML, ↑(cntL h x y) * (K (I i) (I j) x y * φL k (update (update I j y) i x))
  simp only [cntL, Nat.cast_sum, sum_mul]; rw [← Finset.sum_product', sum_comm]; sc p hp
  --> p : ℕ;  hp : p < bcL h
  --> ⊢ … = ∑ x ∈ range ML ×ˢ range ML, ↑(if lxL (ofL h + p) = x.1 ∧ lyL (ofL h + p) = x.2 then 1 else 0) * (K (I i) (I j) x.1 x.2 * φL k (update (update I j x.2) i x.1))
  generalize lxL _ = x; generalize lyL _ = y
  --> x y : ℕ
  --> ⊢ K (I i) (I j) x y * φL k (update (update I j y) i x) = ∑ x_1 ∈ range ML ×ˢ range ML, ↑(if x = x_1.1 ∧ y = x_1.2 then 1 else 0) * (K (I i) (I j) x_1.1 x_1.2 * φL k (update (update I j x_1.2) i x_1.1))
  rw [Finset.sum_eq_single (x,y) (by rintro ⟨a,b⟩ _ n; rw [if_neg (by grind)]; simp) fun n => ?_]; /-> ⊢ … = ↑(if x = (x, y).1 ∧ y = (x, y).2 then 1 else 0) * (K (I i) (I j) (x, y).1 (x, y).2 * φL k (update (update I j (x, y).2) i (x, y).1)) -/ simp
  --> n : (x, y) ∉ range ML ×ˢ range ML
  --> ⊢ ↑(if x = (x, y).1 ∧ y = (x, y).2 then 1 else 0) * (K (I i) (I j) (x, y).1 (x, y).2 * φL k (update (update I j (x, y).2) i (x, y).1)) = 0
  refine mul_eq_zero_of_right _ (mul_eq_zero_of_right _ (not_not.1 fun z => n ?_))
  --> z : ¬φL k (update (update I j (x, y).2) i (x, y).1) = 0  ⊢ (x, y) ∈ range ML ×ˢ range ML
  have := mc.1 (φLc hk z); /-> this : ∀ (i_1 : Fin 5), update (update I j (x, y).2) i (x, y).1 i_1 < ML -/ simpa [l.ne'] using And.intro (this i) (this j)
def HHL := Hop ML hmL (Vc gL) EL
theorem gKLe {i j : Fin 5} (l : i < j) (I : Tu) : gKL k i j (I 0) (I 1) (I 2) (I 3) (I 4) = P2 ML i j KmL (φL k) I := by
  rw [← gathL hk l I _ rfl]; simp only [gKL, sel_e, ph2Le]; sc p hp; split_ifs with z; rw [KmLz z, zero_mul]; /-> p : ℕ;  hp : p < bcL (a5 (hsL k ↑i ↑j) I);  z : ¬anL (alL (I i)) (alL (lxL (ofL (hsL k (↑i) (↑j) (I 0) (I 1) (I 2) (I 3) (I 4)) + p))) (alL (I j)) (alL (lyL (ofL (hsL k (↑i) (↑j) (I 0) (I 1) (I 2) (I 3) (I 4)) + p))) = 0  ⊢ (long) -/ rfl
theorem HpLe {I} (h : I ∈ cube 5 ML) : a5 (HpL k) I = HHL (φL k) I := by
  have m := mc.1 h
  --> m : ∀ (i : Fin 5), I i < ML
  refine (ps_e (fun i j => 1/2 * P2 ML i j (Vc gL) (φL k) I + (P1 ML i hmL (φL k) I / 4 - EL/20 * φL k I)) fun i j l => ?_).trans (by simp only [HHL, Hop, Fin.sum_univ_five, Fin.sum_univ_four]; ring)
  --> i j : Fin 5;  l : i < j
  --> ⊢ gKL k (↑i) (↑j) (I 0) (I 1) (I 2) (I 3) (I 4) = 1 / 2 * P2 ML i j (Vc gL) (φL k) I + (P1 ML i hmL (φL k) I / 4 - EL / 20 * φL k I) + (1 / 2 * P2 ML j i (Vc gL) (φL k) I + (P1 ML j hmL (φL k) I / 4 - EL / 20 * φL k I))
  rw [gKLe hk l, P2_s l.ne]; simp only [P2, Vc_s gL (I i) (I j)]
  --> ⊢ ∑ c ∈ range ML, ∑ d ∈ range ML, KmL (I i) (I j) c d * φL k (update (update I j d) i c) = 1 / 2 * ∑ c ∈ range ML, ∑ d ∈ range ML, Vc gL (I i) (I j) c d * φL k (update (update I j d) i c) + … + (1 / 2 * ∑ c ∈ range ML, ∑ d ∈ range ML, Vc gL (I i) (I j) c d * φL k (update (update I j d) i c) + …)
  rw [sum_congr rfl fun c hc => sum_congr rfl fun d hd => by rw [KmLe, VmLe (m i) (m j) (mem_range.1 hc) (mem_range.1 hd)]]
  --> ⊢ ∑ c ∈ range ML, ∑ d ∈ range ML, (Vc gL (I i) (I j) c d + ((hmL (I i) c * dl (I j) d + hmL (I j) d * dl (I i) c) / 4 - EL / 10 * (dl (I i) c * dl (I j) d))) * φL k (update (update I j d) i c) = …
  have u (d) : update (update I j d) i (I i) = update I j d := by simp [l.ne]
  simp only [add_mul, sub_mul, add_div, sum_add_distrib, sum_sub_distrib, div_mul_eq_mul_div, ← sum_div]; simp [dl_e, m, u, P1]; ring
theorem HmLe {n} (hn : n < NKL) : ∑ I ∈ cube 5 ML, φL k I * HHL (φL n) I = 12 * HmL k n := by
  rw [φLsum hk (ψ := HHL _) ((φLy n).hop _ _ _ _)]; simp only [HmL, HcL]; rw [sum64]; congr 1; sc t ht; rw [← HpLe hn (ttLc hk ht)]; /-> t : ℕ;  ht : t < ntL k  ⊢ φL k (ttL k t) * a5 (HpL n) (ttL k t) = phL 1 k (tuL k t 0) (tuL k t 1) (tuL k t 2) (tuL k t 3) (tuL k t 4) * HpL n (tuL k t 0) (tuL k t 1) (tuL k t 2) (tuL k t 3) (tuL k t 4) -/ rfl
end
def ΦL (c : ℕ → ℝ) (I : Tu) := ∑ k ∈ range NKL, c k * φL k I
theorem ΦLg (c) : GoodL (ΦL c) := .lin _ _ fun k h => φLg (mem_range.1 h)
theorem ΦLs (c) : Sup ML (ΦL c) := fun I n => sum_eq_zero fun k h => mul_eq_zero_of_right _ (not_not.1 (mt (φLc (mem_range.1 h)) n))
theorem ΦLl (c I) : HHL (ΦL c) I = ∑ k ∈ range NKL, c k * HHL (φL k) I := Hop_l ..
theorem ΦLh (c) : ∑ I ∈ cube 5 ML, ΦL c I * HHL (ΦL c) I = 12 * ∑ k ∈ range NKL, ∑ n ∈ range NKL, c k * HmL k n * c n := by
  simp only [ΦLl]; simp only [ΦL]; rw [bil, mul_sum]; sc k hk; rw [mul_sum]; sc n hn; rw [HmLe hk hn]; /-> k : ℕ;  hk : k < NKL;  n : ℕ;  hn : n < NKL  ⊢ c k * (12 * HmL k n) * c n = 12 * (c k * HmL k n * c n) -/ ring
end
section
variable [FF]
open Function (update)
theorem cutoff : ∃ (η D : ℝ → ℝ → ℝ) (C : ℝ), (∀ t, ContDiff ℝ (⊤:ℕ∞) (η t)) ∧ (∀ t, Continuous (D t)) ∧ (∀ t r, |η t r| ≤ C ∧ |D t r| ≤ C) ∧ (∀ t r, ∃ d, HasDerivAt (η t) d r ∧ r * d = D t r) ∧
    (∀ t, ∀ᶠ r in 𝓝 0, η t r = 0) ∧ (∀ t > 0, ∀ᶠ r in atTop, η t r = 0) ∧ ∀ r > 0, ∀ᶠ t in atTop, η t r = 1 ∧ D t r = 0 := by
  let b : ContDiffBump (0:ℝ) := ⟨1, 2, one_pos, one_lt_two⟩
  have s : ContDiff ℝ (⊤:ℕ∞) b := b.contDiff
  have c : Continuous fun x => x * deriv b x := continuous_id.mul (s.continuous_deriv (by simp))
  obtain ⟨C, hC⟩ := (b.hasCompactSupport.deriv.mul_left (f := fun x => x)).exists_bound_of_continuous c
  --> C : ℝ;  hC : ∀ (x : ℝ), ‖((fun x => x) * deriv ↑b) x‖ ≤ C
  have T {f : ℝ → ℝ} (h : HasCompactSupport f) : ∀ᶠ x in atTop, f x = 0 := by
    obtain ⟨R, -, k⟩ := h.exists_pos_le_norm; /-> R : ℝ;  k : ∀ (x : ℝ), R ≤ ‖x‖ → f x = 0 -/ exact (eventually_ge_atTop R).mono fun x l => k x (l.trans (le_abs_self x))
  have d (a r) : HasDerivAt (fun r => b (a*r)) _ r := (s.differentiable (by simp) _).hasDerivAt.comp r ((hasDerivAt_id' r).const_mul a)
  --> d : ∀ (a r : ℝ), HasDerivAt (fun r => ↑b (a * r)) (deriv (↑b) (a * r) * (a * 1)) r
  refine ⟨fun t r => b (t⁻¹*r) - b (t*r), fun t r => t⁻¹*r * deriv b (t⁻¹*r) - t*r * deriv b (t*r), max (1+1) (C+C), fun t => by fun_prop, fun t => (c.comp (by fun_prop)).sub (c.comp (by fun_prop)), fun t r => ?_, fun t r => ⟨_, (d _ r).sub (d _ r), by ring⟩, fun t => ?_, fun t h => ?_, fun r h => ?_⟩
  --> t r : ℝ
  --> ⊢ |(fun t r => ↑b (t⁻¹ * r) - ↑b (t * r)) t r| ≤ max (1 + 1) (C + C) ∧ |(fun t r => t⁻¹ * r * deriv (↑b) (t⁻¹ * r) - t * r * deriv (↑b) (t * r)) t r| ≤ max (1 + 1) (C + C)
  · have l (x) : |b x| ≤ 1 := (abs_of_nonneg b.nonneg).trans_le b.le_one
    exact ⟨le_max_of_le_left ((abs_sub _ _).trans (add_le_add (l _) (l _))), le_max_of_le_right ((abs_sub _ _).trans (add_le_add (hC _) (hC _)))⟩
  --> t : ℝ  ⊢ ∀ᶠ (r : ℝ) in 𝓝 0, (fun t r => ↑b (t⁻¹ * r) - ↑b (t * r)) t r = 0
  · have k (a : ℝ) := ((continuous_const_mul a).tendsto' 0 0 (by simp)).eventually b.eventuallyEq_one
    --> k : ∀ (a : ℝ), ∀ᶠ (x : ℝ) in 𝓝 0, ↑b (a * x) = 1 (a * x)
    filter_upwards [k t, k t⁻¹] with r x y; /-> r : ℝ;  x : ↑b (t * r) = 1 (t * r);  y : ↑b (t⁻¹ * r) = 1 (t⁻¹ * r)  ⊢ ↑b (t⁻¹ * r) - ↑b (t * r) = 0 -/ simp [x, y]
  --> t : ℝ;  h : t > 0  ⊢ ∀ᶠ (r : ℝ) in atTop, (fun t r => ↑b (t⁻¹ * r) - ↑b (t * r)) t r = 0
  · have k {a : ℝ} (h : 0 < a) : ∀ᶠ r in atTop, b (a*r) = 0 := (tendsto_id.const_mul_atTop h).eventually (T b.hasCompactSupport)
    filter_upwards [k h, k (inv_pos.2 h)] with r x y; /-> r : ℝ;  x : ↑b (t * r) = 0;  y : ↑b (t⁻¹ * r) = 0  ⊢ ↑b (t⁻¹ * r) - ↑b (t * r) = 0 -/ simp [x, y]
  --> r : ℝ;  h : r > 0
  --> ⊢ ∀ᶠ (t : ℝ) in atTop, (fun t r => ↑b (t⁻¹ * r) - ↑b (t * r)) t r = 1 ∧ (fun t r => t⁻¹ * r * deriv (↑b) (t⁻¹ * r) - t * r * deriv (↑b) (t * r)) t r = 0
  · have k := tendsto_inv_atTop_zero.mul_const r; rw [zero_mul] at k
    --> k : Tendsto (fun x => x⁻¹ * r) atTop (𝓝 0)
    filter_upwards [k.eventually (b.eventuallyEq_one.and b.eventuallyEq_one.deriv), (tendsto_id.atTop_mul_const h).eventually ((T b.hasCompactSupport).and (T b.hasCompactSupport.deriv))] with t x y
    --> t : ℝ;  x : ↑b (t⁻¹ * r) = 1 (t⁻¹ * r) ∧ deriv (↑b) (t⁻¹ * r) = deriv 1 (t⁻¹ * r)
    --> y : ↑b (id t * r) = 0 ∧ deriv (↑b) (id t * r) = 0
    --> ⊢ ↑b (t⁻¹ * r) - ↑b (t * r) = 1 ∧ t⁻¹ * r * deriv (↑b) (t⁻¹ * r) - t * r * deriv (↑b) (t * r) = 0
    simp only [id] at y; /-> y : ↑b (t * r) = 0 ∧ deriv (↑b) (t * r) = 0 -/ simp [x, y]
structure Cut (F : ℝ → ℝ) : Prop where
  s : ContDiff ℝ (⊤:ℕ∞) F
  z : ∀ᶠ r in 𝓝 0, F r = 0
  t : ∀ᶠ r in atTop, F r = 0
section
variable {F : ℝ → ℝ} (h : Cut F) (a : ℕ)
include h
theorem Cut.sm : ContDiff ℝ (⊤:ℕ∞) (orb a F) := contDiff_iff_contDiffAt.2 fun x => by
  --> ⊢ ContDiffAt ℝ (↑⊤) (orb a F) x
  by_cases z : x = 0
  --> z : x = 0
  · subst z; /-> ⊢ ContDiffAt ℝ (↑⊤) (orb a F) 0 -/ exact (contDiffAt_const (c := 0)).congr_of_eventuallyEq ((tendsto_norm_zero.eventually h.z).mono fun x e => by simp [orb, e])
  --> z : ¬x = 0
  have n : ContDiffAt ℝ (⊤:ℕ∞) (‖·‖) x := contDiffAt_norm ℝ z
  exact (h.s.contDiffAt.comp x n).mul ((Y_d a).contDiffAt.comp x ((n.inv (by simpa)).smul contDiffAt_id))
theorem Cut.c1 : C1 (orb a F) := ⟨(h.sm a).of_le (by simp), by
  --> ⊢ HasCompactSupport (orb a F)
  obtain ⟨R, k⟩ := eventually_atTop.1 h.t
  --> R : ℝ;  k : ∀ (b : ℝ), R ≤ b → F b = 0
  exact .intro (isCompact_closedBall 0 R) fun x n => by simp at n; /-> x : Space;  n : R < ‖x‖  ⊢ orb a F x = 0 -/ simp [orb, k _ n.le]⟩
theorem Cut.jj (g) {r : ℝ} (hr : 0 < r) (n : Sp) : JJ g (orb a F) (r • n.1) = F r * JJ g (Y a) n := by
  rw [← JJ_s (h.c1 a).d]
  --> ⊢ JJ g (fun x => orb a F (r • x)) ↑n = F r * JJ g (Y a) ↑n
  have l : HasDerivAt (fun t : ℝ => n.1 + t • jv g n) (jv g n) 0 := by simpa using ((hasDerivAt_id' (0:ℝ)).smul_const (jv g n)).const_add n.1
  have m : HasDerivAt (fun t : ℝ => ‖n.1 + t • jv g n‖) 0 0 := by
    have o : inner ℝ n.1 (jv g n) = 0 := by simp [jv, ee, inner_sub_right, inner_smul_right, EuclideanSpace.inner_single_right, mul_comm]
    simpa [o] using l.norm_sq.sqrt (by simp)
  have A := (((h.c1 a).d.comp (contDiff_const_smul r)).differentiable one_ne_zero n).hasFDerivAt.comp_hasDerivAt_of_eq 0 l (by simp)
  --> A : HasDerivAt ((orb a F ∘ fun p => r • p) ∘ fun t => ↑n + t • jv g ↑n) ((fderiv ℝ (orb a F ∘ fun p => r • p) ↑n) (jv g ↑n)) 0
  have B := ((h.s.differentiable (by simp) _).hasDerivAt.comp 0 (m.const_mul r)).mul (((Y_d a).differentiable one_ne_zero n).hasFDerivAt.comp_hasDerivAt_of_eq 0 ((m.fun_inv (by simp)).fun_smul l) (by simp))
  --> B : HasDerivAt ((F ∘ fun y => r * ‖↑n + y • jv g ↑n‖) * Y a ∘ fun i => ‖↑n + i • jv g ↑n‖⁻¹ • (↑n + i • jv g ↑n)) (deriv F (r * ‖↑n + 0 • jv g ↑n‖) * (r * 0) * (Y a ∘ fun i => ‖↑n + i • jv g ↑n‖⁻¹ • (↑n + i • jv g ↑n)) 0 + (F ∘ fun y => r * ‖↑n + y • jv g ↑n‖) 0 * (fderiv ℝ (Y a) ↑n) (‖↑n + 0 • jv g ↑n‖⁻¹ • jv g ↑n + (-0 / ‖↑n + 0 • jv g ↑n‖ ^ 2) • (↑n + 0 • jv g ↑n))) 0
  refine (A.unique (B.congr_of_eventuallyEq (.of_forall fun t => ?_))).trans (by simp [JJ])
  --> t : ℝ
  --> ⊢ ((orb a F ∘ fun p => r • p) ∘ fun t => ↑n + t • jv g ↑n) t = ((F ∘ fun y => r * ‖↑n + y • jv g ↑n‖) * Y a ∘ fun i => ‖↑n + i • jv g ↑n‖⁻¹ • (↑n + i • jv g ↑n)) t
  simp only [Function.comp, Pi.mul_apply, orb, dir, norm_smul, Real.norm_of_nonneg hr.le, smul_smul]; congr 3; /-> ⊢ (r * ‖↑n + t • jv g ↑n‖)⁻¹ * r = ‖↑n + t • jv g ↑n‖⁻¹ -/ field_simp
theorem Cut.dr {r d : ℝ} (hr : 0 < r) (k : HasDerivAt F d r) (n : Sp) : fderiv ℝ (orb a F) (r • n.1) n = d * Y a n :=
  (ray (h.c1 a).d n r).unique ((k.mul_const _).congr_of_eventuallyEq ((eventually_gt_nhds hr).mono fun s p => orbS p ..))
theorem Cut.hf {H c} (k : Cut H) (a9 : a < 169) (c9 : c < 169) : hf (orb a F) (orb c H) = if a = c then ∫ r, (r * deriv F r) * (r * deriv H r) / 2 + (lo a * (lo a+1)/2 - 25*r) * (F r * H r) ∂ R0 else 0 := by
  have Y' := hYY a9 c9
  --> Y' : HI ν (fun n => Y a ↑n * Y c ↑n) (if a = c then 1 else 0)
  have J : HI ν (fun n => ∑ g, JJ g (Y a) n * JJ g (Y c) n) (lo a * (lo a+1) * if a = c then 1 else 0) := (hJ (Yn a) (Y_d c)).cg (fun n => by simp only [← JJ_p]; rfl) (by rw [LL_Y a9, map_smul, ← Y'.e]; /-> ⊢ (↑(lo a) * (↑(lo a) + 1)) • (La (Y c) ⋯) (Yn a) = ↑(lo a) * (↑(lo a) + 1) * ∫ (x : ↑Sp), Y a ↑x * Y c ↑x ∂ν -/ rfl)
  rw [← mul_boole, ← integral_mul_const, W.hf, ← (polar ((h.c1 a).hf (k.c1 c)).i).e]; rc r hr; rw [← av_mul]
  --> r : ℝ;  hr : 0 < r
  --> ⊢ (av fun x => r ^ 2 * hden (orb a F) (orb c H) (r • x)) = (r * deriv F r * (r * deriv H r) / 2 + …) * if a = c then 1 else 0
  refine (((Y'.mul (r * deriv F r * (r * deriv H r) / 2 - 25*r*F r*H r)).add (J.mul (F r * H r / 2))).cg (fun n => ?_) (by ring)).e
  --> n : ↑Sp
  --> ⊢ (r * deriv F r * (r * deriv H r) / 2 - 25 * r * F r * H r) * (Y a ↑n * Y c ↑n) + F r * H r / 2 * ∑ g, JJ g (Y a) ↑n * JJ g (Y c) ↑n = (fun x => …) ↑n
  have := gr_p (orb a F) (orb c H) r n
  --> this : r ^ 2 * gr (orb a F) (orb c H) (r • ↑n) = r ^ 2 * ((fderiv ℝ (orb a F) (r • ↑n)) ↑n * (fderiv ℝ (orb c H) (r • ↑n)) ↑n) + ∑ g, JJ g (orb a F) (r • ↑n) * JJ g (orb c H) (r • ↑n)
  simp only [h.jj a _ hr, k.jj c _ hr, h.dr a hr (h.s.differentiable (by simp) _).hasDerivAt, k.dr c hr (k.s.differentiable (by simp) _).hasDerivAt, hden, orbS hr, nrS hr, Fin.sum_univ_three] at this ⊢
  --> this : … = r ^ 2 * (deriv F r * Y a ↑n * (deriv H r * Y c ↑n)) + (F r * JJ 0 (Y a) ↑n * (H r * JJ 0 (Y c) ↑n) + F r * JJ 1 (Y a) ↑n * (H r * JJ 1 (Y c) ↑n) + F r * JJ 2 (Y a) ↑n * (H r * JJ 2 (Y c) ↑n))
  --> ⊢ … + F r * H r / 2 * (JJ 0 (Y a) ↑n * JJ 0 (Y c) ↑n + JJ 1 (Y a) ↑n * JJ 1 (Y c) ↑n + JJ 2 (Y a) ↑n * JJ 2 (Y c) ↑n) = r ^ 2 * (1 / 2 * gr (orb a F) (orb c H) (r • ↑n) - 25 * (F r * Y a ↑n * (H r * Y c ↑n) / r))
  linear_combination -1/2 * this + 25 * r * F r * H r * Y a n * Y c n * mul_inv_cancel₀ hr.ne'
end
theorem dct {α} [MeasurableSpace α] {m : Measure α} {f : ℝ → α → ℝ} {g b : α → ℝ} (me : ∀ t, Measurable (f t)) (i : Integrable b m) (l : ∀ t x, |f t x| ≤ |b x|) (e : ∀ᵐ x ∂m, ∀ᶠ t in atTop, f t x = g x) :
    Tendsto (fun t => ∫ x, f t x ∂m) atTop (𝓝 (∫ x, g x ∂m)) :=
  tendsto_integral_filter_of_dominated_convergence _ (.of_forall fun t => (me t).aestronglyMeasurable) (.of_forall fun t => .of_forall (l t)) i.abs (e.mono fun _ h => tendsto_const_nhds.congr' (h.mono fun _ => Eq.symm))
theorem Dec.abs {f} (h : Dec f) : Dec fun r => |f r| := ⟨h.c.abs, fun n => by have := h.t n; rw [tendsto_zero_iff_norm_tendsto_zero] at *; /-> this : Tendsto (fun x => ‖x ^ n * f x‖) atTop (𝓝 0)  ⊢ Tendsto (fun x => ‖x ^ n * |f x|‖) atTop (𝓝 0) -/ simpa using this⟩
def sm (F : ℕ → ℝ → ℝ) (a : ℕ) := orb (alU a) (F (shU a))
theorem smooth : ∃ F : ℝ → ℕ → ℝ → ℝ, (∀ t > 0, ∀ s, Cut (F t s)) ∧ (∀ a c, Tendsto (fun t => ip (sm (F t) a) (sm (F t) c)) atTop (𝓝 (ip (gU a) (gU c)))) ∧
    (∀ a b c d, Tendsto (fun t => Vc (sm (F t)) a b c d) atTop (𝓝 (Vc gU a b c d))) ∧ ∀ a < MU, ∀ c < MU, Tendsto (fun t => hf (sm (F t) a) (sm (F t) c)) atTop (𝓝 (hmU a c)) := by
  obtain ⟨η, D, C, s, cD, b, d, z, zt, e⟩ := cutoff
  --> η D : ℝ → ℝ → ℝ;  C : ℝ;  s : ∀ (t : ℝ), ContDiff ℝ (↑⊤) (η t);  cD : ∀ (t : ℝ), Continuous (D t)
  --> b : ∀ (t r : ℝ), |η t r| ≤ C ∧ |D t r| ≤ C
  --> d : ∀ (t r : ℝ), ∃ d, HasDerivAt (η t) d r ∧ r * d = D t r
  --> z : ∀ (t : ℝ), ∀ᶠ (r : ℝ) in 𝓝 0, η t r = 0;  zt : ∀ t > 0, ∀ᶠ (r : ℝ) in atTop, η t r = 0
  --> e : ∀ r > 0, ∀ᶠ (t : ℝ) in atTop, η t r = 1 ∧ D t r = 0
  have c0 : 0 ≤ C := (abs_nonneg _).trans (b 0 0).1
  have cu (t) (h : t > 0) (n) : Cut fun r => η t r * radU n r := ⟨(s t).mul (by unfold radU rf mn; fun_prop), (z t).mono fun _ k => by simp [k], (zt t h).mono fun _ k => by simp [k]⟩
  have E (t a x) : sm (fun n r => η t r * radU n r) a x = η t ‖x‖ * gU a x := mul_assoc _ _ _
  have A : ∀ᵐ x ∂μ, ∀ᶠ t in atTop, η t ‖x‖ = 1 := (μ.ae_ne 0).mono fun x n => (e _ (by simpa)).mono fun _ => And.left
  have m (a) := (gUB a).m; have ce (t) := (s t).continuous; have b1 (t r) := (b t r).1; have b2 (t r) := (b t r).2
  --> m : ∀ (a : ℕ), Measurable (gU a);  ce : ∀ (t : ℝ), Continuous (η t);  b1 : ∀ (t r : ℝ), |η t r| ≤ C
  --> b2 : ∀ (t r : ℝ), |D t r| ≤ C
  refine ⟨fun t n r => η t r * radU n r, cu, fun a c => ?_, fun a b c d => ?_, fun a ha c hc => ?_⟩
  --> a c : ℕ
  --> ⊢ Tendsto (fun t => ip (sm ((fun t n r => η t r * radU n r) t) a) (sm ((fun t n r => η t r * radU n r) t) c)) atTop (𝓝 (ip (gU a) (gU c)))
  · simp only [ip, E]
    --> ⊢ Tendsto (fun t => ∫ (x : Space), η t ‖x‖ * gU a x * (η t ‖x‖ * gU c x) ∂μ) atTop (𝓝 (∫ (x : Space), gU a x * gU c x ∂μ))
    exact dct (fun _ => by fun_prop) (((gUB a).mul (gUB c)).i.const_mul (C*C)) (fun t x => by simp only [abs_mul, abs_of_nonneg c0]; (repeat grw [b1]); linarith) (A.mono fun x h => h.mono fun t k => by simp [k])
  --> a b c d : ℕ
  --> ⊢ Tendsto (fun t => Vc (sm ((fun t n r => η t r * radU n r) t)) a b c d) atTop (𝓝 (Vc gU a b c d))
  · simp only [Vc, E]
    --> ⊢ Tendsto (fun t => ∫ (z : Space × Space), η t ‖z.1‖ * gU a z.1 * (η t ‖z.1‖ * gU c z.1) * (η t ‖z.2‖ * gU b z.2 * (η t ‖z.2‖ * gU d z.2)) * ‖z.1 - z.2‖⁻¹ ∂μ.prod μ) atTop (𝓝 (∫ (z : Space × Space), gU a z.1 * gU c z.1 * (gU b z.2 * gU d z.2) * ‖z.1 - z.2‖⁻¹ ∂μ.prod μ))
    refine dct (fun _ => by fun_prop) ((((gUB a).mul (gUB c)).s2 ((gUB b).mul (gUB d)) one_le_two).const_mul (C*C*C*C)) (fun t x => by simp only [abs_mul, abs_of_nonneg c0, pow_one]; (repeat grw [b1]); linarith) ?_
    --> ⊢ ∀ᵐ (x : Space × Space) ∂μ.prod μ, ∀ᶠ (t : ℝ) in atTop, η t ‖x.1‖ * gU a x.1 * (η t ‖x.1‖ * gU c x.1) * (η t ‖x.2‖ * gU b x.2 * (η t ‖x.2‖ * gU d x.2)) * ‖x.1 - x.2‖⁻¹ = gU a x.1 * gU c x.1 * (gU b x.2 * gU d x.2) * ‖x.1 - x.2‖⁻¹
    filter_upwards [Measure.quasiMeasurePreserving_fst.ae A, Measure.quasiMeasurePreserving_snd.ae A] with x p q using (p.and q).mono fun t k => by simp [k]
  --> a : ℕ;  ha : a < MU;  c : ℕ;  hc : c < MU
  --> ⊢ Tendsto (fun t => hf (sm ((fun t n r => η t r * radU n r) t) a) (sm ((fun t n r => η t r * radU n r) t) c)) atTop (𝓝 (hmU a c))
  refine Tendsto.congr' ((eventually_gt_atTop 0).mono fun t h => ((cu t h _).hf _ (cu t h _) (oaU ha).a9 (oaU hc).a9).symm) ?_
  --> ⊢ Tendsto (fun t => if alU a = alU c then ∫ (r : ℝ), r * deriv (fun r => η t r * radU (shU a) r) r * (r * deriv (fun r => η t r * radU (shU c) r) r) / 2 + (↑(lo (alU a)) * (↑(lo (alU a)) + 1) / 2 - 25 * r) * (η t r * radU (shU a) r * (η t r * radU (shU c) r)) ∂ R0 else 0) atTop (𝓝 (hmU a c))
  unfold hmU; split_ifs; swap; /-> h✝ : ¬alU a = alU c  ⊢ Tendsto (fun t => 0) atTop (𝓝 0) -/ exact tendsto_const_nhds
  --> h✝ : alU a = alU c  ⊢ Tendsto (fun t => …) atTop (𝓝 (hrU (shU a) (shU c)))
  let R (n r) := r * ∑ i ∈ range DU, PU n i * dmn beU i r
  have dR (t n r) : r * deriv (fun r => η t r * radU n r) r = D t r * radU n r + η t r * R n r := by
    obtain ⟨x, p, q⟩ := d t r
    --> x : ℝ;  p : HasDerivAt (η t) x r;  q : r * x = D t r
    rw [(p.fun_mul (d := radU n) (HasDerivAt.fun_sum fun i (_ : i ∈ range DU) => (mn_d beU i r).const_mul (PU n i))).deriv, ← q]; simp only [R]; /-> ⊢ r * (x * radU n r + η t r * ∑ i ∈ range DU, PU n i * dmn beU i r) = r * x * radU n r + η t r * (r * ∑ i ∈ range DU, PU n i * dmn beU i r) -/ ring
  have bp := beUp; have DR (n) : Dec (R n) := by simp only [R]; /-> bp : 0 < beU  ⊢ Dec fun r => r * ∑ i ∈ range DU, PU n i * dmn beU i r -/ dec
  --> bp : 0 < beU
  simp only [dR]; rw [hrU, hmoUe, ← (oaU ha).l, ← (hmo_l bp _ _ _ (fun i => i) _ _).e]
  --> ⊢ Tendsto (fun t => ∫ (r : ℝ), (D t r * radU (shU a) r + η t r * R (shU a) r) * (D t r * radU (shU c) r + η t r * R (shU c) r) / 2 + … ∂ R0) atTop (𝓝 (∫ (x : ℝ), ((∑ i ∈ range DU, PU (shU a) i * dmn beU i x) * ∑ i ∈ range DU, PU (shU c) i * dmn beU i x) * (x ^ 2 / 2) + ((∑ i ∈ range DU, PU (shU a) i * mn beU i x) * ∑ i ∈ range DU, PU (shU c) i * mn beU i x) * (↑(lo (alU a)) * (↑(lo (alU a)) + 1) / 2 - 25 * x) ∂ R0))
  have q (n) := (radUD n).c; have q' (n) := (DR n).c
  --> q : ∀ (n : ℕ), Continuous (radU n);  q' : ∀ (n : ℕ), Continuous (R n)
  have B (n) := (radUD n).abs.add (DR n).abs
  --> B : ∀ (n : ℕ), Dec fun r => |radU n r| + |R n r|
  refine dct (fun _ => by fun_prop) (((((B (shU a)).mr (B (shU c)).tmp).hi.mul (1/2)).add ((((Tmp.const (lo (alU a) * (lo (alU a)+1)/2)).sub ((Tmp.const 25).mul .id)).m ((radUD (shU a)).mr (radUD (shU c)).tmp)).abs.hi)).mul (C*C)).i (fun t r => le_trans ?_ (le_abs_self _))
    (aeR fun r h => (e r h).mono fun t k => by simp only [k, R, radU, rf]; /-> r : ℝ;  h : 0 < r;  t : ℝ;  k : η t r = 1 ∧ D t r = 0  ⊢ (long) -/ ring)
  --> t r : ℝ
  --> ⊢ |…| ≤ C * C * (1 / 2 * ((|radU (shU a) r| + |R (shU a) r|) * (|radU (shU c) r| + |R (shU c) r|)) + |(… - 25 * r) * (radU (shU a) r * radU (shU c) r)|)
  refine (abs_add_le _ _).trans ?_
  --> ⊢ |…| + |…| ≤ …
  simp only [abs_mul, abs_div, abs_two]; grw [abs_add_le, abs_add_le]; simp only [abs_mul]; (repeat grw [b1]); (repeat grw [b2]); /-> ⊢ (C * |radU (shU a) r| + C * |R (shU a) r|) * (C * |radU (shU c) r| + C * |R (shU c) r|) / 2 + |… - 25 * r| * (C * |radU (shU a) r| * (C * |radU (shU c) r|)) ≤ C * C * (… + |… - 25 * r| * (|radU (shU a) r| * |radU (shU c) r|)) -/ linarith
def Mt (h S : ℕ → ℕ → ℝ) (V : M4) (I K : Tu) := ∑ i : Fin 5, (h (I i) (K i) * ∏ m : Fin 4, S (I (i.succAbove m)) (K (i.succAbove m)) +
  1/2 * ∑ j : Fin 4, V (I i) (I (i.succAbove j)) (K i) (K (i.succAbove j)) * ∏ m : Fin 3, S (I (i.succAbove (j.succAbove m))) (K (i.succAbove (j.succAbove m))))
def Qf (A : Tu → Tu → ℝ) (x y : Tu → ℝ) := ∑ I ∈ cube 5 MU, ∑ K ∈ cube 5 MU, x I * y K * A I K
theorem Qf_e (A x y) : Qf A x y = ∑ I ∈ cube 5 MU, x I * ∑ K ∈ cube 5 MU, y K * A I K := by simp only [Qf, mul_sum, mul_assoc]
theorem Qf_l (A c) : Qf A (ΦU c) (ΦU c) = ∑ k ∈ range NKU, ∑ n ∈ range NKU, c k * Qf A (φU k) (φU n) * c n := by
  simp only [Qf_e]; rw [← bil]; sc I hI; congr 1; simp only [ΦU, sum_mul, mul_sum, mul_assoc]; /-> I : Fin 5 → ℕ;  hI : I ∈ cube 5 MU  ⊢ ∑ K ∈ cube 5 MU, ∑ x ∈ range NKU, c x * (φU x K * A I K) = ∑ x ∈ range NKU, ∑ i ∈ cube 5 MU, c x * (φU x i * A I i) -/ exact sum_comm
theorem turn_e (g : Fin 3) (ψ : X5 → ℝ) (x) : turn g (g+1) ψ x = ∑ i, fderiv ℝ ψ x (Pi.single i (jv g (x i))) := by
  rw [← map_sum, Finset.univ_sum_single, turn]; congr 1; ext i k; /-> i : Fin 5;  k : Fin 3  ⊢ (EuclideanSpace.single (g + 1) ((x i).ofLp g) - EuclideanSpace.single g ((x i).ofLp (g + 1))).ofLp k = (jv g (x i)).ofLp k -/ simp [jv, ee]
section
variable {e : ℕ → Space → ℝ} (h : ∀ a, C1 (e a)) (φ : Tu → ℝ)
include h
theorem fn_5 : C5 (fn MU e φ) := by
  refine ⟨ContDiff.sum fun I _ => contDiff_const.mul (contDiff_prod fun i _ => (h _).d.comp (by fun_prop)), .intro ((cube 5 MU).isCompact_biUnion fun I _ => isCompact_univ_pi fun i => (h (I i)).s) fun x n => sum_eq_zero fun I m => ?_⟩
  --> x : X5;  n : x ∉ ⋃ i ∈ cube 5 MU, Set.univ.pi fun i_1 => tsupport (e (i i_1));  I : Fin 5 → ℕ
  --> m : I ∈ cube 5 MU  ⊢ φ I * pe e I x = 0
  simp at n; obtain ⟨i, k⟩ := n I m
  --> n : ∀ x_1 ∈ cube 5 MU, ∃ x_2, x x_2 ∉ tsupport (e (x_1 x_2));  i : Fin 5
  --> k : x i ∉ tsupport (e (I i))
  exact mul_eq_zero_of_right _ (Finset.prod_eq_zero (Finset.mem_univ i) (image_eq_zero_of_notMem_tsupport k))
theorem fn_d (x) (i : Fin 5) (v) : fderiv ℝ (fn MU e φ) x (Pi.single i v) = ∑ I ∈ cube 5 MU, φ I * (fderiv ℝ (e (I i)) (x i) v * ∏ m : Fin 4, e (I (i.succAbove m)) (x (i.succAbove m))) := by
  refine ((((fn_5 h φ).d.differentiable one_ne_zero x).hasFDerivAt.hasLineDerivAt _)).unique ?_
  --> ⊢ HasLineDerivAt ℝ (fn MU e φ) (∑ I ∈ cube 5 MU, …) x (Pi.single i v)
  unfold HasLineDerivAt; simp only [fn, pe, Fin.prod_univ_succAbove _ i, Pi.add_apply, Pi.smul_apply, Pi.single_eq_same, Pi.single_eq_of_ne (Fin.succAbove_ne i _), smul_zero, add_zero]
  --> ⊢ HasDerivAt (fun t => ∑ x_1 ∈ cube 5 MU, φ x_1 * (e (x_1 i) (x i + t • v) * ∏ x_2, e (x_1 (i.succAbove x_2)) (x (i.succAbove x_2)))) … 0
  exact HasDerivAt.fun_sum fun I _ => (HasDerivAt.mul_const (((h _).d.differentiable one_ne_zero _).hasFDerivAt.hasLineDerivAt v) _).const_mul _
theorem fn_n : ∫ x, fn MU e φ x * fn MU e φ x ∂μn 5 = Qf (fun I K => ∏ m, ip (e (I m)) (e (K m))) φ φ :=
  ((HI.bil (w := fun _ => 1) _ _ φ φ fun I _ K _ => (pe_o (fun a => (h a).b.l2) I K).cg (fun _ => (mul_one _).symm) rfl).cg (fun _ => mul_one _) rfl).e
theorem fn_e : En (fn MU e φ) = Qf (Mt (fun a c => hf (e a) (e c)) (fun a c => ip (e a) (e c)) (Vc e)) φ φ := by
  have l (a) := (h a).b.l2
  --> l : ∀ (a : ℕ), L2 (e a)
  simp only [Qf, Mt, mul_sum _ _ (φ _ * φ _), sum_comm (t := Finset.univ), mul_add, En]; sc i hi; simp only [sum_add_distrib, mul_left_comm _ (1/2:ℝ), ← mul_sum _ _ (1/2:ℝ)]; congr 1
  --> i : Fin 5;  hi : i ∈ Finset.univ
  --> ⊢ ∫ (x : Fin 5 → Space), hd5 i (fn MU e φ) (fn MU e φ) x ∂μn 5 = ∑ x ∈ cube 5 MU, ∑ x_1 ∈ cube 5 MU, φ x * φ x_1 * (hf (e (x i)) (e (x_1 i)) * ∏ x_2, ip (e (x (i.succAbove x_2))) (e (x_1 (i.succAbove x_2))))
  · refine ((HI.sum _ fun I _ => HI.sum _ fun K _ => (hp1 i ((h (I i)).hf (h (K i))) (pe_o l (fun m => I (i.succAbove m)) fun m => K (i.succAbove m))).mul (φ I * φ K)).cg (fun x => ?_) rfl).e
    --> x : Fin (4 + 1) → Space
    --> ⊢ ∑ i_1 ∈ cube 5 MU, ∑ i_2 ∈ cube 5 MU, φ i_1 * φ i_2 * (hden (e (i_1 i)) (e (i_2 i)) (x i) * ((pe e (fun m => i_1 (i.succAbove m)) fun m => x (i.succAbove m)) * pe e (fun m => i_2 (i.succAbove m)) fun m => x (i.succAbove m))) = hd5 i (fn MU e φ) (fn MU e φ) x
    simp only [hd5, fn_d h, hden, gr, Fin.sum_univ_three]; simp only [fn, pe, Fin.prod_univ_succAbove _ i, sum_mul]
    simp only [mul_sum, ← sum_add_distrib, ← sum_sub_distrib]; sring
  --> i : Fin 5;  hi : i ∈ Finset.univ
  --> ⊢ 1 / 2 * ∑ j, ∫ (x : Fin 5 → Space), fn MU e φ x * (fn MU e φ x * vv i (i.succAbove j) x) ∂μn 5 = 1 / 2 * ∑ i_1 ∈ cube 5 MU, ∑ i_2 ∈ cube 5 MU, φ i_1 * φ i_2 * ∑ x, Vc e (i_1 i) (i_1 (i.succAbove x)) (i_2 i) (i_2 (i.succAbove x)) * ∏ x_1, ip (e (i_1 (i.succAbove (x.succAbove x_1)))) (e (i_2 (i.succAbove (x.succAbove x_1))))
  congr 1; simp only [mul_sum, sum_comm (t := Finset.univ)]; sc j hj
  --> j : Fin 4;  hj : j ∈ Finset.univ
  --> ⊢ … = ∑ x ∈ cube 5 MU, ∑ x_1 ∈ cube 5 MU, φ x * φ x_1 * (Vc e (x i) (x (i.succAbove j)) (x_1 i) (x_1 (i.succAbove j)) * ∏ x_2, ip (e (x (i.succAbove (j.succAbove x_2)))) (e (x_1 (i.succAbove (j.succAbove x_2)))))
  exact ((HI.bil _ _ φ φ fun I _ K _ => pe_v (I := I) (K := K) l (fun _ => (h _).b) i j).cg (fun _ => mul_assoc _ _ _) rfl).e
end
theorem pe_sw (e) (I : Tu) (x : X5) (i j) : pe e I (x ∘ Equiv.swap i j) = pe e (I ∘ Equiv.swap i j) x := Fintype.prod_equiv (Equiv.swap i j) _ _ (by simp)
theorem fockS (φ : Tu → ℝ) (I : Tu) : φ (I ∘ Equiv.swap 0 3) + φ (I ∘ Equiv.swap 1 3) + φ (I ∘ Equiv.swap 2 3) = φ ![I 3, I 1, I 2, I 0, I 4] + φ ![I 0, I 3, I 2, I 1, I 4] + φ ![I 0, I 1, I 3, I 2, I 4] := by
  rw [← eta5 (I ∘ Equiv.swap 0 3), ← eta5 (I ∘ Equiv.swap 1 3), ← eta5 (I ∘ Equiv.swap 2 3)]; rfl
theorem sum3 (f : Fin 5 → ℝ) : ∑ i : Fin 5 with i.val < 3, f i = f 0 + f 1 + f 2 := by simp [Finset.sum_filter, Fin.sum_univ_five]
theorem fn_al {F} (h : ∀ s, Cut (F s)) {φ} (G : GoodU φ) : states.Allowed (fn MU (sm F) φ) := by
  have sw (i j x) : fn MU (sm F) φ (x ∘ Equiv.swap i j) = ∑ I ∈ cube 5 MU, φ (I ∘ Equiv.swap i j) * pe (sm F) I x := by
    rw [← sum_sw _ (Equiv.swap i j), fn]; sc I hI; rw [pe_sw]; congr 2; ext; /-> I : Fin 5 → ℕ;  hI : I ∈ cube 5 MU  ⊢ I x✝ = ((I ∘ ⇑(Equiv.swap i j)) ∘ ⇑(Equiv.swap i j)) x✝ -/ simp
  refine ⟨fun i j a b x => by rw [sw]; simp [G.y i j a b, fn], fun j hj x => ?_, ?_, fun x => ?_⟩
  --> j : Fin 5;  hj : 3 ≤ ↑j;  x : Fin 5 → Space
  --> ⊢ fn MU (sm F) φ x = ∑ i with ↑i < 3, fn MU (sm F) φ (x ∘ ⇑(Equiv.swap i j))
  · simp only [sum3, sw]; simp only [fn, ← sum_add_distrib, ← add_mul]; sc I hI; congr 1
    --> I : Fin 5 → ℕ;  hI : I ∈ cube 5 MU
    --> ⊢ φ I = φ (I ∘ ⇑(Equiv.swap 0 j)) + φ (I ∘ ⇑(Equiv.swap 1 j)) + φ (I ∘ ⇑(Equiv.swap 2 j))
    obtain rfl|rfl : j = 3 ∨ j = 4 := by omega
    --> ⊢ φ I = φ (I ∘ ⇑(Equiv.swap 0 3)) + φ (I ∘ ⇑(Equiv.swap 1 3)) + φ (I ∘ ⇑(Equiv.swap 2 3))
    · rw [fockS, ← G.f, eta5]
    --> ⊢ φ I = φ (I ∘ ⇑(Equiv.swap 0 4)) + φ (I ∘ ⇑(Equiv.swap 1 4)) + φ (I ∘ ⇑(Equiv.swap 2 4))
    obtain ⟨a, b, c, d, e, rfl⟩ := ex5 I
    --> a b c d e : ℕ;  hI : ![a, b, c, d, e] ∈ cube 5 MU
    --> ⊢ φ ![a, b, c, d, e] = φ (![a, b, c, d, e] ∘ ⇑(Equiv.swap 0 4)) + φ (![a, b, c, d, e] ∘ ⇑(Equiv.swap 1 4)) + φ (![a, b, c, d, e] ∘ ⇑(Equiv.swap 2 4))
    have k (i) := congrArg φ (eta5 (![a,b,c,d,e] ∘ Equiv.swap i 4)); rw [← k, ← k, ← k]
    --> k : ∀ (i : Fin 5), φ ![(![a, b, c, d, e] ∘ ⇑(Equiv.swap i 4)) 0, (![a, b, c, d, e] ∘ ⇑(Equiv.swap i 4)) 1, (![a, b, c, d, e] ∘ ⇑(Equiv.swap i 4)) 2, (![a, b, c, d, e] ∘ ⇑(Equiv.swap i 4)) 3, (![a, b, c, d, e] ∘ ⇑(Equiv.swap i 4)) 4] = φ (![a, b, c, d, e] ∘ ⇑(Equiv.swap i 4))
    --> ⊢ (long)
    change _ = φ ![e,b,c,d,a] + φ ![a,e,c,d,b] + φ ![a,b,e,d,c]
    --> ⊢ φ ![a, b, c, d, e] = φ ![e, b, c, d, a] + φ ![a, e, c, d, b] + φ ![a, b, e, d, c]
    have y (a b c e) := (G.y.e a b c e d).2.2.1; rw [y, y, y, y, G.f]; /-> y : ∀ (a b c e : ℕ), φ ![a, b, c, d, e] = -1 * φ ![a, b, c, e, d]  ⊢ -1 * (φ ![e, b, c, a, d] + φ ![a, e, c, b, d] + φ ![a, b, e, c, d]) = -1 * φ ![e, b, c, a, d] + -1 * φ ![a, e, c, b, d] + -1 * φ ![a, b, e, c, d] -/ ring
  --> ⊢ HasOrbitalMomentum 0 (fn MU (sm F) φ)
  · have t (g : Fin 3) : turn g (g+1) (fn MU (sm F) φ) = 0 := by
      ext x
      --> x : Fin 5 → Space  ⊢ turn g (g + 1) (fn MU (sm F) φ) x = 0 x
      have := Jop_a (JhUa g) φ (pe (sm F) · x)
      --> this : ∑ I ∈ cube 5 MU, φ I * Jop MU (JhU g) (fun x_1 => pe (sm F) x_1 x) I = -∑ I ∈ cube 5 MU, Jop MU (JhU g) φ I * pe (sm F) I x
      rw [sum_eq_zero (f := fun I => Jop _ _ φ I * _) fun I m => by rw [G.j g I m, zero_mul], neg_zero] at this
      --> this : ∑ I ∈ cube 5 MU, φ I * Jop MU (JhU g) (fun x_1 => pe (sm F) x_1 x) I = 0
      rw [turn_e, Pi.zero_apply, ← this]; simp only [fn_d (e := sm F) (fun a => (h _).c1 _), Jop]; rw [sum_comm]; sc I hI; rw [← mul_sum]; congr 1; sc i hi
      --> I : Fin 5 → ℕ;  hI : I ∈ cube 5 MU;  i : Fin 5;  hi : i ∈ Finset.univ
      --> ⊢ (fderiv ℝ (sm F (I i)) (x i)) (jv g (x i)) * ∏ m, sm F (I (i.succAbove m)) (x (i.succAbove m)) = P1 MU i (JhU g) (fun x_1 => pe (sm F) x_1 x) I
      simp only [P1, pe, Fin.prod_univ_succAbove _ i, Function.update_self, Function.update_of_ne (Fin.succAbove_ne i _), ← mul_assoc, ← sum_mul]; congr 1
      --> ⊢ (fderiv ℝ (sm F (I i)) (x i)) (jv g (x i)) = ∑ i_1 ∈ range MU, JhU g (I i) i_1 * sm F i_1 (x i)
      by_cases z : x i = 0
      --> z : x i = 0
      · simp [z, jv, sm, orb, (h _).z.self_of_nhds]
      --> z : ¬x i = 0
      obtain ⟨r, hr, n, e⟩ := exS z; simp only [e, sm, orbS hr]; rw [JhUY g (mc.1 hI i) (F · r)]; /-> r : ℝ;  hr : 0 < r;  n : ↑Sp;  e : x i = r • ↑n  ⊢ (fderiv ℝ (orb (alU (I i)) (F (shU (I i)))) (r • ↑n)) (jv g (r • ↑n)) = F (shU (I i)) r * JJ g (Y (alU (I i))) ↑n -/ exact (h _).jj _ g hr n
    have a : turn 0 1 _ = _ := t 0; have b : turn 1 2 _ = _ := t 1; have c : turn 2 0 _ = _ := t 2
    --> a : turn 0 1 (fn MU (sm F) φ) = 0;  b : turn 1 2 (fn MU (sm F) φ) = 0
    --> c : turn 2 0 (fn MU (sm F) φ) = 0
    intro x; rw [a, b, c]; /-> x : Fin 5 → Space  ⊢ turn 0 1 0 x + turn 1 2 0 x + turn 2 0 0 x = -(↑0 * (↑0 + 1)) * fn MU (sm F) φ x -/ simp [turn]
  --> x : Fin 5 → Space  ⊢ fn MU (sm F) φ ((fun r => -r) ∘ x) = 1 * fn MU (sm F) φ x
  rw [one_mul, fn, fn]; sc I hI; by_cases z : φ I = 0; /-> I : Fin 5 → ℕ;  hI : I ∈ cube 5 MU;  z : φ I = 0  ⊢ φ I * pe (sm F) I ((fun r => -r) ∘ x) = φ I * pe (sm F) I x -/ simp [z]
  --> I : Fin 5 → ℕ;  hI : I ∈ cube 5 MU;  z : ¬φ I = 0
  --> ⊢ φ I * pe (sm F) I ((fun r => -r) ∘ x) = φ I * pe (sm F) I x
  simp only [pe, sm, Function.comp, orb_n (oaU (mc.1 hI _)).a9, Finset.prod_mul_distrib, Finset.prod_pow_eq_pow_sum, (Nat.even_iff.2 (G.p I hI z)).neg_one_pow, one_mul]
theorem scale : ∃ κ : ℝ, 0 < κ ∧ ∀ ψ, C5 ψ → states.energy ψ = κ * En ψ ∧ ∫ x, ψ x^2 = κ * ∫ x, ψ x * ψ x ∂μn 5 := by
  have e (f : X5 → ℝ) := congrArg (fun m => ∫ x, f x ∂m) (Measure.isAddLeftInvariant_eq_smul (volume : Measure X5) (μn 5))
  --> e : ∀ (f : X5 → ℝ), ∫ (x : X5), f x = ∫ (x : X5), f x ∂volume.addHaarScalarFactor (μn 5) • μn 5
  simp only [integral_smul_nnreal_measure, NNReal.smul_def, smul_eq_mul] at e
  --> e : ∀ (f : X5 → ℝ), ∫ (x : X5), f x = ↑(volume.addHaarScalarFactor (μn 5)) * ∫ (x : X5), f x ∂μn 5
  refine ⟨_, NNReal.coe_pos.2 (Measure.addHaarScalarFactor_pos_of_isAddHaarMeasure (volume : Measure X5) (μn 5)), fun ψ h => ⟨?_, by simp only [e, sq]⟩⟩
  --> ψ : X5 → ℝ;  h : C5 ψ  ⊢ states.energy ψ = ↑(volume.addHaarScalarFactor (μn 5)) * En ψ
  rw [Particles.energy, e]; congr 1
  --> ⊢ ∫ (x : X5), kinetic states.mass ψ x + states.potential x * ψ x ^ 2 ∂μn 5 = En ψ
  refine ((HI.sum _ fun i _ => (h.hd i).i.hi.add ((HI.sum _ fun j _ => h2 h.l (h.lv i (i.succAbove j))).mul _)).cg (fun x => ?_) rfl).e
  --> x : Fin 5 → Space  ⊢ ∑ i, (hd5 i ψ ψ x + 1 / 2 * ∑ i_1, ψ x * (ψ x * vv i (i.succAbove i_1) x)) = …
  have z : (!₂[0,0,0] : Space) = 0 := by ext i; /-> i : Fin 3  ⊢ !₂[0, 0, 0].ofLp i = WithLp.ofLp 0 i -/ fin_cases i <;> rfl
  simp only [offd fun i j => ψ x * (ψ x * vv i j x)]
  --> ⊢ ∑ x_1, (hd5 x_1 ψ ψ x + 1 / 2 * (∑ j, ψ x * (ψ x * vv x_1 j x) - ψ x * (ψ x * vv x_1 x_1 x))) = …
  simp [states, Particles.restrict, molecule, kinetic, coulomb, nuclei, nuclearRepulsion, z, hd5, ee, vv, ← Finset.filter_gt_eq_Iio, Finset.sum_filter, Fin.sum_univ_five, Fin.sum_univ_three]
  simp only [norm_sub_rev]; ring
theorem psd_ev {n : ℕ} {A : ℝ → ℕ → ℕ → ℝ} {B : ℕ → ℕ → ℝ} {d : ℝ} (hd : 0 < d) (p : psd n fun i j => B i j - d * dl i j) (t : ∀ i < n, ∀ j < n, Tendsto (fun t => A t i j) atTop (𝓝 (12 * B i j))) :
    ∀ᶠ t in atTop, ∀ c : ℕ → ℝ, d * ∑ i ∈ range n, c i^2 ≤ ∑ i ∈ range n, ∑ j ∈ range n, c i * A t i j * c j := by
  filter_upwards [(range n).eventually_all.2 fun i a => (range n).eventually_all.2 fun j b => Metric.tendsto_nhds.1 (t i (mem_range.1 a) j (mem_range.1 b)) (d/(n+1)) (by positivity)] with t h c
  --> t : ℝ;  h : ∀ i ∈ range n, ∀ i_1 ∈ range n, dist (A t i i_1) (12 * B i i_1) < d / (↑n + 1);  c : ℕ → ℝ
  have a := p c
  have b := sum_le_sum fun i a => sum_le_sum fun j b => show 12 * (c i * B i j * c j) - d/(n+1)/2 * (c i^2 + c j^2) ≤ c i * A t i j * c j by
    have := abs_lt.1 (h i a j b); /-> a : i ∈ range n;  b : j ∈ range n;  this : -(d / (↑n + 1)) < A t i j - 12 * B i j ∧ A t i j - 12 * B i j < d / (↑n + 1) -/ nlinarith [sq_nonneg (c i + c j), sq_nonneg (c i - c j)]
  --> b : ∑ i ∈ range n, ∑ i_1 ∈ range n, (12 * (c i * B i i_1 * c i_1) - d / (↑n + 1) / 2 * (c i ^ 2 + c i_1 ^ 2)) ≤ ∑ i ∈ range n, ∑ i_1 ∈ range n, c i * A t i i_1 * c i_1
  simp only [mul_sub, sub_mul, sum_sub_distrib, ← mul_sum _ _ (12:ℝ), ← mul_sum _ _ (_/2:ℝ), sum_add_distrib] at a b
  --> b : 12 * ∑ i ∈ range n, ∑ i_1 ∈ range n, c i * B i i_1 * c i_1 - d / (↑n + 1) / 2 * (∑ x ∈ range n, ∑ x_1 ∈ range n, c x ^ 2 + ∑ x ∈ range n, ∑ x ∈ range n, c x ^ 2) ≤ …
  rw [show ∑ i ∈ range n, ∑ j ∈ range n, c i * (d * dl i j) * c j = d * ∑ i ∈ range n, c i^2 by rw [mul_sum]; sc i hi; simp [dl_e, hi]; ring] at a
  simp only [Finset.sum_const, Finset.card_range, nsmul_eq_mul, ← mul_sum] at b
  --> b : … - d / (↑n + 1) / 2 * (↑n * ∑ i ∈ range n, c i ^ 2 + ↑n * ∑ i ∈ range n, c i ^ 2) ≤ …
  have s : 0 ≤ ∑ i ∈ range n, c i^2 := by positivity
  have : d/(n+1)*n ≤ d := by field_simp; /-> ⊢ ↑n ≤ ↑n + 1 -/ linarith
  nlinarith
def Lev (E : ℝ) := ∃ ψ : Fin 4 → X5 → ℝ, ∀ c : Fin 4 → ℝ, ∑ a, c a^2 = 1 → states.IsState (∑ a, c a • ψ a) ∧ states.energy (∑ a, c a • ψ a) ≤ E
theorem upper : Lev EU := by
  obtain ⟨F, cu, tS, tV, tH⟩ := smooth; obtain ⟨κ, κ0, sc'⟩ := scale
  --> F : ℝ → ℕ → ℝ → ℝ;  cu : ∀ t > 0, ∀ (s : ℕ), Cut (F t s)
  --> tS : ∀ (a c : ℕ), Tendsto (fun t => ip (sm (F t) a) (sm (F t) c)) atTop (𝓝 (ip (gU a) (gU c)))
  --> tV : ∀ (a b c d : ℕ), Tendsto (fun t => Vc (sm (F t)) a b c d) atTop (𝓝 (Vc gU a b c d))
  --> tH : ∀ a < MU, ∀ c < MU, Tendsto (fun t => hf (sm (F t) a) (sm (F t) c)) atTop (𝓝 (hmU a c));  κ : ℝ
  --> κ0 : 0 < κ
  --> sc' : ∀ (ψ : X5 → ℝ), C5 ψ → states.energy ψ = κ * En ψ ∧ ∫ (x : X5), ψ x ^ 2 = κ * ∫ (x : Fin 5 → Space), ψ x * ψ x ∂μn 5
  let S (t) := Qf fun I K => ∏ m, ip (sm (F t) (I m)) (sm (F t) (K m))
  let H (t) := Qf (Mt (fun a c => hf (sm (F t) a) (sm (F t) c)) (fun a c => ip (sm (F t) a) (sm (F t) c)) (Vc (sm (F t))))
  have sp {n} (h : n < NKU) : Sup MU (φU n) := fun I z => not_not.1 (mt (φUc h) z)
  have tS' {a c} (x : a < MU) (y : c < MU) := gUo x y ▸ tS a c
  --> tS' : ∀ {a c : ℕ}, a < MU → c < MU → Tendsto (fun t => ip (sm (F t) a) (sm (F t) c)) atTop (𝓝 (if a = c then 1 else 0))
  have lS (x y) : Tendsto (fun t => S t x y) atTop (𝓝 (∑ I ∈ cube 5 MU, x I * y I)) := by
    simp only [S, Qf_e]; refine tendsto_finsetSum _ fun I a => .const_mul _ ?_
    --> I : Fin 5 → ℕ;  a : I ∈ cube 5 MU
    --> ⊢ Tendsto (fun t => ∑ K ∈ cube 5 MU, y K * ∏ m, ip (sm (F t) (I m)) (sm (F t) (K m))) atTop (𝓝 (y I))
    rw [← (sdel I y).trans (if_pos a)]; /-> ⊢ Tendsto … atTop (𝓝 (∑ K ∈ cube 5 MU, y K * ∏ m, if I m = K m then 1 else 0)) -/ exact tendsto_finsetSum _ fun K b => .const_mul _ (tendsto_finsetProd _ fun m _ => tS' (mc.1 a m) (mc.1 b m))
  have lH (x y) (s : Sup MU y) : Tendsto (fun t => H t x y) atTop (𝓝 (∑ I ∈ cube 5 MU, x I * (HHU y I + EU * y I))) := by
    simp only [H, Qf_e]; refine tendsto_finsetSum _ fun I a => .const_mul _ ?_
    --> I : Fin 5 → ℕ;  a : I ∈ cube 5 MU
    --> ⊢ Tendsto (fun t => ∑ K ∈ cube 5 MU, y K * Mt (fun a c => hf (sm (F t) a) (sm (F t) c)) (fun a c => ip (sm (F t) a) (sm (F t) c)) (Vc (sm (F t))) I K) atTop (𝓝 (HHU y I + EU * y I))
    rw [show HHU y I + EU * y I = ∑ K ∈ cube 5 MU, y K * Mt hmU (fun a c => if a = c then 1 else 0) (Vc gU) I K by
      simp only [HHU, Hop, sub_add_cancel, ← P1_d s, ← P2_d s, Mt, mul_sum, mul_add, sum_add_distrib, sum_comm (s := cube 5 MU), mul_left_comm (1/2:ℝ)]]
    --> ⊢ Tendsto … atTop (𝓝 (∑ K ∈ cube 5 MU, y K * Mt hmU (fun a c => if a = c then 1 else 0) (Vc gU) I K))
    refine tendsto_finsetSum _ fun K b => .const_mul _ (tendsto_finsetSum _ fun i _ => ?_)
    --> K : Fin 5 → ℕ;  b : K ∈ cube 5 MU;  i : Fin 5;  x✝ : i ∈ Finset.univ  ⊢ (long)
    rw [mc] at a b
    --> a : ∀ (i : Fin 5), I i < MU;  b : ∀ (i : Fin 5), K i < MU  ⊢ (long)
    exact ((tH _ (a _) _ (b _)).mul (tendsto_finsetProd _ fun m _ => tS' (a _) (b _))).add (.const_mul _ (tendsto_finsetSum _ fun j _ => (tV ..).mul (tendsto_finsetProd _ fun m _ => tS' (a _) (b _))))
  obtain ⟨t, t0, pS, pH⟩ := ((eventually_gt_atTop 0).and ((psd_ev (A := fun t k n => S t (φU k) (φU n)) (by norm_num) fSU fun k a n b => by have := lS (φU k) (φU n); rw [φUsum a (φUy n)] at this; exact this).and
    (psd_ev (A := fun t k n => EU * S t (φU k) (φU n) - H t (φU k) (φU n)) (by norm_num) fHU fun k a n b => by
      --> k : ℕ;  a : k < NKU;  n : ℕ;  b : n < NKU
      --> ⊢ Tendsto (fun t => EU * S t (φU k) (φU n) - H t (φU k) (φU n)) atTop (𝓝 (12 * -HmU k n))
      convert ((lS (φU k) (φU n)).const_mul EU).sub (lH (φU k) _ (sp b)) using 2
      --> ⊢ 12 * -HmU k n = EU * ∑ I ∈ cube 5 MU, φU k I * φU n I - ∑ I ∈ cube 5 MU, φU k I * (HHU (φU n) I + EU * φU n I)
      simp only [mul_add, sum_add_distrib, HmUe a b, mul_left_comm _ EU, ← mul_sum]; ring))).exists
  --> t : ℝ;  t0 : 0 < t
  --> pS : ∀ (c : ℕ → ℝ), 0.5 * ∑ i ∈ range NKU, c i ^ 2 ≤ ∑ i ∈ range NKU, ∑ j ∈ range NKU, c i * S t (φU i) (φU j) * c j
  --> pH : ∀ (c : ℕ → ℝ), 1e-9 * ∑ i ∈ range NKU, c i ^ 2 ≤ ∑ i ∈ range NKU, ∑ j ∈ range NKU, c i * (EU * S t (φU i) (φU j) - H t (φU i) (φU j)) * c j
  have c1 (a) : C1 (sm (F t) a) := (cu t t0 _).c1 _
  let ext (v : Fin 4 → ℝ) (k : ℕ) := v (Fin.ofNat 4 k)
  have r4 (f : ℕ → ℝ) : ∑ k ∈ range NKU, f k = ∑ k : Fin 4, f k := Finset.sum_range (n := 4) f
  let B := Matrix.toLinearMap₂' ℝ (S₁ := ℝ) (S₂ := ℝ) (.of fun k n : Fin 4 => κ * S t (φU k) (φU n))
  have eB (v) : B v v = κ * S t (ΦU (ext v)) (ΦU (ext v)) := by simp only [B, S, Qf_l, r4, Matrix.toLinearMap₂'_apply, mul_sum, ext, Fin.ofNat_val_eq_self, Matrix.of_apply, smul_eq_mul]; /-> ⊢ ∑ i, ∑ j, v i * (v j * (κ * Qf (fun I K => ∏ m, ip (sm (F t) (I m)) (sm (F t) (K m))) (φU ↑i) (φU ↑j))) = ∑ x, ∑ i, κ * (v x * Qf (fun I K => ∏ m, ip (sm (F t) (I m)) (sm (F t) (K m))) (φU ↑x) (φU ↑i) * v i) -/ sring
  have sS (x y) : S t x y = S t y x := by simp only [S, Qf]; rw [sum_comm]; sc I a; sc K b; /-> I : Fin 5 → ℕ;  a : I ∈ cube 5 MU;  K : Fin 5 → ℕ;  b : K ∈ cube 5 MU  ⊢ x K * y I * ∏ m, ip (sm (F t) (K m)) (sm (F t) (I m)) = y I * x K * ∏ m, ip (sm (F t) (I m)) (sm (F t) (K m)) -/ simp only [ip_s (sm _ (I _)), mul_comm (x _)]
  obtain ⟨b, o⟩ := LinearMap.BilinForm.exists_orthogonal_basis (B := B) ⟨fun x y => by simp only [B, Matrix.toLinearMap₂'_apply, RingHom.id_apply]; rw [sum_comm]; sc i a; sc j b; simp [sS (φU i)]; /-> x y : Fin 4 → ℝ;  i : Fin 4;  a : i ∈ Finset.univ;  j : Fin 4;  b : j ∈ Finset.univ  ⊢ x j * (y i * (κ * S t (φU ↑j) (φU ↑i))) = y i * (x j * (κ * S t (φU ↑j) (φU ↑i))) -/ ring⟩
  --> b : Module.Basis (Fin (Module.finrank ℝ (Fin 4 → ℝ))) ℝ (Fin 4 → ℝ);  o : B.IsOrthoᵢ ⇑b
  revert b; rw [show Module.finrank ℝ (Fin 4 → ℝ) = 4 by simp]; intro b o
  --> b : Module.Basis (Fin 4) ℝ (Fin 4 → ℝ)
  have pb (i) : 0 < B (b i) (b i) := by
    rw [eB]; refine mul_pos κ0 (lt_of_lt_of_le (mul_pos (by norm_num) ?_) ((pS _).trans (Qf_l _ _).ge))
    --> ⊢ 0 < ∑ i_1 ∈ range NKU, ext (b i) i_1 ^ 2
    obtain ⟨k, n⟩ := Function.ne_iff.1 (b.ne_zero i)
    --> k : Fin 4;  n : b i k ≠ 0 k
    rw [r4]; /-> ⊢ 0 < ∑ k, ext (b i) ↑k ^ 2 -/ exact Finset.sum_pos' (fun _ _ => sq_nonneg _) ⟨k, by simp, by simpa [ext, sq_pos_iff] using n⟩
  let v (i) := (√(B (b i) (b i)))⁻¹ • b i
  refine ⟨fun i => fn MU (sm (F t)) (ΦU (ext (v i))), fun c hc => ?_⟩
  --> c : Fin 4 → ℝ;  hc : ∑ a, c a ^ 2 = 1
  --> ⊢ states.IsState (∑ a, c a • (fun i => fn MU (sm (F t)) (ΦU (ext (v i)))) a) ∧ states.energy (∑ a, c a • (fun i => fn MU (sm (F t)) (ΦU (ext (v i)))) a) ≤ EU
  have n : B (∑ i, c i • v i) (∑ i, c i • v i) = 1 := by
    rw [← hc, LinearMap.map_sum₂]; sc i a; rw [map_sum, Fintype.sum_eq_single i fun j n => by simp [v, show B (b i) (b j) = 0 from o n.symm]]
    --> i : Fin 4;  a : i ∈ Finset.univ  ⊢ (B (c i • v i)) (c i • v i) = c i ^ 2
    have := pb i; simp [v]; field_simp; /-> this : 0 < (B (b i)) (b i)  ⊢ c i ^ 2 * (B (b i)) (b i) = c i ^ 2 * √((B (b i)) (b i)) ^ 2 -/ rw [Real.sq_sqrt this.le]
  rw [show ∑ a, c a • fn MU (sm (F t)) (ΦU (ext (v a))) = fn MU (sm (F t)) (ΦU (ext (∑ i, c i • v i))) by
    funext x; /-> x : X5  ⊢ (∑ a, c a • fn MU (sm (F t)) (ΦU (ext (v a)))) x = fn MU (sm (F t)) (ΦU (ext (∑ i, c i • v i))) x -/ simp only [Finset.sum_apply, Pi.smul_apply, smul_eq_mul, fn, ΦU, ext, mul_sum, sum_mul, sum_comm (t := Finset.univ), mul_assoc]]
  --> ⊢ states.IsState (fn MU (sm (F t)) (ΦU (ext (∑ i, c i • v i)))) ∧ states.energy (fn MU (sm (F t)) (ΦU (ext (∑ i, c i • v i)))) ≤ EU
  rw [eB] at n; generalize ext _ = x at n ⊢
  --> x : ℕ → ℝ;  n : κ * S t (ΦU x) (ΦU x) = 1
  --> ⊢ states.IsState (fn MU (sm (F t)) (ΦU x)) ∧ states.energy (fn MU (sm (F t)) (ΦU x)) ≤ EU
  have c5 := fn_5 c1 (ΦU x)
  --> c5 : C5 (fn MU (sm (F t)) (ΦU x))
  refine ⟨⟨ContDiff.sum fun I _ => contDiff_const.mul (contDiff_prod fun i _ => ((cu t t0 _).sm _).comp (by fun_prop)), c5.s, fn_al (cu t t0) (ΦUg x), by rw [(sc' _ c5).2, fn_n c1]; exact n⟩, ?_⟩
  --> ⊢ states.energy (fn MU (sm (F t)) (ΦU x)) ≤ EU
  have : 0 ≤ EU * S t (ΦU x) (ΦU x) - H t (ΦU x) (ΦU x) := le_trans (by positivity) ((pH x).trans (le_of_eq (by simp only [S, H, Qf_l, mul_sum, ← sum_sub_distrib]; sring)))
  rw [(sc' _ c5).1, fn_e c1]; change κ * H t _ _ ≤ _; /-> ⊢ κ * H t (ΦU x) (ΦU x) ≤ EU -/ linear_combination mul_nonneg κ0.le this + EU * n
end
section
variable [FF]
def Lf (n : ℕ) (X f : ℕ → ℝ) := ∑ x ∈ range n, X x * f x
def Q2 (n : ℕ) (X : ℕ → ℝ) (A : ℕ → ℕ → ℝ) := ∑ x ∈ range n, ∑ y ∈ range n, X x * A x y * X y
section
variable (n : ℕ) (X : ℕ → ℝ)
theorem Q2a (A B : ℕ → ℕ → ℝ) : Q2 n X (fun x y => A x y + B x y) = Q2 n X A + Q2 n X B := by simp only [Q2, mul_add, add_mul, sum_add_distrib]
theorem Q2b (A B : ℕ → ℕ → ℝ) : Q2 n X (fun x y => A x y - B x y) = Q2 n X A - Q2 n X B := by simp only [Q2, mul_sub, sub_mul, sum_sub_distrib]
theorem Q2s (s : Finset ℕ) (A B : ℕ → ℕ → ℝ) : Q2 n X (fun x y => ∑ i ∈ s, A i x * B i y) = ∑ i ∈ s, Lf n X (fun x => A i x) * Lf n X (fun x => B i x) := (bil ..).symm
theorem Q2d (d : ℕ → ℝ) : Q2 n X (fun x y => d x * dl x y) = ∑ i ∈ range n, d i * X i^2 := by unfold Q2; sc i hi; simp [dl_e, hi]; /-> i : ℕ;  hi : i < n  ⊢ X i * d i * X i = d i * X i ^ 2 -/ ring
theorem Lfa (f g : ℕ → ℝ) : Lf n X (fun x => f x + g x) = Lf n X f + Lf n X g := by simp only [Lf, mul_add, sum_add_distrib]
theorem Lfb (f g : ℕ → ℝ) : Lf n X (fun x => f x - g x) = Lf n X f - Lf n X g := by simp only [Lf, mul_sub, sum_sub_distrib]
theorem Lfm (c) (f : ℕ → ℝ) : Lf n X (fun x => c * f x) = c * Lf n X f := by simp only [Lf, mul_sum, mul_left_comm]
theorem Lfs (s : Finset ℕ) (f : ℕ → ℕ → ℝ) : Lf n X (fun x => ∑ i ∈ s, f i x) = ∑ i ∈ s, Lf n X (fun x => f i x) := by simp only [Lf, mul_sum]; /-> ⊢ ∑ x ∈ range n, ∑ i ∈ s, X x * f i x = ∑ i ∈ s, ∑ x ∈ range n, X x * f i x -/ exact sum_comm
theorem Lfd {j} (h : j < n) : Lf n X (fun x => dl j x) = X j := by simp [Lf, dl_e, h]
end
def zz (l : ℕ) (y : ℕ → ℝ) (i : ℕ) := ∑ j ∈ range (DX-l), Kk l i j * y j
def cy (l : ℕ) (c y : ℕ → ℝ) := ∑ j ∈ range (DX-l), c (l+j) * y j
theorem alg {l} (h : l < NL) (v y p : ℕ → ℝ) : let u (n) := ∑ j ∈ range (DX-l), gv n l j * v j
    0 ≤ ∑ i ∈ range (DX-l), v i * (∑ j ∈ range (DX-l), (hmoL l (l+i) (l+j) - eQ * mmL 1 (l+i+(l+j)+2)) * v j + 2 * y i)
    + ∑ i ∈ range (DX-l-2), zz l y i * (2 * (w0 * y i + w2 * y (i+2)) - ∑ j ∈ range (DX-l-2), (w0 * mmL 1 (l+i+(l+j)+2) + w2 * mmL 1 (l+i+(l+j)+4)) * zz l y j)
    + ∑ n ∈ range (rke l), cy l (Xe 0 l n) y * (sge l n * cy l (Xe 0 l n) y)
    + ∑ n ∈ range (npL l), u n * (eQ * u n - 2 * cy l (Px (sidL l n)) y - eps (sidL l n) * (u n - 2 * p n) - 2 * ∑ m ∈ range (npL l), hrL (sidL l n) (sidL l m) * p m)
    + ∑ n ∈ range (npL l), p n * (2 * cy l (Xe 1 l n) y - eps (sidL l n) * p n + ∑ m ∈ range (npL l), (hrL (sidL l n) (sidL l m) + Tm (sidL l n) (sidL l m)) * p m) := by
  obtain ⟨X, a, b, c⟩ : ∃ X, (∀ j < DX-l, Lf (DX-l+(DX-l)+npL l) X (fun x => dl j x) = v j) ∧ (∀ j < DX-l, Lf (DX-l+(DX-l)+npL l) X (fun x => fy j l x) = y j) ∧ ∀ j < npL l, Lf (DX-l+(DX-l)+npL l) X (fun x => fp j l x) = p j := by
    simp only [fy, fp]; generalize DX-l = N
    --> N : ℕ
    --> ⊢ ∃ X, (∀ j < N, (Lf (N + N + npL l) X fun x => dl j x) = v j) ∧ (∀ j < N, (Lf (N + N + npL l) X fun x => dl (N + j) x) = y j) ∧ ∀ j < npL l, (Lf (N + N + npL l) X fun x => dl (N + N + j) x) = p j
    refine ⟨fun j => if j < N then v j else if j < N+N then y (j-N) else p (j-(N+N)), ?_, ?_, ?_⟩ <;> intro j k <;> rw [Lfd _ _ (by omega)] <;> grind
  have b1 (j) (k : j < DX-l-2) := b j (by omega); have b2 (j) (k : j < DX-l-2) := b (j+2) (by omega)
  --> b1 : ∀ j < DX - l - 2, (Lf (DX - l + (DX - l) + npL l) X fun x => fy j l x) = y j
  --> b2 : ∀ j < DX - l - 2, (Lf (DX - l + (DX - l) + npL l) X fun x => fy (j + 2) l x) = y (j + 2)
  have : 0 ≤ Q2 _ X _ := fOB l h X
  --> this : 0 ≤ Q2 (DX - l + (DX - l) + npL l) X fun x y => OB l x y
  simp only [OB, Q2a, Q2s] at this
  simp only [fS, fz, fG, fe, fg, fu, Lfa, Lfb, Lfm, Lfs] at this
  simp +contextual only [← mem_range] at a b c b1 b2
  --> a : ∀ j ∈ range (DX - l), (Lf (DX - l + (DX - l) + npL l) X fun x => dl j x) = v j
  --> b : ∀ j ∈ range (DX - l), (Lf (DX - l + (DX - l) + npL l) X fun x => fy j l x) = y j
  --> c : ∀ j ∈ range (npL l), (Lf (DX - l + (DX - l) + npL l) X fun x => fp j l x) = p j
  --> b1 : ∀ j ∈ range (DX - l - 2), (Lf (DX - l + (DX - l) + npL l) X fun x => fy j l x) = y j
  --> b2 : ∀ j ∈ range (DX - l - 2), (Lf (DX - l + (DX - l) + npL l) X fun x => fy (j + 2) l x) = y (j + 2)
  simp +contextual only [a, b, c, b1, b2] at this
  exact this
def ox (l m n : ℕ) := oidL (sidL l n) (l*l+m)
theorem LPNL : LPL ≤ NL := by decide
theorem NL10 : NL ≤ 10 := by decide
theorem LP4 : LPL = 4 := rfl
theorem ox_e {l m n} (a : l < NL) (b : m < 2*l+1) (c : n < npL l) : ox l m n < ML ∧ shL (ox l m n) = sidL l n ∧ alL (ox l m n) = l*l+m := (fSid l a n c).2.2 m b
theorem sumP {N} (p : LPL ≤ N) (q : N ≤ NL) (F : ℕ → ℝ) : ∑ a ∈ range ML, F a = ∑ l ∈ range N, ∑ m ∈ range (2*l+1), ∑ n ∈ range (npL l), F (ox l m n) := by
  simp only [Finset.sum_sigma']; symm
  --> ⊢ ∑ x ∈ (range N).sigma fun a => (range (2 * a + 1)).sigma fun a_1 => range (npL a), F (ox x.fst x.snd.fst x.snd.snd) = ∑ a ∈ range ML, F a
  refine Finset.sum_nbij' (fun z => ox z.1 z.2.1 z.2.2) (fun a => ⟨lsL (shL a), alL a - lsL (shL a) * lsL (shL a), nsL (shL a)⟩) ?_ ?_ ?_ ?_ fun _ _ => rfl <;> simp only [Finset.mem_sigma, mem_range]
  --> ⊢ ∀ (a : (_ : ℕ) × (_ : ℕ) × ℕ), a.fst < N ∧ a.snd.fst < 2 * a.fst + 1 ∧ a.snd.snd < npL a.fst → ox a.fst a.snd.fst a.snd.snd < ML
  · exact fun z h => (ox_e (by omega) h.2.1 h.2.2).1
  --> ⊢ ∀ a < ML, lsL (shL a) < N ∧ alL a - lsL (shL a) * lsL (shL a) < 2 * lsL (shL a) + 1 ∧ nsL (shL a) < npL (lsL (shL a))
  · intro a h; have o := oaL h; have := fLo _ o.a9; rw [o.l] at this; have := fShL _ o.s; /-> a : ℕ;  h : a < ML;  o : OaL a;  this✝ : lsL (shL a) * lsL (shL a) ≤ alL a ∧ alL a < lsL (shL a) * lsL (shL a) + 2 * lsL (shL a) + 1;  this : lsL (shL a) < LPL ∧ nsL (shL a) < npL (lsL (shL a)) ∧ sidL (lsL (shL a)) (nsL (shL a)) = shL a ∧ ∀ i < lsL (shL a) + 1, cuL (uiL (shL a) i) = shL a ∧ iuL (uiL (shL a) i) = i -/ omega
  --> ⊢ ∀ (a : (_ : ℕ) × (_ : ℕ) × ℕ), a.fst < N ∧ a.snd.fst < 2 * a.fst + 1 ∧ a.snd.snd < npL a.fst → ⟨lsL (shL (ox a.fst a.snd.fst a.snd.snd)), ⟨alL (ox a.fst a.snd.fst a.snd.snd) - lsL (shL (ox a.fst a.snd.fst a.snd.snd)) * lsL (shL (ox a.fst a.snd.fst a.snd.snd)), nsL (shL (ox a.fst a.snd.fst a.snd.snd))⟩⟩ = a
  · rintro ⟨l, m, n⟩ ⟨a, b, c⟩; have a : l < NL := a.trans_le q; obtain ⟨x, y, -⟩ := fSid l a n c; simp [ox_e a b c, x, y]
  --> ⊢ ∀ a < ML, ox (lsL (shL a)) (alL a - lsL (shL a) * lsL (shL a)) (nsL (shL a)) = a
  · intro a h; have o := oaL h; have := (fLo _ o.a9).1; rw [o.l] at this; /-> a : ℕ;  h : a < ML;  o : OaL a;  this : lsL (shL a) * lsL (shL a) ≤ alL a -/ simp only [ox, (fShL _ o.s).2.2.1, Nat.add_sub_cancel' this, o.o]
theorem loN {l m} (a : l < NL) (b : m < 2*l+1) : lo (l*l+m) = l := lo_lm (by have := NL10; omega) b
theorem sumD {l m} (a : l < NL) (b : m < 2*l+1) (F : ℕ → ℝ) (p : ℕ → ℝ) : ∑ c ∈ range ML, dl (l*l+m) (alL c) * F (shL c) * p c = ∑ n ∈ range (npL l), F (sidL l n) * p (ox l m n) := by
  rw [sumP LPNL le_rfl, Finset.sum_eq_single_of_mem l (mem_range.2 a), Finset.sum_eq_single_of_mem m (mem_range.2 b)]
  --> ⊢ ∑ n ∈ range (npL l), dl (l * l + m) (alL (ox l m n)) * F (shL (ox l m n)) * p (ox l m n) = …
  · sc n c; /-> n : ℕ;  c : n < npL l  ⊢ dl (l * l + m) (alL (ox l m n)) * F (shL (ox l m n)) * p (ox l m n) = F (sidL l n) * p (ox l m n) -/ simp [ox_e a b c, dl_e]
  --> ⊢ ∀ b ∈ range (2 * l + 1), b ≠ m → ∑ n ∈ range (npL l), dl (l * l + m) (alL (ox l b n)) * F (shL (ox l b n)) * p (ox l b n) = 0
  · intro k x y; /-> k : ℕ;  x : k ∈ range (2 * l + 1);  y : k ≠ m  ⊢ ∑ n ∈ range (npL l), dl (l * l + m) (alL (ox l k n)) * F (shL (ox l k n)) * p (ox l k n) = 0 -/ exact sum_eq_zero fun n c => by simp [ox_e a (mem_range.1 x) (mem_range.1 c), dl_e, y.symm]
  --> ⊢ ∀ b ∈ range NL, b ≠ l → ∑ m_1 ∈ range (2 * b + 1), ∑ n ∈ range (npL b), dl (l * l + m) (alL (ox b m_1 n)) * F (shL (ox b m_1 n)) * p (ox b m_1 n) = 0
  · intro k x y; refine sum_eq_zero fun j z => sum_eq_zero fun n c => ?_
    --> k : ℕ;  x : k ∈ range NL;  y : k ≠ l;  j : ℕ;  z : j ∈ range (2 * k + 1);  n : ℕ
    --> c : n ∈ range (npL k)  ⊢ dl (l * l + m) (alL (ox k j n)) * F (shL (ox k j n)) * p (ox k j n) = 0
    rw [mem_range] at *; rw [(ox_e x z c).2.2, dl_e, if_neg fun e => y (by rw [← loN x z, ← e, loN a b])]; /-> x : k < NL;  z : j < 2 * k + 1;  c : n < npL k  ⊢ 0 * F (shL (ox k j n)) * p (ox k j n) = 0 -/ simp
def xo (z j a : ℕ) := orb a (rf beL DX (Xf z j))
theorem xoB (z j a) : Bd (xo z j a) := orb_B _ (rf_D beLp _ _)
theorem Xez (f l j) : ∀ t < l, Xe f l j t = 0 := fun t h => by simp [Xe, lagLz h]
theorem Pxz (s) : ∀ t < lsL s, Px s t = 0 := fun t h => by simp [Px, PLz s t h]
theorem lz_e {l} (a : l < NL) : lz l = l ∧ lz (NL+l) = l ∧ lz (2*NL+l) = l := by simp [lz, Nat.mod_eq_of_lt a]
theorem Xf0 {l j} (a : l < NL) (b : j < rke l) : Xf l j = Xe 0 l j := by ext; /-> ⊢ Xf l j x✝ = Xe 0 l j x✝ -/ simp [Xf, rk, a, b]
theorem Xf1 {l j} (a : l < NL) (b : j < npL l) : Xf (NL+l) j = Px (sidL l j) := by ext; /-> ⊢ Xf (NL + l) j x✝ = Px (sidL l j) x✝ -/ simp [Xf, rk, lz_e a, b, two_mul, a]
theorem rk2 {l} (a : l < NL) : rk (2*NL+l) = npL l := by rw [rk, if_neg (by omega), (lz_e a).2.2]
theorem Xf2 {l j} (a : l < NL) (b : j < npL l) : Xf (2*NL+l) j = Xe 1 l j := by ext; simp [Xf, rk2 a, lz_e a, b]; /-> ⊢ 2 * NL + l < NL → Xe 0 (2 * NL + l) j x✝ = Xe 1 l j x✝ -/ omega
theorem radX (s) : radL s = rf beL DX (Px s) := by
  ext r; refine Finset.sum_subset_zero_on_sdiff (Finset.range_mono (by decide)) (fun i h => ?_) fun i h => ?_ <;> simp at h
  --> r : ℝ;  i : ℕ;  h : i < DX ∧ DL ≤ i  ⊢ Px s i * mn beL i r = 0
  · simp [Px, h.2.not_gt]
  --> r : ℝ;  i : ℕ;  h : i < DL  ⊢ PL s i * mn beL i r = Px s i * mn beL i r
  · simp [Px, h]
theorem ip_rf {a l c f} (e : lo a = l) (h : l < NL) (z : ∀ t < l, c t = 0) (m : L2 f) : ip (orb a (rf beL DX c)) f = cy l c fun j => ip (bo beL a j) f := by
  refine ((HI.lin _ _ fun j => hip (bo_2 beLp a j) m).cg (fun x => ?_) rfl).e
  --> x : Space  ⊢ ∑ i ∈ range (DX - l), c (l + i) * (bo beL a i x * f x) = orb a (rf beL DX c) x * f x
  have : l ≤ DX := h.le.trans (by decide)
  rw [orb, rf, ← Finset.sum_range_add_sum_Ico _ this, sum_eq_zero (s := range l) fun t k => by simp [z t (mem_range.1 k)], Finset.sum_Ico_eq_sum_range]
  --> ⊢ … = (0 + ∑ k ∈ range (DX - l), c (l + k) * mn beL (l + k) ‖x‖) * Y a (dir x) * f x
  simp only [zero_add, sum_mul, bo, orb, e, mul_assoc]
def rr (f : Space → ℝ) (x : Space) := ‖x‖ * f x
def WL : Submodule ℝ (Space → ℝ) where
  carrier := {f | L2 f ∧ L2 (rr f)}
  zero_mem' := ⟨MemLp.zero, MemLp.zero.cg (by simp [rr])⟩
  add_mem' a b := ⟨a.1.add b.1, (a.2.add b.2).cg (by simp [rr, mul_add])⟩
  smul_mem' c f a := ⟨a.1.const_smul c, (a.2.const_mul c).cg (by simp [rr, mul_left_comm])⟩
def ipL {g} (h : L2 g) : WL →ₗ[ℝ] ℝ where
  toFun f := ip g f
  map_add' a b := (((hip h a.2.1).add (hip h b.2.1)).cg (by simp [mul_add]) rfl).e
  map_smul' c a := (((hip h a.2.1).mul c).cg (by simp [mul_left_comm]) rfl).e
def Gw (f g : Space → ℝ) := w0 * ip f g + w2 * ip (rr f) (rr g)
theorem hGw (f g : WL) : HI μ (fun x => f.1 x * g.1 x * (w0 + w2 * ‖x‖^2)) (Gw f g) := (((hip f.2.1 g.2.1).mul _).add ((hip f.2.2 g.2.2).mul _)).cg (fun _ => by unfold rr; ring) rfl
def Ge (f g : Space → ℝ) := ∑ l ∈ range NL, ∑ m ∈ range (2*l+1), ∑ j ∈ range (rke l), sge l j * (ip (xo l j (l*l+m)) f * ip (xo l j (l*l+m)) g)
def Gh : WL →ₗ[ℝ] WL →ₗ[ℝ] ℝ := LinearMap.mk₂ ℝ (fun f g : WL => Gw f g) (fun a b c => (hGw _ _).eq ((hGw a c).add (hGw b c)) fun _ => by simp; ring) (fun a b c => (hGw _ _).eq ((hGw b c).mul a) fun _ => by simp; /-> ⊢ a * ↑b x✝ * ↑c x✝ * (w0 + w2 * ‖x✝‖ ^ 2) = a * (↑b x✝ * ↑c x✝ * (w0 + w2 * ‖x✝‖ ^ 2)) -/ ring)
  (fun a b c => (hGw _ _).eq ((hGw a b).add (hGw a c)) fun _ => by simp; ring) (fun a b c => (hGw _ _).eq ((hGw b c).mul a) fun _ => by simp; ring) +
  ∑ l ∈ range NL, ∑ m ∈ range (2*l+1), ∑ j ∈ range (rke l), sge l j • (LinearMap.mul ℝ ℝ).compl₁₂ (ipL (xoB l j (l*l+m)).l2) (ipL (xoB l j (l*l+m)).l2)
theorem Gh_e (f g : WL) : Gh f g = Gw f g + Ge f g := by simp only [Gh, LinearMap.add_apply, LinearMap.sum_apply]; /-> ⊢ ((LinearMap.mk₂ ℝ (fun f g => Gw ↑f ↑g) ⋯ ⋯ ⋯ ⋯) f) g + ∑ x ∈ range NL, ∑ x_1 ∈ range (2 * x + 1), ∑ d ∈ range (rke x), ((sge x d • (LinearMap.mul ℝ ℝ).compl₁₂ (ipL ⋯) (ipL ⋯)) f) g = Gw ↑f ↑g + Ge ↑f ↑g -/ rfl
def hh (a : ℕ) := xo (2*NL + lsL (shL a)) (nsL (shL a)) (alL a)
def TT (a c : ℕ) := dl (alL a) (alL c) * Tm (shL a) (shL c)
theorem wpos (r : ℝ) : 0 < w0 + w2 * r^2 := by unfold w0 w2; /-> ⊢ 0 < 6602e-8 + 2905e-5 * r ^ 2 -/ positivity
theorem quad {a b c : ℝ} (h : 0 < a ∧ b^2 ≤ 4*a*c) (r : ℝ) : 0 ≤ a*r^2 - b*r + c := by nlinarith [sq_nonneg (2*a*r-b)]
theorem oneb {u} (hu : C1 u) (f : WL) (p : ℕ → ℝ) : 0 ≤ hf u u - eQ * ip u u + 2 * ip u f + Gh f f + ∑ a ∈ range ML,
    (eQ * ip (gL a) u^2 - 2 * (ip (gL a) u * ip (gL a) f) - eps (shL a) * (ip (gL a) u - p a)^2 - (∑ c ∈ range ML, hmL a c * p c) * (2 * ip (gL a) u - p a) + p a * (2 * ip (hh a) f + ∑ c ∈ range ML, TT a c * p c)) := by
  have b := beLp; have d1 : NL ≤ 13 := by decide
  --> b : 0 < beL
  have w0p : 0 < w0 := by norm_num [w0]
  have w2p : 0 < w2 := by norm_num [w2]
  obtain ⟨v, o, T⟩ := tail b (N := DX) (by decide) d1 (by decide) (w := fun r => (w0 + w2 * r^2)⁻¹) (fun r => by
    --> r : ℝ  ⊢ r ^ 2 * (w0 + w2 * r ^ 2)⁻¹ ≤ ↑NL * (↑NL + 1) / 2 - 25 * r + beL ^ 2 / 8 * r ^ 2
    have := quad (a := beL^2/8) (b := 25) (c := NL*(NL+1)/2 - 1/w2) (by norm_num [beL, NL, w2]) r
    --> this : 0 ≤ beL ^ 2 / 8 * r ^ 2 - 25 * r + (↑NL * (↑NL + 1) / 2 - 1 / w2)
    have : r^2 * (w0 + w2 * r^2)⁻¹ ≤ 1/w2 := by field_simp; /-> ⊢ r ^ 2 * w2 ≤ w0 + r ^ 2 * w2 -/ linarith
    linarith) (fun r h => by
    --> r : ℝ;  h : r > 0  ⊢ r ^ 2 * (w0 + w2 * r ^ 2)⁻¹ ≤ (beL / 2 * (↑DX + 1) - 25) * r
    have := quad (a := (beL/2*(DX+1) - 25) * w2) (b := 1) (c := (beL/2*(DX+1) - 25) * w0) (by norm_num [beL, DX, w2, w0]) r
    --> this : 0 ≤ (beL / 2 * (↑DX + 1) - 25) * w2 * r ^ 2 - 1 * r + (beL / 2 * (↑DX + 1) - 25) * w0
    rw [mul_inv_le_iff₀ (wpos r)]; nlinarith) hu
  --> v : ℕ → ℕ → ℝ
  --> o : ∀ a < NL * NL, ∀ (j : ℕ), j + 1 < DX - lo a → ip (bo beL a j) u = ∑ i ∈ range (DX - lo a), v a i * mom beL (lo a + j + (lo a + i) + 2)
  --> T : ∀ (T : ℝ), HI μ (fun x => (w0 + w2 * ‖x‖ ^ 2)⁻¹ * (u x - oc beL NL (fun x => DX - lo x) v x) ^ 2) T → ∑ a ∈ range (NL * NL), ∑ i ∈ range (DX - lo a), ∑ j ∈ range (DX - lo a), v a i * v a j * (hmo beL (lo a) (lo a + i) (lo a + j) + beL ^ 2 / 8 * mom beL (lo a + i + (lo a + j) + 2)) + T ≤ hf u u + beL ^ 2 / 8 * ip u u
  have u2 := hu.b.l2; have f2 := f.2.1
  --> u2 : L2 u;  f2 : L2 ↑f
  have c2 := u2.sub (oc_2 b NL (DX - lo ·) v)
  --> c2 : MemLp (u - oc beL NL (fun x => DX - lo x) v) 2 μ
  have I := ((hip c2 c2).i.bdd_mul (f := fun x => (w0 + w2 * ‖x‖^2)⁻¹) (c := w0⁻¹) (Measurable.aestronglyMeasurable (by fun_prop)) (.of_forall fun x => by
    --> x : Space  ⊢ ‖(w0 + w2 * ‖x‖ ^ 2)⁻¹‖ ≤ w0⁻¹
    rw [Real.norm_of_nonneg (by positivity)]; gcongr; simp; positivity)).hi.cg (fun x => by rw [← sq]) rfl
  --> I : HI μ (fun x => (w0 + w2 * ‖x‖ ^ 2)⁻¹ * (u - oc beL NL (fun x => DX - lo x) v) x ^ 2) (∫ (x : Space), (w0 + w2 * ‖x‖ ^ 2)⁻¹ * ((u - oc beL NL (fun x => DX - lo x) v) x * (u - oc beL NL (fun x => DX - lo x) v) x) ∂μ)
  have T := T _ I
  --> T : … + ∫ (x : Space), (w0 + w2 * ‖x‖ ^ 2)⁻¹ * ((u - oc beL NL (fun x => DX - lo x) v) x * (u - oc beL NL (fun x => DX - lo x) v) x) ∂μ ≤ hf u u + beL ^ 2 / 8 * ip u u
  let y (a j) := ip (bo beL a j) f
  let z (a) := zz (lo a) (y a)
  have sh (a j x) : bo beL a (j+2) x = ‖x‖^2 * bo beL a j x := by simp only [bo, orb, mn]; /-> ⊢ ‖x‖ ^ (lo a + (j + 2)) * ex (beL / 2) ‖x‖ * Y a (dir x) = ‖x‖ ^ 2 * (‖x‖ ^ (lo a + j) * ex (beL / 2) ‖x‖ * Y a (dir x)) -/ ring
  have i1 := hoc NL (DX - lo ·) v fun a _ j _ => hip (bo_2 b a j) f2
  --> i1 : HI μ (fun x => oc beL NL (fun x => DX - lo x) v x * ↑f x) (∑ a ∈ range (NL * NL), ∑ j ∈ range (DX - lo a), v a j * ip (bo beL a j) ↑f)
  have i2 := hoc (b := beL) NL (DX - lo · - 2) z (f := fun x => u x - oc beL NL (DX - lo ·) v x) (y := fun _ _ => 0) fun a ha j hj => ((hip (bo_2 b a j) u2).sub (bo_oc b d1 ha (DX - lo ·) v j)).cg (fun _ => by ring) (sub_eq_zero.2 (o a ha j (by omega)))
  --> i2 : HI μ (fun x => oc beL NL (fun x => DX - lo x - 2) z x * (u x - oc beL NL (fun x => DX - lo x) v x)) (∑ a ∈ range (NL * NL), ∑ j ∈ range (DX - lo a - 2), z a j * 0)
  have i3 := hoc (b := beL) NL (DX - lo · - 2) z (f := fun x => (w0 + w2 * ‖x‖^2) * (2 * f.1 x - oc beL NL (DX - lo · - 2) z x)) fun a ha j _ =>
    (((((hip (bo_2 b a j) f2).mul w0).add ((hip (bo_2 b a (j+2)) f2).mul w2)).mul 2).sub (((bo_oc b d1 ha (DX - lo · - 2) z j).mul w0).add ((bo_oc b d1 ha (DX - lo · - 2) z (j+2)).mul w2))).cg (fun x => by rw [sh]; ring) rfl
  have K := (((I.add ((((hip u2 f2).sub i1).sub i2).mul 2)).add (hGw f f)).sub i3) |> HI.zero.le <| fun x => by
    --> x : Space
    --> ⊢ 0 ≤ (w0 + w2 * ‖x‖ ^ 2)⁻¹ * (u - oc beL NL (fun x => DX - lo x) v) x ^ 2 + 2 * (u x * ↑f x - oc beL NL (fun x => DX - lo x) v x * ↑f x - oc beL NL (fun x => DX - lo x - 2) z x * (u x - oc beL NL (fun x => DX - lo x) v x)) + ↑f x * ↑f x * (w0 + w2 * ‖x‖ ^ 2) - oc beL NL (fun x => DX - lo x - 2) z x * ((w0 + w2 * ‖x‖ ^ 2) * (2 * ↑f x - oc beL NL (fun x => DX - lo x - 2) z x))
    have w := wpos ‖x‖; simp only [Pi.sub_apply]; generalize w0 + _ = W at w; generalize oc _ _ _ v x = V; generalize oc _ _ _ z x = Z
    --> W : ℝ;  w : 0 < W;  V Z : ℝ
    --> ⊢ 0 ≤ W⁻¹ * (u x - V) ^ 2 + 2 * (u x * ↑f x - V * ↑f x - Z * (u x - V)) + ↑f x * ↑f x * W - Z * (W * (2 * ↑f x - Z))
    exact le_of_le_of_eq (by positivity : 0 ≤ (u x - V + W * (f.1 x - Z))^2 / W) (by field_simp; /-> ⊢ (u x - V + W * (↑f x - Z)) ^ 2 = (u x - V) * (u x - V + W * (↑f x - Z) * 2) + W ^ 2 * ↑f x ^ 2 - W ^ 2 * Z * (↑f x * 2 - Z) -/ ring)
  simp only [mul_zero, Finset.sum_const_zero] at K
  have A := sum_nonneg fun l a => sum_nonneg fun m (_ : m ∈ range (2*l+1)) => alg (mem_range.1 a) (v (l*l+m)) (y (l*l+m)) (fun n => p (ox l m n))
  have E : eQ = -(beL^2/8) := rfl
  rw [Gh_e, Ge, sumP LPNL le_rfl]; simp only [sum_lm] at K T
  --> T : ∑ l ∈ range NL, ∑ m ∈ range (2 * l + 1), ∑ i ∈ range (DX - lo (l * l + m)), ∑ j ∈ range (DX - lo (l * l + m)), v (l * l + m) i * v (l * l + m) j * (hmo beL (lo (l * l + m)) (lo (l * l + m) + i) (lo (l * l + m) + j) + beL ^ 2 / 8 * mom beL (lo (l * l + m) + i + (lo (l * l + m) + j) + 2)) + … ≤ hf u u + beL ^ 2 / 8 * ip u u
  --> ⊢ (long)
  refine (fun {a b c d e A R G N V W X : ℝ} (T : a + X ≤ N + beL^2/8 * d) (K : 0 ≤ X + 2 * (V - b - 0) + W - c) (x : 0 ≤ A) (k : A = a + 2*b + c + G + R) => (by rw [E]; linarith : 0 ≤ N - eQ * d + 2*V + (W+G) + R)) (e := 0) T K A ?_
  clear T K A i1 i2 i3 I
  --> T : ∀ (T : ℝ), HI μ (fun x => (w0 + w2 * ‖x‖ ^ 2)⁻¹ * (u x - oc beL NL (fun x => DX - lo x) v x) ^ 2) T → ∑ a ∈ range (NL * NL), ∑ i ∈ range (DX - lo a), ∑ j ∈ range (DX - lo a), v a i * v a j * (hmo beL (lo a) (lo a + i) (lo a + j) + beL ^ 2 / 8 * mom beL (lo a + i + (lo a + j) + 2)) + T ≤ hf u u + beL ^ 2 / 8 * ip u u
  --> ⊢ (long)
  rw [mul_sum]; iterate 4 rw [← sum_add_distrib]
  sc l hl; rw [mul_sum]; iterate 4 rw [← sum_add_distrib]
  --> l : ℕ;  hl : l < NL  ⊢ (long)
  sc m hm; have e := loN hl hm; simp only [z, e]
  --> m : ℕ;  hm : m < 2 * l + 1;  e : lo (l * l + m) = l  ⊢ (long)
  rw [add_assoc]; refine congrArg₂ _ (congrArg₂ _ (congrArg₂ _ ?_ ?_) ?_) ?_
  --> ⊢ ∑ i ∈ range (DX - l), v (l * l + m) i * (∑ j ∈ range (DX - l), (hmoL l (l + i) (l + j) - eQ * mmL 1 (l + i + (l + j) + 2)) * v (l * l + m) j + 2 * y (l * l + m) i) = ∑ x ∈ range (DX - l), ∑ x_1 ∈ range (DX - l), v (l * l + m) x * v (l * l + m) x_1 * (hmo beL l (l + x) (l + x_1) + beL ^ 2 / 8 * mom beL (l + x + (l + x_1) + 2)) + 2 * ∑ x ∈ range (DX - l), v (l * l + m) x * ip (bo beL (l * l + m) x) ↑f
  · rw [mul_sum, ← sum_add_distrib]; sc i hi; rw [mul_add, mul_sum, hmoLe, mmL1, E]; /-> i : ℕ;  hi : i < DX - l  ⊢ ∑ i_1 ∈ range (DX - l), v (l * l + m) i * ((hmo beL l (l + i) (l + i_1) - -(beL ^ 2 / 8) * mom beL (l + i + (l + i_1) + 2)) * v (l * l + m) i_1) + v (l * l + m) i * (2 * y (l * l + m) i) = ∑ x ∈ range (DX - l), v (l * l + m) i * v (l * l + m) x * (hmo beL l (l + i) (l + x) + beL ^ 2 / 8 * mom beL (l + i + (l + x) + 2)) + 2 * (v (l * l + m) i * ip (bo beL (l * l + m) i) ↑f) -/ congr 1 <;> sring
  · sc i hi; congr 2; simp only [mul_sum, ← sum_add_distrib, mmL1]; sc j hj; /-> i : ℕ;  hi : i < DX - l - 2;  j : ℕ;  hj : j < DX - l - 2  ⊢ (w0 * mom beL (l + i + (l + j) + 2) + w2 * mom beL (l + i + (l + j) + 4)) * zz l (y (l * l + m)) j = w0 * (zz l (y (l * l + m)) j * mom beL (l + i + (l + j) + 2)) + w2 * (zz l (y (l * l + m)) j * mom beL (l + (i + 2) + (l + j) + 2)) -/ ring_nf
  --> ⊢ ∑ n ∈ range (rke l), cy l (Xe 0 l n) (y (l * l + m)) * (sge l n * cy l (Xe 0 l n) (y (l * l + m))) = ∑ j ∈ range (rke l), sge l j * (ip (xo l j (l * l + m)) ↑f * ip (xo l j (l * l + m)) ↑f)
  · sc j hj; rw [xo, Xf0 hl hj, ip_rf e hl (Xez _ _ _) f2]; /-> j : ℕ;  hj : j < rke l  ⊢ cy l (Xe 0 l j) (y (l * l + m)) * (sge l j * cy l (Xe 0 l j) (y (l * l + m))) = sge l j * ((cy l (Xe 0 l j) fun j => ip (bo beL (l * l + m) j) ↑f) * cy l (Xe 0 l j) fun j => ip (bo beL (l * l + m) j) ↑f) -/ ring
  rw [← sum_add_distrib]; sc n hn; obtain ⟨s1, s2, -⟩ := fSid l hl n hn
  --> n : ℕ;  hn : n < npL l;  s1 : lsL (sidL l n) = l;  s2 : nsL (sidL l n) = n  ⊢ (long)
  have pz := Pxz (sidL l n); rw [s1] at pz
  --> pz : ∀ t < l, Px (sidL l n) t = 0  ⊢ (long)
  have U : cy l (Px (sidL l n)) (fun j => ip (bo beL (l*l+m) j) u) = ∑ j ∈ range (DX-l), gv n l j * v (l*l+m) j := by
    simp only [cy, gv, sum_mul]; rw [sum_comm]; sc j hj; unfold Px; split_ifs; swap; /-> j : ℕ;  hj : j < DX - l;  h✝ : ¬l + j < DL  ⊢ 0 * ip (bo beL (l * l + m) j) u = ∑ x ∈ range (DX - l), 0 * mmL 1 (l + j + (l + x) + 2) * v (l * l + m) x -/ simp
    --> j : ℕ;  hj : j < DX - l;  h✝ : l + j < DL
    --> ⊢ PL (sidL l n) (l + j) * ip (bo beL (l * l + m) j) u = ∑ x ∈ range (DX - l), PL (sidL l n) (l + j) * mmL 1 (l + j + (l + x) + 2) * v (l * l + m) x
    have : DL < DX := by decide
    rw [o _ (lm_lt hl hm) j (by omega), e, mul_sum, mmL1]; /-> ⊢ ∑ i ∈ range (DX - l), PL (sidL l n) (l + j) * (v (l * l + m) i * mom beL (l + j + (l + i) + 2)) = ∑ x ∈ range (DX - l), PL (sidL l n) (l + j) * mom beL (l + j + (l + x) + 2) * v (l * l + m) x -/ sring
  have H (a c) : hmL a c = dl (alL a) (alL c) * hrL (shL a) (shL c) := by simp [hmL, dl_e]
  simp only [gL, hh, xo, TT, H, ox_e hl hm hn, s1, s2, Xf2 hl hn, radX, sumD hl hm, ip_rf e hl pz u2, ip_rf e hl pz f2, ip_rf e hl (Xez _ _ _) f2, U, add_mul, sum_add_distrib]; ring
theorem bazL {e : ℕ → Space → ℝ} (h : ∀ a < ML, e a = gL a) : Baz e wb := by
  intro c hc u u2 uv
  --> c : ℕ;  hc : c < 2;  u : Space × Space → ℝ;  u2 : MemLp u 2 (μ.prod μ)
  --> uv : MemLp (fun z => u z * ‖z.1 - z.2‖⁻¹) 2 (μ.prod μ)
  --> ⊢ ∑ b ∈ range 5, ∑ a ∈ range 5, wb c a b * (∫ (z : Space × Space), e a z.1 * e b z.2 * u z ∂μ.prod μ) ^ 2 ≤ ∫ (z : Space × Space), u z * (u z * ‖z.1 - z.2‖⁻¹) ∂μ.prod μ
  have M5 : 5 ≤ ML := by decide
  have R {a b c d} (ha : a < ML) (hb : b < ML) (hc : c < ML) (hd : d < ML) : HI (μ.prod μ) (fun z => gL a z.1 * gL b z.2 * (gL c z.1 * gL d z.2) * ‖z.1 - z.2‖) (Rp a b c d) := by
    have := (oaL ha).lp; have := (oaL hc).lp; have := LP4; have : 2*DL+4 ≤ DPL := by decide
    refine (twob beLp KerP (prL ha hc) (oaL hb).a9 (oaL hd).a49 (rhoLd ha hc) (rhoLd hb hd) 0 (fun k p q => Kp k (p+2) (q+2)) fun k _ p _ q _ _ _ => ?_).cg (fun z => by simp only [gL, orb]; ring) rfl
    --> k : ℕ;  x✝⁴ : k ≤ lo (alL a) + lo (alL c);  p : ℕ;  x✝³ : p < 2 * DL;  q : ℕ;  x✝² : q < 2 * DL
    --> x✝¹ : k ≤ p;  x✝ : k ≤ q  ⊢ HK beL (fun x => x) k (p + 2 + 0) (q + 2) (Kp k (p + 2) (q + 2))
    apply HKP <;> apply K1Lh <;> omega
  let t (i : ℕ) (z : Space × Space) := gL (i/5) z.1 * gL (i%5) z.2
  let X (i) := ∫ z, t i z * u z ∂μ.prod μ
  have p : 0 ≤ Q2 _ X _ := fBz c hc X
  --> p : 0 ≤ Q2 25 X fun x y => ∑ i ∈ range 25, Bz i x * (2 * dl i y - ∑ j ∈ range 25, Rp (i / 5) (i % 5) (j / 5) (j % 5) * Bz j y) - ∑ i ∈ range 25, dl i x * (wb c (i / 5) (i % 5) * dl i y)
  simp only [Q2b, Q2s, Lfb, Lfm, Lfs] at p
  --> p : 0 ≤ ∑ x ∈ range 25, (Lf 25 X fun x_1 => Bz x x_1) * (2 * Lf 25 X (dl x) - ∑ x_1 ∈ range 25, Rp (x / 5) (x % 5) (x_1 / 5) (x_1 % 5) * Lf 25 X (Bz x_1)) - ∑ x ∈ range 25, (Lf 25 X fun x_1 => dl x x_1) * (wb c (x / 5) (x % 5) * Lf 25 X (dl x))
  let Z (i) := Lf 25 X fun x => Bz i x
  have K := (((HI.lin (range 25) Z fun i => h2 (l2p (gLB (i/5)).l2 (gLB (i%5)).l2) u2).mul 2).sub (HI.bil (f := t) (g := t) (range 25) (range 25) Z Z fun i a j b => R (a := i/5) (b := i%5) (c := j/5) (d := j%5) (by grind) (by omega) (by grind) (by omega))).ale (h2 u2 uv) (by
    --> ⊢ ∀ᵐ (x : Space × Space) ∂μ.prod μ, 2 * ∑ i ∈ range 25, Z i * (gL (i / 5) x.1 * gL (i % 5) x.2 * u x) - ((∑ i ∈ range 25, Z i * t i x) * ∑ j ∈ range 25, Z j * t j x) * ‖x.1 - x.2‖ ≤ u x * (u x * ‖x.1 - x.2‖⁻¹)
    filter_upwards [show ∀ᵐ z ∂μ.prod μ, z.2 ≠ z.1 from (Measure.ae_prod_iff_ae_ae (measurableSet_eq_fun measurable_snd measurable_fst).compl).2 (.of_forall fun x => μ.ae_ne x)] with z n
    --> z : Space × Space;  n : z.2 ≠ z.1
    --> ⊢ 2 * ∑ i ∈ range 25, Z i * (gL (i / 5) z.1 * gL (i % 5) z.2 * u z) - ((∑ i ∈ range 25, Z i * t i z) * ∑ j ∈ range 25, Z j * t j z) * ‖z.1 - z.2‖ ≤ u z * (u z * ‖z.1 - z.2‖⁻¹)
    have r := norm_sub_pos_iff.2 n.symm
    --> r : 0 < ‖z.1 - z.2‖
    simp only [← mul_assoc _ (_ * _) (u z), ← sum_mul, t]; generalize Finset.sum (M := ℝ) _ _ = S; field_simp; /-> S : ℝ  ⊢ S * ‖z.1 - z.2‖ * (2 * u z - S * ‖z.1 - z.2‖) ≤ u z ^ 2 -/ nlinarith [sq_nonneg (u z - S * ‖z.1 - z.2‖)])
  --> K : 2 * ∑ i ∈ range 25, Z i * ∫ (x : Space × Space), gL (i / 5) x.1 * gL (i % 5) x.2 * u x ∂μ.prod μ - ∑ i ∈ range 25, ∑ j ∈ range 25, Z i * Z j * Rp (i / 5) (i % 5) (j / 5) (j % 5) ≤ ∫ (x : Space × Space), u x * (u x * ‖x.1 - x.2‖⁻¹) ∂μ.prod μ
  refine le_trans (le_of_eq ?_) ((sub_nonneg.1 p).trans (le_trans (le_of_eq ?_) K))
  --> ⊢ … = ∑ x ∈ range 25, (Lf 25 X fun x_1 => dl x x_1) * (wb c (x / 5) (x % 5) * Lf 25 X (dl x))
  · symm; rw [← Finset.sum_product']; refine Finset.sum_nbij' (fun i => (i%5, i/5)) (fun z => z.2*5+z.1) (by decide) (by decide) (by decide) (by decide) fun i a => ?_
    --> i : ℕ;  a : i ∈ range 25
    --> ⊢ (Lf 25 X fun x => dl i x) * (wb c (i / 5) (i % 5) * Lf 25 X (dl i)) = wb c (i % 5, i / 5).2 (i % 5, i / 5).1 * (∫ (z : Space × Space), e (i % 5, i / 5).2 z.1 * e (i % 5, i / 5).1 z.2 * u z ∂μ.prod μ) ^ 2
    rw [mem_range] at a; rw [Lfd _ _ a, h _ (by omega), h _ (by omega)]; simp only [X, t]; /-> a : i < 25  ⊢ (∫ (z : Space × Space), gL (i / 5) z.1 * gL (i % 5) z.2 * u z ∂μ.prod μ) * (wb c (i / 5) (i % 5) * ∫ (z : Space × Space), gL (i / 5) z.1 * gL (i % 5) z.2 * u z ∂μ.prod μ) = wb c (i / 5) (i % 5) * (∫ (z : Space × Space), gL (i / 5) z.1 * gL (i % 5) z.2 * u z ∂μ.prod μ) ^ 2 -/ ring
  --> ⊢ ∑ x ∈ range 25, (Lf 25 X fun x_1 => Bz x x_1) * (2 * Lf 25 X (dl x) - ∑ x_1 ∈ range 25, Rp (x / 5) (x % 5) (x_1 / 5) (x_1 % 5) * Lf 25 X (Bz x_1)) = 2 * ∑ i ∈ range 25, Z i * ∫ (x : Space × Space), gL (i / 5) x.1 * gL (i % 5) x.2 * u x ∂μ.prod μ - ∑ i ∈ range 25, ∑ j ∈ range 25, Z i * Z j * Rp (i / 5) (i % 5) (j / 5) (j % 5)
  · rw [mul_sum, ← sum_sub_distrib]; sc i a; rw [Lfd _ _ a, mul_sub, mul_sum]; simp only [Z, X, t]; /-> i : ℕ;  a : i < 25  ⊢ (long) -/ congr 1 <;> sring
end
section
variable [FF]
def Zf (t c d : Space → ℝ) (x : Space) := ∫ y, t y * (c x * d y * ‖x - y‖⁻¹) ∂μ
theorem Zf_e (t c d x) : Zf t c d x = c x * pot (fun y => t y * d y) x := by rw [pot, ← integral_const_mul, Zf]; ic y; /-> y : Space  ⊢ t y * (c x * d y * ‖x - y‖⁻¹) = c x * (t y * d y * ‖x - y‖⁻¹) -/ ring
theorem Zf_2 {t c d} (h : L2 t) (a : Bd c) (b : Bd d) : L2 (Zf t c d) := by
  have m := (h.1.comp_snd.mul (a.lv b).1).integral_prod_right'
  --> m : AEStronglyMeasurable (fun x => ∫ (y : Space), ((fun z => t z.2) * fun z => c z.1 * d z.2 * ‖z.1 - z.2‖⁻¹) (x, y) ∂μ) μ
  refine (memLp_two_iff_integrable_sq m).2 (((h2 (a.lv b) (a.lv b)).i.integral_prod_left.const_mul (ip t t)).mono' (m.pow 2) ((l2s (a.lv b)).mono fun x k => ?_))
  --> x : Space;  k : MemLp (fun y => c (x, y).1 * d (x, y).2 * ‖(x, y).1 - (x, y).2‖⁻¹) 2 μ
  --> ⊢ ‖(∫ (y : Space), ((fun z => t z.2) * fun z => c z.1 * d z.2 * ‖z.1 - z.2‖⁻¹) (x, y) ∂μ) ^ 2‖ ≤ ip t t * ∫ (y : Space), c (x, y).1 * d (x, y).2 * ‖(x, y).1 - (x, y).2‖⁻¹ * (c (x, y).1 * d (x, y).2 * ‖(x, y).1 - (x, y).2‖⁻¹) ∂μ
  have := discrim_le_zero (a := ip t t) (b := 2 * Zf t c d x) fun s => le_of_le_of_eq (HI.zero.le ((((hip h h).mul (s*s)).add ((h2 h k).mul (2*s))).add (h2 k k)) fun y => by dsimp only; linarith [sq_nonneg (s * t y + c x * d y * ‖x-y‖⁻¹)]) (by rw [add_left_inj, Zf]; /-> s : ℝ  ⊢ s * s * ip t t + 2 * s * ∫ (x_1 : Space), t x_1 * (c (x, x_1).1 * d (x, x_1).2 * ‖(x, x_1).1 - (x, x_1).2‖⁻¹) ∂μ = ip t t * (s * s) + (2 * ∫ (y : Space), t y * (c x * d y * ‖x - y‖⁻¹) ∂μ) * s -/ ring)
  --> this : discrim (ip t t) (2 * Zf t c d x) (∫ (x_1 : Space), c (x, x_1).1 * d (x, x_1).2 * ‖(x, x_1).1 - (x, x_1).2‖⁻¹ * (c (x, x_1).1 * d (x, x_1).2 * ‖(x, x_1).1 - (x, x_1).2‖⁻¹) ∂μ) ≤ 0
  rw [Real.norm_of_nonneg (sq_nonneg _)]; simp only [discrim, Zf, Pi.mul_apply] at this ⊢; /-> this : (2 * ∫ (y : Space), t y * (c x * d y * ‖x - y‖⁻¹) ∂μ) ^ 2 - 4 * ip t t * ∫ (x_1 : Space), c x * d x_1 * ‖x - x_1‖⁻¹ * (c x * d x_1 * ‖x - x_1‖⁻¹) ∂μ ≤ 0  ⊢ (∫ (y : Space), t y * (c x * d y * ‖x - y‖⁻¹) ∂μ) ^ 2 ≤ ip t t * ∫ (y : Space), c x * d y * ‖x - y‖⁻¹ * (c x * d y * ‖x - y‖⁻¹) ∂μ -/ linarith
def V4 (s t c d : Space → ℝ) := ∫ z, (s z.1 * c z.1) * (t z.2 * d z.2) * ‖z.1 - z.2‖⁻¹ ∂μ.prod μ
theorem Zf_i {s t c d} (k : L2 s) (h : L2 t) (a : Bd c) (b : Bd d) : ip s (Zf t c d) = V4 s t c d := by
  rw [V4, integral_prod _ ((h2 (l2p k h) (a.lv b)).i.cg fun _ => by ring), ip]; ic x; rw [Zf, ← integral_const_mul]; ic y; /-> x y : Space  ⊢ s x * (t y * (c x * d y * ‖x - y‖⁻¹)) = s x * c x * (t y * d y) * ‖x - y‖⁻¹ -/ ring
theorem V4_s (s t c d) : V4 s t c d = V4 t s d c := by rw [V4, ← integral_prod_swap]; ic z; simp only [Prod.fst_swap, Prod.snd_swap, norm_sub_rev z.2]; /-> z : Space × Space  ⊢ s z.2 * c z.2 * (t z.1 * d z.1) * ‖z.1 - z.2‖⁻¹ = t z.1 * d z.1 * (s z.2 * c z.2) * ‖z.1 - z.2‖⁻¹ -/ ring
theorem rrB (a) : Bd (rr (gL a)) := by convert orb_B (alL a) (Tmp.id.m (radLD (shL a))); ext; /-> x✝ : Space  ⊢ rr (gL a) x✝ = orb (alL a) (fun r => r * radL (shL a) r) x✝ -/ simp [rr, gL, orb, mul_assoc]
theorem rrZ (t c d) : rr (Zf t c d) = Zf t (rr c) d := by ext; /-> x✝ : Space  ⊢ rr (Zf t c d) x✝ = Zf t (rr c) d x✝ -/ simp [rr, Zf_e, mul_assoc]
def Yw {t} (h : L2 t) (c d : ℕ) : WL := ⟨Zf t (gL c) (gL d), Zf_2 h (gLB c) (gLB d), rrZ .. ▸ Zf_2 h (rrB c) (gLB d)⟩
theorem K2h (k) : ∀ p q, k+2 ≤ p → k+2 ≤ q → p+k < DQL+20 → q+k < DQL+20 → HK beL (·⁻¹^2) k p q (K2 k p q) := by
  induction k using Nat.strong_induction_on with | _ k ih =>
  --> ih : ∀ m < k, ∀ (p q : ℕ), m + 2 ≤ p → m + 2 ≤ q → p + m < DQL + 20 → q + m < DQL + 20 → HK beL (fun x => x⁻¹ ^ 2) m p q (K2 m p q)
  rintro (_|p) (_|q) a b c d <;> try omega
  --> p q : ℕ;  a : k + 2 ≤ p + 1;  b : k + 2 ≤ q + 1;  c : p + 1 + k < DQL + 20;  d : q + 1 + k < DQL + 20
  --> ⊢ HK beL (fun x => x⁻¹ ^ 2) k (p + 1) (q + 1) (K2 k (p + 1) (q + 1))
  rw [K2, if_pos ⟨c, d⟩]; rcases k with _|k
  --> ih : ∀ m < 0, ∀ (p q : ℕ), m + 2 ≤ p → m + 2 ≤ q → p + m < DQL + 20 → q + m < DQL + 20 → HK beL (fun x => x⁻¹ ^ 2) m p q (K2 m p q)
  --> a : 0 + 2 ≤ p + 1;  b : 0 + 2 ≤ q + 1;  c : p + 1 + 0 < DQL + 20;  d : q + 1 + 0 < DQL + 20
  --> ⊢ HK beL (fun x => x⁻¹ ^ 2) 0 (p + 1) (q + 1) (if 0 = 0 then LG (p + 1 - 1) (q + 1 - 1) / 2 else ((2 * ↑0 - 1) * (K2 (0 - 1) (p + 1 + 1) (q + 1 - 1) + K2 (0 - 1) (p + 1 - 1) (q + 1 + 1) - dl 0 1 * (mmL 1 (p + 1 - 1) * mmL 1 (q + 1 - 1))) / 2 - (↑0 - 1) * K2 (0 - 2) (p + 1) (q + 1)) / ↑0)
  · rw [if_pos rfl, LG, mmL1]; /-> ⊢ HK beL (fun x => x⁻¹ ^ 2) 0 (p + 1) (q + 1) ((mom beL (p + 1 - 1 + (q + 1 - 1) + 1) / 2 ^ (p + 1 - 1 + (q + 1 - 1)) * ∑ a ∈ range (p + 1 - 1 + 1), ∑ b ∈ range (q + 1 - 1 + 1), ch (p + 1 - 1) a * ch (q + 1 - 1) b * m1 b * lgw (a + b)) / 2) -/ exact HK0 beLp (by omega) (by omega)
  --> ih : ∀ m < k + 1, …;  a : k + 1 + 2 ≤ p + 1;  b : k + 1 + 2 ≤ q + 1;  c : p + 1 + (k + 1) < DQL + 20
  --> d : q + 1 + (k + 1) < DQL + 20
  --> ⊢ HK beL (fun x => x⁻¹ ^ 2) (k + 1) (p + 1) (q + 1) (if k + 1 = 0 then LG (p + 1 - 1) (q + 1 - 1) / 2 else ((2 * ↑(k + 1) - 1) * (K2 (k + 1 - 1) (p + 1 + 1) (q + 1 - 1) + K2 (k + 1 - 1) (p + 1 - 1) (q + 1 + 1) - dl (k + 1) 1 * (mmL 1 (p + 1 - 1) * mmL 1 (q + 1 - 1))) / 2 - (↑(k + 1) - 1) * K2 (k + 1 - 2) (p + 1) (q + 1)) / ↑(k + 1))
  refine (HK2 beLp (k := k) (p := p) (q := q) (ih _ ?_ _ _ ?_ ?_ ?_ ?_) (ih _ ?_ _ _ ?_ ?_ ?_ ?_) (ih _ ?_ _ _ ?_ ?_ ?_ ?_)).cg (fun _ => rfl) ?_ <;> try omega
  --> ⊢ ((2 * ↑k + 1) * (K2 k (p + 2) q + K2 k p (q + 2) - (if k = 0 then 1 else 0) * (mom beL p * mom beL q)) / 2 - ↑k * K2 (k - 1) (p + 1) (q + 1)) / (↑k + 1) = if k + 1 = 0 then LG (p + 1 - 1) (q + 1 - 1) / 2 else …
  simp [mmL1, dl_e]; /-> ⊢ ((2 * ↑k + 1) * (K2 k (p + 2) q + K2 k p (q + 2) - if k = 0 then mom beL p * mom beL q else 0) / 2 - ↑k * K2 (k - 1) (p + 1) (q + 1)) / (↑k + 1) = ((2 * (↑k + 1) - 1) * (K2 k (p + 1 + 1) q + K2 k p (q + 1 + 1) - if k = 0 then mom beL p * mom beL q else 0) / 2 - ↑k * K2 (k - 1) (p + 1) (q + 1)) / (↑k + 1) -/ ring
theorem l4 {a} (h : a < ML) : lo (alL a) < 4 := (oaL h).lp
theorem CWe {a b c d} (ha : a < ML) (hb : b < ML) (hc : c < ML) (hd : d < ML) :
    HI (μ.prod μ) (fun z => (w0 + w2 * ‖z.1‖^2) * (gL a z.1 * gL c z.1) * (gL b z.2 * gL d z.2) * ‖z.1 - z.2‖⁻¹^2) (CW a b c d) := by
  have := l4 ha; have := l4 hc; have : 2*DL ≤ DQL := by decide
  have k (j) (h : j ≤ 2) := twob beLp Ker2 (prL ha hc) (oaL hb).a9 (oaL hd).a49 (rhoLd ha hc) (rhoLd hb hd) j (fun k p q => K2 k (p+2+j) (q+2)) fun k _ p _ q _ _ _ => by apply K2h <;> omega
  refine (((k 0 (by omega)).mul w0).add ((k 2 le_rfl).mul w2)).cg (fun z => by simp only [gL, orb]; ring) ?_
  rw [CW, mul_sum, mul_sum, ← sum_add_distrib]; sc i hi
  --> i : ℕ;  hi : i < min (lo (alL a)) (lo (alL c)) + 1  ⊢ (long)
  simp only [Ae, Ct, Ch, uiLe (i := i) hc (by omega), (oaL ha).l, (oaL hc).l, mul_sum, sum_mul, ← sum_add_distrib]; sring
theorem lzl (z) : lz z < NL := Nat.mod_lt _ (by decide)
theorem Xfz (z j) : ∀ t < lz z, Xf z j t = 0 := fun t h => by
  --> ⊢ Xf z j t = 0
  unfold Xf; split_ifs with a b c
  --> a : j < rk z;  b : z < NL  ⊢ Xe 0 z j t = 0
  · exact Xez _ _ _ _ (by rwa [(lz_e b).1] at h)
  --> a : j < rk z;  b : ¬z < NL;  c : z < 2 * NL  ⊢ Px (sidL (lz z) j) t = 0
  · rw [rk, if_neg b] at a; /-> a : j < npL (lz z) -/ exact Pxz _ _ (by rwa [(fSid _ (lzl z) j a).1])
  --> a : j < rk z;  b : ¬z < NL;  c : ¬z < 2 * NL  ⊢ Xe 1 (lz z) j t = 0
  · exact Xez _ _ _ _ h
  --> a : ¬j < rk z  ⊢ 0 = 0
  · rfl
theorem rxd {z α c} (j) (e : lo α = lz z) (hc : c < ML) : Den beL (lo α + lo (alL c)) DY (rx z j (shL c)) fun r => radL (shL c) r * rf beL DX (Xf z j) r := by
  rw [add_comm, e, (oaL hc).l]; /-> ⊢ Den beL (lsL (shL c) + lz z) DY (rx z j (shL c)) fun r => radL (shL c) r * rf beL DX (Xf z j) r -/ exact den_rf beL (by decide) (PLz _) (Xfz z j)
theorem prx {z α c} (a9 : α < 169) (e : lo α = lz z) (hc : c < ML) : Pr α (alL c) := ⟨a9, (oaL hc).a49, by have := l4 hc; have := lzl z; have := NL10; /-> this✝¹ : lo (alL c) < 4;  this✝ : lz z < NL;  this : NL ≤ 10  ⊢ lo α + lo (alL c) < 13 -/ omega⟩
theorem ku_e {c i} (hc : c < ML) (h : i ≤ lo (alL c)) (z) : ku z (uiL (shL c) i) = kk (lz z) (lo (alL c)) i := by simp only [ku, uiLe hc h, (oaL hc).l]
theorem Xre {z j α b c d} (hj : j < rk z) (a9 : α < 169) (e : lo α = lz z) (hb : b < ML) (hc : c < ML) (hd : d < ML) :
    V4 (xo z j α) (gL b) (gL c) (gL d) = ∑ i ∈ range (min (lo α) (lo (alL c)) + 1), A2 α (alL c) (alL b) (alL d) i * Xr z j (uiL (shL c) i) (shL b) (shL d) := by
  have p := prx a9 e hc; have := p.s; have : DY+1 ≤ DPL := by decide
  --> p : Pr α (alL c)
  refine ((twob beLp Ker1 p (oaL hb).a9 (oaL hd).a49 (rxd j e hc) (rhoLd hb hd) 0 (fun k p q => K1L k (p+2) (q+2)) fun k _ p _ q _ _ _ => by apply K1Lh <;> omega).cg (fun z => by simp only [gL, xo, orb]; ring) ?_).e
  --> ⊢ ∑ i ∈ range (min (lo α) (lo (alL c)) + 1), A2 α (alL c) (alL b) (alL d) i * ∑ q ∈ range (2 * DL), (∑ p ∈ range DY, rx z j (shL c) p * K1L (kk (lo α) (lo (alL c)) i) (p + 2) (q + 2)) * rhoL (shL b) (shL d) q = …
  sc i hi; have l : i ≤ lo (alL c) := by omega
  --> i : ℕ;  hi : i < min (lo α) (lo (alL c)) + 1
  --> ⊢ A2 α (alL c) (alL b) (alL d) i * ∑ q ∈ range (2 * DL), (∑ p ∈ range DY, rx z j (shL c) p * K1L (kk (lo α) (lo (alL c)) i) (p + 2) (q + 2)) * rhoL (shL b) (shL d) q = A2 α (alL c) (alL b) (alL d) i * Xr z j (uiL (shL c) i) (shL b) (shL d)
  by_cases o : ok (lo (alL b)) (lo (alL d)) (kk (lo α) (lo (alL c)) i) = 1
  --> o : ok (lo (alL b)) (lo (alL d)) (kk (lo α) (lo (alL c)) i) = 1
  · simp only [Xr, Xh, uiLe hc l, ku_e hc l, ← (oaL hb).l, ← (oaL hd).l, ← e, if_pos hj]; /-> ⊢ … = A2 α (alL c) (alL b) (alL d) i * if i ≤ lo α ∧ ok (lo (alL b)) (lo (alL d)) (kk (lo α) (lo (alL c)) i) = 1 then ∑ q ∈ range (2 * DL), (∑ p ∈ range DY, rx z j (shL c) p * K1L (kk (lo α) (lo (alL c)) i) (p + 2) (q + 2)) * rhoL (shL b) (shL d) q else 0 -/ rw [if_pos ⟨by omega, o⟩]
  --> o : ¬ok (lo (alL b)) (lo (alL d)) (kk (lo α) (lo (alL c)) i) = 1
  · simp [A20 p (oaL hb).a9 (oaL hd).a49 o]
theorem JEL2 (k q) : JEL 2 k q = Jg beL (beL+beL) k q := by simp [JELe, two_mul]
theorem EEe (k n) : ∀ q, EE k n q = Eg beL k n q := by
  have b := beLp
  --> b : 0 < beL
  induction k using Nat.strong_induction_on with | _ k ih =>
  --> ih : ∀ m < k, ∀ (q : ℕ), EE m n q = Eg beL m n q
  have r (q) : beL * Eg beL k n (q+1) = (if k = 0 then JEL 1 n q else k * EE (k-1) n q) - JEL 2 n q := by
    rw [Eg_r b, JEL1, JEL2]; split_ifs; rfl; /-> h✝ : ¬k = 0  ⊢ ↑k * Eg beL (k - 1) n q - Jg beL (beL + beL) n q = ↑k * EE (k - 1) n q - Jg beL (beL + beL) n q -/ rw [ih _ (by omega)]
  rintro (_|q) <;> rw [EE]
  --> ⊢ (if 0 = 0 then (JEL 2 k 0 + 2 * JEL 2 n 0 - if k = 0 then JEL 1 n 0 else ↑k * EE (k - 1) n 0) / (↑k + ↑n + 1) else ((if k = 0 then JEL 1 n (0 - 1) else ↑k * EE (k - 1) n (0 - 1)) - JEL 2 n (0 - 1)) / beL) = Eg beL k n 0
  · rw [if_pos rfl, div_eq_iff (by positivity)]; /-> ⊢ (JEL 2 k 0 + 2 * JEL 2 n 0 - if k = 0 then JEL 1 n 0 else ↑k * EE (k - 1) n 0) = Eg beL k n 0 * (↑k + ↑n + 1) -/ linarith [r 0, Eg_0 b k n, JEL2 k 0, JEL2 n 0]
  --> q : ℕ
  --> ⊢ (if q + 1 = 0 then (JEL 2 k 0 + 2 * JEL 2 n 0 - if k = 0 then JEL 1 n 0 else ↑k * EE (k - 1) n 0) / (↑k + ↑n + 1) else ((if k = 0 then JEL 1 n (q + 1 - 1) else ↑k * EE (k - 1) n (q + 1 - 1)) - JEL 2 n (q + 1 - 1)) / beL) = Eg beL k n (q + 1)
  · rw [if_neg (by omega), Nat.add_sub_cancel, ← r]; /-> ⊢ beL * Eg beL k n (q + 1) / beL = Eg beL k n (q + 1) -/ field_simp
def yy (z j u : ℕ) (r : ℝ) := YA z j u * Ek beL (ku z u) r + (∑ t ∈ range DPL, YB z j u t * r^t) * ex beL r
def ys (z u v : ℕ) (r : ℝ) := ∑ j ∈ range (rk z), sg z j * (yy z j u r * yy z j v r)
theorem Tqh {z u v} (h : u ≤ v) (a : iuL u ≤ lz z) (c : iuL v ≤ lz z) (q) : HI R0 (fun r => ys z u v r * (r^q * ex beL r)) (Tq z u v q) := by
  have b := beLp; have b2 := add_pos b b
  --> b : 0 < beL;  b2 : 0 < beL + beL
  have m3 : mmL 3 = mom (beL+beL+beL) := by ext; simp only [mmL, mom]; congr 2; push_cast; /-> ⊢ 3 * beL = beL + beL + beL -/ ring
  simp only [Tq, if_pos h, EEe, JEL2, m3]
  --> ⊢ HI R0 … ((∑ j ∈ range (rk z), sg z j * YA z j u * YA z j v) * Eg beL (ku z u) (ku z v) q + ∑ x ∈ range DPL, T1 z u v x * Jg beL (beL + beL) (ku z u) (x + q) + ∑ x ∈ range DPL, T1 z v u x * Jg beL (beL + beL) (ku z v) (x + q) + ∑ x ∈ range (2 * DPL), T3 z u v x * mom (beL + beL + beL) (x + q))
  refine (((((hEg b _ _ q).mul _).add (HI.lin _ _ fun t => hJg b b2 _ (t+q))).add (HI.lin _ _ fun t => hJg b b2 _ (t+q))).add (HI.lin _ _ fun t => hmom (add_pos b2 b) (t+q))).cg (fun r => ?_) rfl
  --> r : ℝ
  --> ⊢ … * (Ek beL (ku z u) r * (Ek beL (ku z v) r * (r ^ q * ex beL r))) + ∑ i ∈ range DPL, T1 z u v i * (Ek beL (ku z u) r * (r ^ (i + q) * ex (beL + beL) r)) + ∑ i ∈ range DPL, T1 z v u i * (Ek beL (ku z v) r * (r ^ (i + q) * ex (beL + beL) r)) + ∑ i ∈ range (2 * DPL), T3 z u v i * (r ^ (i + q) * ex (beL + beL + beL) r) = ys z u v r * (r ^ q * ex beL r)
  have t1 (u v) : ∑ t ∈ range DPL, T1 z u v t * (Ek beL (ku z u) r * (r^(t+q) * ex (beL+beL) r)) = ∑ j ∈ range (rk z), sg z j * YA z j u * (∑ t ∈ range DPL, YB z j v t * r^t) * (Ek beL (ku z u) r * r^q * ex beL r^2) := by
    simp only [T1, sum_mul, mul_sum, ex_m (a := beL) rfl]; rw [sum_comm]; /-> ⊢ ∑ y ∈ range (rk z), ∑ x ∈ range DPL, sg z y * YA z y u * YB z y v x * (Ek beL (ku z u) r * (r ^ (x + q) * (ex beL r * ex beL r))) = ∑ x ∈ range (rk z), ∑ i ∈ range DPL, sg z x * YA z x u * (YB z x v i * r ^ i) * … -/ sring
  have t3 : ∑ t ∈ range (2*DPL), T3 z u v t * (r^(t+q) * ex (beL+beL+beL) r) = ∑ j ∈ range (rk z), sg z j * ((∑ t ∈ range DPL, YB z j u t * r^t) * (∑ t ∈ range DPL, YB z j v t * r^t)) * (r^q * ex beL r^3) := by
    have this (n t) (f : ℕ → ℝ) : ∑ i ∈ range n, (if i ≤ t ∧ t-i < n then f i else 0) = ∑ i ∈ range (min n (t+1) - (t+1-n)), f (t+1-n+i) := by
      rw [← Finset.sum_Ico_eq_sum_range, ← Finset.sum_filter]; congr 1; ext; simp; /-> ⊢ a✝ < n ∧ a✝ ≤ t ∧ t - a✝ < n ↔ t < a✝ + n ∧ a✝ < n ∧ a✝ ≤ t -/ omega
    simp only [W.conv DPL DPL (2*DPL) (by omega), this]; simp only [T3, h, a, c, and_self, if_true, sum_mul, mul_sum, ex_m (b := beL) rfl]; rw [sum_comm]; sring
  rw [t1, t1, t3, ys, sum_mul, sum_mul]; simp only [← sum_add_distrib, yy]; sring
def wz (z : ℕ) (r : ℝ) := if z < NL then 1 else w0 + w2 * r^2
theorem RYh {z u v b d} (a : iuL u ≤ lz z) (c : iuL v ≤ lz z) (hb : b < ML) (hd : d < ML) :
    HI R0 (fun r => r^2 * (ys z u v r * wz z r * (radL (shL b) r * radL (shL d) r))) (RY (min u v) (max u v) (min (shL b) (shL d)) (max (shL b) (shL d)) z) := by
  wlog h : u ≤ v generalizing u v
  --> this : ∀ {u v : ℕ}, iuL u ≤ lz z → iuL v ≤ lz z → u ≤ v → HI R0 (fun r => r ^ 2 * (ys z u v r * wz z r * (radL (shL b) r * radL (shL d) r))) (RY (min u v) (max u v) (min (shL b) (shL d)) (max (shL b) (shL d)) z)
  --> h : ¬u ≤ v
  · rw [min_comm u, max_comm u]; /-> ⊢ HI R0 … (RY (min v u) (max v u) (min (shL b) (shL d)) (max (shL b) (shL d)) z) -/ exact (this c a (by omega)).cg (fun r => by simp only [ys, mul_comm (yy z _ u r)]) rfl
  --> h : u ≤ v
  have w (q) : HI R0 (fun r => r^2 * ys z u v r * wz z r * (r^q * ex beL r)) (Tw z u v q) := by
    unfold Tw wz; split_ifs
    --> h✝ : z < NL  ⊢ HI R0 (fun r => r ^ 2 * ys z u v r * 1 * (r ^ q * ex beL r)) (Tq z u v (q + 2))
    exacts [(Tqh h a c _).cg (fun _ => by ring) rfl, (((Tqh h a c _).mul _).add ((Tqh h a c _).mul _)).cg (fun _ => by ring) rfl]
  rw [RY, rd_e, if_pos ⟨min_le_max, min_le_max⟩, rhoLm, min_eq_left h, max_eq_right h]
  --> ⊢ HI R0 … (∑ q ∈ range (2 * DL), Tw z u v q * rhoL (shL b) (shL d) q)
  exact (HI.lin (range (2*DL)) (rhoL (shL b) (shL d)) w).cg (fun r => by rw [(rhoLd hb hd).e]; simp only [mul_sum]; sring) (by sring)
theorem a9N {l m} (a : l < NL) (b : m < 2*l+1) : l*l+m < 169 := lm_lt (n := 13) (by have := NL10; omega) b
def As (l a b c d i j : ℕ) (n : Space) := ∑ m ∈ range (2*l+1), Ak (l*l+m) a i n * Ak (l*l+m) c j n * (Y b n * Y d n)
section
variable {a b c d : ℕ} (ha : a < ML) (hb : b < ML) (hc : c < ML) (hd : d < ML)
include ha hb hc hd
theorem AYh (z i j) : HI ν (fun n => As (lz z) (alL a) (alL b) (alL c) (alL d) i j n) (AY (alL a) (alL b) (alL c) (alL d) (lz z) i j) := by
  have g {x y} (p : x < 169) (q : y < 169) : HI ν (fun n => Y x n * Y y n * (Y (alL b) n * Y (alL d) n)) (G4 x y (alL b) (alL d)) :=
    (HI.sum _ fun i _ => HI.sum _ fun m k => (hG p ((prL hb hd).g (mem_range.1 k)).1 q).mul _).cg (fun n => by rw [Ymul (prL hb hd)]; simp only [Ak, mul_sum]; sring) rfl
  have p {c m} (h : c < ML) (k : m ∈ range (2*lz z+1)) := prx (a9N (lzl z) (mem_range.1 k)) (loN (lzl z) (mem_range.1 k)) h
  --> p : ∀ {c m : ℕ}, c < ML → m ∈ range (2 * lz z + 1) → Pr (lz z * lz z + m) (alL c)
  refine (HI.sum _ fun m k => HI.bil _ _ _ _ fun x u y v => g ((p ha k).g (i := i) (mem_range.1 u)).1 ((p hc k).g (i := j) (mem_range.1 v)).1).cg (fun _ => rfl) ?_
  simp only [AY, rd_e, GG, sum_mul, sum_comm (t := range (2*lz z+1))]; sc m k; /-> m : ℕ;  k : m < 2 * lz z + 1  ⊢ (long) -/ simp only [gm, loN (lzl z) k]
theorem YYh (z) : HI μ (fun x => ∑ m ∈ range (2*lz z+1), ∑ j ∈ range (rk z), sg z j * (Zf (xo z j (lz z*lz z+m)) (gL b) (gL a) x * Zf (xo z j (lz z*lz z+m)) (gL d) (gL c) x * wz z ‖x‖)) (YY z a b c d) := by
  have P {c m r} (h : c < ML) (k : m < 2*lz z+1) (hr : 0 < r) (n : Sp) (j) : pot (fun y => xo z j (lz z*lz z+m) y * gL c y) (r • n.1) = ∑ i ∈ range (min (lz z) (lo (alL c)) + 1), Ak (lz z*lz z+m) (alL c) i n * yy z j (uiL (shL c) i) r := by
    have e := loN (lzl z) k
    --> e : lo (lz z * lz z + m) = lz z
    refine Eq.trans (by congr 1; ext; simp only [xo, gL, orb]; ring) ((pot_e beLp (prx (a9N (lzl z) k) e h) (rxd j e h) (N := DPL) (by decide) hr n).trans ?_)
    --> ⊢ ∑ i ∈ range (min (lo (lz z * lz z + m)) (lo (alL c)) + 1), Ak (lz z * lz z + m) (alL c) i ↑n * ((∑ p ∈ range DY, rx z j (shL c) p * yA beL (kk (lo (lz z * lz z + m)) (lo (alL c)) i) (p + 2)) * Ek beL (kk (lo (lz z * lz z + m)) (lo (alL c)) i) r + (∑ j_1 ∈ range DPL, (∑ p ∈ range DY, rx z j (shL c) p * yB beL (kk (lo (lz z * lz z + m)) (lo (alL c)) i) (p + 2) j_1) * r ^ j_1) * ex beL r) = …
    rw [e]; sc i hi; have l : i ≤ lo (alL c) := by omega
    --> i : ℕ;  hi : i < min (lz z) (lo (alL c)) + 1
    --> ⊢ Ak (lz z * lz z + m) (alL c) i ↑n * ((∑ p ∈ range DY, rx z j (shL c) p * yA beL (kk (lz z) (lo (alL c)) i) (p + 2)) * Ek beL (kk (lz z) (lo (alL c)) i) r + (∑ j_1 ∈ range DPL, (∑ p ∈ range DY, rx z j (shL c) p * yB beL (kk (lz z) (lo (alL c)) i) (p + 2) j_1) * r ^ j_1) * ex beL r) = …
    simp only [yy, YA, YB, ku_e h l, uiLe h l, yaLe, ybLe]
  have cw : Continuous (wz z) := by unfold wz; /-> ⊢ Continuous fun r => if z < NL then 1 else w0 + w2 * r ^ 2 -/ split_ifs <;> fun_prop
  have cr (s) := (radLD s).c
  --> cr : ∀ (s : ℕ), Continuous (radL s)
  refine (HI.sum (range (min (lz z) (lo (alL a)) + 1)) fun i p => HI.sum (range (min (lz z) (lo (alL c)) + 1)) fun j q =>
    polar_hi (f := fun x => ys z (uiL (shL a) i) (uiL (shL c) j) ‖x‖ * wz z ‖x‖ * (radL (shL b) ‖x‖ * radL (shL d) ‖x‖) * As (lz z) (alL a) (alL b) (alL c) (alL d) i j (dir x)) (by unfold ys yy As Ak; /-> i : ℕ;  p : i ∈ range (min (lz z) (lo (alL a)) + 1);  j : ℕ;  q : j ∈ range (min (lz z) (lo (alL c)) + 1)  ⊢ (long) -/ fun_prop)
    (RYh (z := z) (u := uiL (shL a) i) (v := uiL (shL c) j) (by rw [mem_range] at p; rw [(uiLe ha (by omega)).2]; omega) (by rw [mem_range] at q; rw [(uiLe hc (by omega)).2]; omega) hb hd) (AYh ha hb hc hd z i j) fun r h n => by simp only [nrS h, dirS h]).ae ((μ.ae_ne 0).mono fun x n => ?_) (by unfold YY; sring)
  --> x : Space;  n : x ≠ 0
  --> ⊢ ∑ i ∈ range (min (lz z) (lo (alL a)) + 1), ∑ i_1 ∈ range (min (lz z) (lo (alL c)) + 1), ys z (uiL (shL a) i) (uiL (shL c) i_1) ‖x‖ * wz z ‖x‖ * (radL (shL b) ‖x‖ * radL (shL d) ‖x‖) * As (lz z) (alL a) (alL b) (alL c) (alL d) i i_1 (dir x) = …
  obtain ⟨r, h, n, rfl⟩ := exS n
  --> r : ℝ;  h : 0 < r;  n✝ : ↑Sp;  n : r • ↑n✝ ≠ 0  ⊢ (long)
  simp only [nrS h, dirS h, As, ys, mul_sum]; simp only [sum_mul]; simp only [sum_comm (t := range (2*lz z+1))]; sc m k; simp only [sum_comm (t := range (rk z))]; sc j hj
  --> m : ℕ;  k : m < 2 * lz z + 1;  j : ℕ;  hj : j < rk z  ⊢ (long)
  rw [Zf_e, Zf_e, P ha k h, P hc k h]; simp only [gL, orbS h, mul_sum, sum_mul]; rw [sum_comm]; sring
theorem VVe : ∑ n ∈ range ML, (3/4 + 3/uw (shL n)) * Ge (Zf (gL n) (gL a) (gL b)) (Zf (gL n) (gL c) (gL d)) = VV a b c d := by
  rw [sumP le_rfl LPNL]; simp only [Ge, mul_sum _ _ (3/4 + _ : ℝ), VV]; simp only [sum_comm (t := range NL)]; sc l hl; sc m hm
  --> l : ℕ;  hl : l < NL;  m : ℕ;  hm : m < LPL  ⊢ (long)
  have mN := hm.trans_le LPNL
  --> mN : m < NL  ⊢ (long)
  have R (u v d f) (h : u ≤ v) : R4 u v d f l m = R4f u v d f l m := by
    rw [R4, rd_e]; split_ifs with z; /-> z : u ≤ v ∧ ok m (lsL d) (ku l u) = 1 ∧ ok m (lsL f) (ku l v) = 1  ⊢ R4f u v d f l m = R4f u v d f l m -/ rfl
    --> z : ¬(u ≤ v ∧ ok m (lsL d) (ku l u) = 1 ∧ ok m (lsL f) (ku l v) = 1)  ⊢ 0 = R4f u v d f l m
    refine (sum_eq_zero fun n k => sum_eq_zero fun j _ => ?_).symm
    --> n : ℕ;  k : n ∈ range (npL m);  j : ℕ;  x✝ : j ∈ range (rke l)
    --> ⊢ Rs l u (sidL m n) d j * Re l v (sidL m n) f j = 0
    simp only [Rs, Re, Xr, (fSid m mN n (mem_range.1 k)).1]; /-> ⊢ ((sge l j * sg (NL + m) (nsL (sidL m n)) * if iuL u ≤ lz l ∧ ok m (lsL d) (ku l u) = 1 then ∑ q ∈ range (2 * DL), Xh l j u q * rhoL (sidL m n) d q else 0) * if iuL v ≤ lz l ∧ ok m (lsL f) (ku l v) = 1 then ∑ q ∈ range (2 * DL), Xh l j v q * rhoL (sidL m n) f q else 0) = 0 -/ split_ifs <;> first | ring1 | omega
  have S (u v d f) : (if u ≤ v then R4 u v d f l m else R4 v u f d l m) = R4f u v d f l m := by
    split_ifs with h; exact R _ _ _ _ h; rw [R _ _ _ _ (by omega)]; unfold R4f Rs; /-> h : ¬u ≤ v  ⊢ ∑ n ∈ range (npL m), ∑ j ∈ range (rke l), sge l j * sg (NL + lsL (sidL m n)) (nsL (sidL m n)) * Re l v (sidL m n) f j * Re l u (sidL m n) d j = ∑ n ∈ range (npL m), ∑ j ∈ range (rke l), sge l j * sg (NL + lsL (sidL m n)) (nsL (sidL m n)) * Re l u (sidL m n) d j * Re l v (sidL m n) f j -/ sring
  have A (Y N X J I K : Finset ℕ) (s : ℕ → ℕ → ℝ) (p p' q q' : ℕ → ℕ → ℕ → ℝ) : ∑ y ∈ Y, ∑ n ∈ N, ∑ x ∈ X, ∑ j ∈ J, s n j * ((∑ i ∈ I, p x y i * q n j i) * ∑ k ∈ K, p' x y k * q' n j k) =
      ∑ i ∈ I, ∑ k ∈ K, (∑ x ∈ X, ∑ y ∈ Y, p x y i * p' x y k) * ∑ n ∈ N, ∑ j ∈ J, s n j * q n j i * q' n j k := by
    simp only [mul_sum, sum_mul]; simp only [sum_comm (t := I)]; sc i h; simp only [sum_comm (t := K)]; sc k h; simp only [sum_comm (t := N)]; sc n h; simp only [sum_comm (t := J)]; sc j h; rw [sum_comm]; /-> i : ℕ;  h✝² : i ∈ I;  k : ℕ;  h✝¹ : k ∈ K;  n : ℕ;  h✝ : n ∈ N;  j : ℕ;  h : j ∈ J  ⊢ ∑ y ∈ X, ∑ x ∈ Y, s n j * (p y x i * q n j i * (p' y x k * q' n j k)) = ∑ x ∈ X, ∑ i_1 ∈ Y, p x i_1 i * p' x i_1 k * (s n j * q n j i * q' n j k) -/ sring
  refine .trans ?_ ((A (range (2*m+1)) (range (npL m)) (range (2*l+1)) (range (rke l)) (range (min l (lo (alL a)) + 1)) (range (min l (lo (alL c)) + 1)) (fun n j => sge l j * sg (NL + lsL (sidL m n)) (nsL (sidL m n)))
    (fun x y => A2 (l*l+x) (alL a) (m*m+y) (alL b)) (fun x y => A2 (l*l+x) (alL c) (m*m+y) (alL d)) (fun n j i => Xr l j (uiL (shL a) i) (sidL m n) (shL b)) (fun n j i => Xr l j (uiL (shL c) i) (sidL m n) (shL d))).trans ?_)
  · sc y hy; sc n hn; sc x hx; sc j hj; have o := ox_e mN hy hn; obtain ⟨s1, s2, -⟩ := fSid m mN n hn
    --> y : ℕ;  hy : y < 2 * m + 1;  n : ℕ;  hn : n < npL m;  x : ℕ;  hx : x < 2 * l + 1;  j : ℕ
    --> hj : j < rke l;  o : ox m y n < ML ∧ shL (ox m y n) = sidL m n ∧ alL (ox m y n) = m * m + y
    --> s1 : lsL (sidL m n) = m;  s2 : nsL (sidL m n) = n  ⊢ (long)
    have r {c d} := Xre (c := c) (d := d) (z := l) (j := j) (by rwa [rk, if_pos hl]) (a9N hl hx) (by rw [loN hl hx, (lz_e hl).1]) o.1
    --> r : ∀ {c d : ℕ}, c < ML → d < ML → V4 (xo l j (l * l + x)) (gL (ox m y n)) (gL c) (gL d) = ∑ i ∈ range (min (lo (l * l + x)) (lo (alL c)) + 1), A2 (l * l + x) (alL c) (alL (ox m y n)) (alL d) i * Xr l j (uiL (shL c) i) (shL (ox m y n)) (shL d)
    --> ⊢ (long)
    simp only [Zf_i (xoB ..).l2 (gLB _).l2 (gLB _) (gLB _), r ha hb, r hc hd, o, loN hl hx, s1, s2, sg, lz_e mN]; rw [if_neg (by omega)]; ring
  sc i hi; sc j hj; rw [S, A4, rd_e, if_pos (by omega)]; /-> i : ℕ;  hi : i < min l (lo (alL a)) + 1;  j : ℕ;  hj : j < min l (lo (alL c)) + 1  ⊢ (long) -/ rfl
theorem O2e : ∑ n ∈ range ML, (3/4 + 3/uw (shL n)) * Gh (Yw (gLB n).l2 a b) (Yw (gLB n).l2 c d) = O2 a b c d := by
  simp only [Gh_e, mul_add, sum_add_distrib]; refine congrArg₂ _ ?_ (VVe ha hb hc hd)
  --> ⊢ ∑ x ∈ range ML, (3 / 4 + 3 / uw (shL x)) * Gw ↑(Yw ⋯ a b) ↑(Yw ⋯ c d) = ∑ l ∈ range LPL, YY (NL + l) b a d c
  rw [sumP le_rfl LPNL]; sc l hl; have lN := hl.trans_le LPNL
  --> l : ℕ;  hl : l < LPL;  lN : l < NL
  --> ⊢ ∑ m ∈ range (2 * l + 1), ∑ n ∈ range (npL l), (3 / 4 + 3 / uw (shL (ox l m n))) * Gw ↑(Yw ⋯ a b) ↑(Yw ⋯ c d) = YY (NL + l) b a d c
  refine (HI.sum _ fun m _ => HI.lin _ _ fun n => hGw _ _).eq (YYh hb ha hd hc (NL+l)) fun x => ?_
  --> x : Space
  --> ⊢ ∑ i ∈ range (2 * l + 1), ∑ i_1 ∈ range (npL l), (3 / 4 + 3 / uw (shL (ox l i i_1))) * (↑(Yw ⋯ a b) x * ↑(Yw ⋯ c d) x * (w0 + w2 * ‖x‖ ^ 2)) = ∑ m ∈ range (2 * lz (NL + l) + 1), ∑ j ∈ range (rk (NL + l)), sg (NL + l) j * (Zf (xo (NL + l) j (lz (NL + l) * lz (NL + l) + m)) (gL a) (gL b) x * Zf (xo (NL + l) j (lz (NL + l) * lz (NL + l) + m)) (gL c) (gL d) x * wz (NL + l) ‖x‖)
  simp only [lz_e lN, rk, sg, wz, show ¬NL+l < NL by omega, if_false]; sc m hm; sc n hn
  --> m : ℕ;  hm : m < 2 * l + 1;  n : ℕ;  hn : n < npL l
  --> ⊢ (3 / 4 + 3 / uw (shL (ox l m n))) * … = (3 / 4 + 3 / uw (sidL l n)) * (Zf (xo (NL + l) n (l * l + m)) (gL a) (gL b) x * Zf (xo (NL + l) n (l * l + m)) (gL c) (gL d) x * (w0 + w2 * ‖x‖ ^ 2))
  simp only [Yw, show xo (NL+l) n (l*l+m) = gL (ox l m n) by simp only [xo, gL, ox_e lN hm hn, Xf1 lN hn, radX], ox_e lN hm hn]
end
def epL (a : ℕ) := if a < ML then eps (shL a) else eQ
def OO (r : ℝ) : M4 := fun a b c d => O1 a b c d + r * O2 a b c d
theorem C1z : C1 fun _ => 0 := ⟨contDiff_const, HasCompactSupport.zero⟩
def OB1 {e} (B : Bas ML e) (h : ∀ a < ML, e a = gL a) : OneB ML e WL where
  Gh := Gh
  Yf b := Yw (B.f.m b)
  cf a := ipL (B.f.m a)
  Hh a := ipL (g := hh a) (xoB ..).l2
  T := TT
  hm := hmL
  ep := epL
  u a := uw (shL a)
  Tot a b c d := _
  O := OO
  u1 a k := fUw _ (oaL k).s
  eb := by
    --> ⊢ ∃ C, ∀ (a : ℕ), |epL a| ≤ C
    obtain ⟨C, c⟩ := Finite.exists_le fun a : Fin ML => |eps (shL a)|
    --> C : ℝ;  c : ∀ (i : Fin ML), |eps (shL ↑i)| ≤ C
    exact ⟨max C |eQ|, fun a => by unfold epL; split_ifs with z; /-> a : ℕ;  z : a < ML  ⊢ |eps (shL a)| ≤ max C |eQ| -/ exacts [le_max_of_le_left (c ⟨a, z⟩), le_max_right _ _]⟩
  sy f g := by simp only [Gh_e, Gw, Ge, ip_s f.1, ip_s (rr f.1)]; congr 1; /-> ⊢ ∑ l ∈ range NL, ∑ m ∈ range (2 * l + 1), ∑ j ∈ range (rke l), sge l j * (ip (xo l j (l * l + m)) ↑f * ip (xo l j (l * l + m)) ↑g) = ∑ l ∈ range NL, ∑ m ∈ range (2 * l + 1), ∑ j ∈ range (rke l), sge l j * (ip (xo l j (l * l + m)) ↑g * ip (xo l j (l * l + m)) ↑f) -/ sring
  po f := by simpa [ip, hf, hden, gr] using oneb C1z f 0
  cy a b c hc d hd := (Zf_i (B.f.m a) (B.f.m b) (gLB c) (gLB d)).trans (by rw [← h c hc, ← h d hd]; /-> ⊢ V4 (e a) (e b) (e c) (e d) = Vc e a b c d -/ rfl)
  tot a b c d := ((((B.f.ps ((gLB a).lv (gLB b)) ((gLB c).lv (gLB d))).mul_left w0).add ((B.f.ps ((rrB a).lv (gLB b)) ((rrB c).lv (gLB d))).mul_left w2)).add
    (hasSum_sum (s := range NL) fun l _ => hasSum_sum (s := range (2*l+1)) fun m _ => hasSum_sum (s := range (rke l)) fun j _ =>
      (B.f.s (Zf_2 (xoB l j (l*l+m)).l2 (gLB b) (gLB a)) (Zf_2 (xoB l j (l*l+m)).l2 (gLB d) (gLB c))).mul_left (sge l j))).cg (fun n => by
    rw [Gh_e]; refine congrArg₂ _ (by simp only [Gw, Yw, rrZ]; rfl) ?_
    --> ⊢ ∑ i ∈ range NL, ∑ i_1 ∈ range (2 * i + 1), ∑ i_2 ∈ range (rke i), sge i i_2 * ((∫ (x : Space), e n x * Zf (xo i i_2 (i * i + i_1)) (gL b) (gL a) x ∂μ) * ∫ (x : Space), e n x * Zf (xo i i_2 (i * i + i_1)) (gL d) (gL c) x ∂μ) = Ge ↑(Yw ⋯ a b) ↑(Yw ⋯ c d)
    simp only [Ge, Yw, ← ip.eq_1, Zf_i (xoB ..).l2 (B.f.m n) (gLB _) (gLB _), Zf_i (B.f.m n) (xoB ..).l2 (gLB _) (gLB _), V4_s (e n)]) rfl
  oe r a ha b hb c hc d hd := by
    rw [OO, O1, add_right_comm, add_right_comm _ _ (r * _)]
    refine congrArg₂ _ (congrArg₂ _ (congrArg₂ _ (congrArg (· / 4) (congrArg₂ _ ?_ ?_)) (congrArg _ ?_)) (congrArg _ ?_)) (by rw [dl_e b, TT]; /-> ⊢ (dl (alL a) (alL c) * Tm (shL a) (shL c) * if b = d then 1 else 0) / 4 = if b = d then dl (alL a) (alL c) * Tm (shL a) (shL c) / 4 else 0 -/ split_ifs <;> ring)
    --> ⊢ CW a b c d = w0 * ∫ (z : Space × Space), gL a z.1 * gL b z.2 * ‖z.1 - z.2‖⁻¹ * (gL c z.1 * gL d z.2 * ‖z.1 - z.2‖⁻¹) ∂μ.prod μ + w2 * ∫ (z : Space × Space), rr (gL a) z.1 * gL b z.2 * ‖z.1 - z.2‖⁻¹ * (rr (gL c) z.1 * gL d z.2 * ‖z.1 - z.2‖⁻¹) ∂μ.prod μ
    · exact (CWe ha hb hc hd).eq (((h2 ((gLB a).lv (gLB b)) ((gLB c).lv (gLB d))).mul w0).add ((h2 ((rrB a).lv (gLB b)) ((rrB c).lv (gLB d))).mul w2)) fun _ => by unfold rr; /-> x✝ : Space × Space  ⊢ (w0 + w2 * ‖x✝.1‖ ^ 2) * (gL a x✝.1 * gL c x✝.1) * (gL b x✝.2 * gL d x✝.2) * ‖x✝.1 - x✝.2‖⁻¹ ^ 2 = w0 * (gL a x✝.1 * gL b x✝.2 * ‖x✝.1 - x✝.2‖⁻¹ * (gL c x✝.1 * gL d x✝.2 * ‖x✝.1 - x✝.2‖⁻¹)) + w2 * (‖x✝.1‖ * gL a x✝.1 * gL b x✝.2 * ‖x✝.1 - x✝.2‖⁻¹ * (‖x✝.1‖ * gL c x✝.1 * gL d x✝.2 * ‖x✝.1 - x✝.2‖⁻¹)) -/ ring
    --> ⊢ ∑ l ∈ range NL, YY l a b c d = ∑ i ∈ range NL, ∑ i_1 ∈ range (2 * i + 1), ∑ i_2 ∈ range (rke i), sge i i_2 * ∫ (x : Space), Zf (xo i i_2 (i * i + i_1)) (gL b) (gL a) x * Zf (xo i i_2 (i * i + i_1)) (gL d) (gL c) x ∂μ
    · sc l hl; /-> l : ℕ;  hl : l < NL  ⊢ YY l a b c d = ∑ i ∈ range (2 * l + 1), ∑ i_1 ∈ range (rke l), sge l i_1 * ∫ (x : Space), Zf (xo l i_1 (l * l + i)) (gL b) (gL a) x * Zf (xo l i_1 (l * l + i)) (gL d) (gL c) x ∂μ -/ exact (YYh ha hb hc hd l).eq (HI.sum _ fun m _ => HI.lin _ _ fun j => h2 (Zf_2 (xoB ..).l2 (gLB b) (gLB a)) (Zf_2 (xoB ..).l2 (gLB d) (gLB c))) fun x => by simp only [lz_e hl, rk, sg, wz, if_pos hl, mul_one]
    --> ⊢ O2 a b c d = ∑ n ∈ range ML, (3 / 4 + 3 / uw (shL n)) * (Gh (Yw ⋯ a b)) (Yw ⋯ c d)
    · rw [← O2e ha hb hc hd]; sc n hn; /-> n : ℕ;  hn : n < ML  ⊢ (3 / 4 + 3 / uw (shL n)) * (Gh (Yw ⋯ a b)) (Yw ⋯ c d) = (3 / 4 + 3 / uw (shL n)) * (Gh (Yw ⋯ a b)) (Yw ⋯ c d) -/ simp only [h n hn]
    --> ⊢ VH a b c d = (ipL ⋯) (Yw ⋯ c d)
    have o := oaL ha; have s := fShL _ o.s; have l := s.1.trans_le LPNL
    --> o : OaL a
    --> s : lsL (shL a) < LPL ∧ nsL (shL a) < npL (lsL (shL a)) ∧ sidL (lsL (shL a)) (nsL (shL a)) = shL a ∧ ∀ i < lsL (shL a) + 1, cuL (uiL (shL a) i) = shL a ∧ iuL (uiL (shL a) i) = i
    --> l : lsL (shL a) < NL
    refine ((Zf_i (xoB ..).l2 (B.f.m b) (gLB c) (gLB d)).trans ?_).symm
    --> ⊢ V4 (xo (2 * NL + lsL (shL a)) (nsL (shL a)) (alL a)) (e b) (gL c) (gL d) = VH a b c d
    rw [h b hb, Xre (by rw [rk2 l]; exact s.2.1) o.a9 (by rw [(lz_e l).2.2, o.l]) hb hc hd]; /-> ⊢ ∑ i ∈ range (min (lo (alL a)) (lo (alL c)) + 1), A2 (alL a) (alL c) (alL b) (alL d) i * Xr (2 * NL + lsL (shL a)) (nsL (shL a)) (uiL (shL c) i) (shL b) (shL d) = VH a b c d -/ rfl
  ob v hv f p z := by
    --> ⊢ ∑ a ∈ range ML, (∑ c ∈ range ML, hmL a c * p c) * (2 * ip (e a) v - p a) + ∑' (a : ℕ), epL a * (ip (e a) v - p a) ^ 2 ≤ (hf v v + 2 * ∑' (a : ℕ), if a < ML then 0 else ip (e a) v * (ipL ⋯) f) + ((Gh f) f + ∑ a ∈ range ML, p a * (2 * (ipL ⋯) f + ∑ c ∈ range ML, TT a c * p c))
    have v2 := hv.b.l2
    --> v2 : L2 v
    have A : HasSum (fun a => epL a * (ip (e a) v - p a)^2) _ := (((B.f.s v2 v2).mul_left eQ).add (hs_lt ML fun a => eps (shL a) * (ip (gL a) v - p a)^2 - eQ * ip (gL a) v^2)).cg (fun a => by
      --> a : ℕ
      --> ⊢ (eQ * ((∫ (x : Space), e a x * v x ∂μ) * ∫ (x : Space), e a x * v x ∂μ) + if a < ML then eps (shL a) * (ip (gL a) v - p a) ^ 2 - eQ * ip (gL a) v ^ 2 else 0) = epL a * (ip (e a) v - p a) ^ 2
      unfold epL ip; split_ifs with k; rw [h a k]; ring; rw [z a (by omega)]; ring) rfl
    --> A : HasSum (fun a => epL a * (ip (e a) v - p a) ^ 2) (eQ * ∫ (x : Space), v x * v x ∂μ + ∑ i ∈ range ML, (eps (shL i) * (ip (gL i) v - p i) ^ 2 - eQ * ip (gL i) v ^ 2))
    have C : HasSum (fun a => if a < ML then 0 else ip (e a) v * ipL (B.f.m a) f) _ := ((B.f.s v2 f.2.1).sub (hs_lt ML fun a => ip (gL a) v * ip (gL a) f)).cg (fun a => by
      --> a : ℕ
      --> ⊢ ((∫ (x : Space), e a x * v x ∂μ) * ∫ (x : Space), e a x * ↑f x ∂μ - if a < ML then ip (gL a) v * ip (gL a) ↑f else 0) = …
      split_ifs with k; rw [h a k]; exact sub_self _; exact sub_zero _) rfl
    --> C : HasSum (fun a => if a < ML then 0 else ip (e a) v * (ipL ⋯) f) (∫ (x : Space), v x * ↑f x ∂μ - ∑ i ∈ range ML, ip (gL i) v * ip (gL i) ↑f)
    have := oneb hv f p
    --> this : 0 ≤ hf v v - eQ * ip v v + 2 * ip v ↑f + (Gh f) f + ∑ a ∈ range ML, (eQ * ip (gL a) v ^ 2 - 2 * (ip (gL a) v * ip (gL a) ↑f) - eps (shL a) * (ip (gL a) v - p a) ^ 2 - (∑ c ∈ range ML, hmL a c * p c) * (2 * ip (gL a) v - p a) + p a * (2 * ip (hh a) ↑f + ∑ c ∈ range ML, TT a c * p c))
    rw [A.tsum_eq, C.tsum_eq, sum_congr rfl fun a k => by rw [h a (mem_range.1 k)]]
    --> ⊢ ∑ a ∈ range ML, (∑ c ∈ range ML, hmL a c * p c) * (2 * ip (gL a) v - p a) + (eQ * ∫ (x : Space), v x * v x ∂μ + ∑ i ∈ range ML, (eps (shL i) * (ip (gL i) v - p i) ^ 2 - eQ * ip (gL i) v ^ 2)) ≤ hf v v + 2 * (∫ (x : Space), v x * ↑f x ∂μ - ∑ i ∈ range ML, ip (gL i) v * ip (gL i) ↑f) + …
    simp only [sum_add_distrib, sum_sub_distrib, ← mul_sum _ _ (2:ℝ), ← ip.eq_1, show ∀ {g} (k : L2 g), ipL k f = ip g f from fun _ => rfl] at this ⊢
    --> this : 0 ≤ … + (∑ x ∈ range ML, eQ * ip (gL x) v ^ 2 - 2 * ∑ i ∈ range ML, ip (gL i) v * ip (gL i) ↑f - ∑ x ∈ range ML, eps (shL x) * (ip (gL x) v - p x) ^ 2 - ∑ x ∈ range ML, (∑ c ∈ range ML, hmL x c * p c) * (2 * ip (gL x) v - p x) + ∑ x ∈ range ML, p x * (2 * ip (hh x) ↑f + ∑ c ∈ range ML, TT x c * p c))
    --> ⊢ … + (eQ * ip v v + (∑ x ∈ range ML, eps (shL x) * (ip (gL x) v - p x) ^ 2 - ∑ x ∈ range ML, eQ * ip (gL x) v ^ 2)) ≤ hf v v + 2 * (ip v ↑f - …) + …
    change _ ≤ _ + (_ + ∑ a ∈ range ML, p a * (2 * ip (hh a) f + ∑ c ∈ range ML, TT a c * p c)); /-> ⊢ … ≤ … + ((Gh f) f + ∑ a ∈ range ML, p a * (2 * ip (hh a) ↑f + ∑ c ∈ range ML, TT a c * p c)) -/ linarith
end
section
variable [FF]
open Function (update)
theorem Og_e (a b c d r) : Og a b c d r = OO r a b c d + OO r b a d c := by
  have k (a b c d) : Of a b c d 0 = Of b a d c 0 ∧ Of a b c d 1 = Of b a d c 1 := by simp [Of, add_comm]
  refine Eq.trans (b := Of a b c d 0 + r * Of a b c d 1) ?_ (by simp [Of, OO]; /-> ⊢ O1 a b c d + O1 b a d c + r * (O2 a b c d + O2 b a d c) = O1 a b c d + r * O2 a b c d + (O1 b a d c + r * O2 b a d c) -/ ring)
  --> ⊢ Og a b c d r = Of a b c d 0 + r * Of a b c d 1
  unfold Og; split; swap; /-> h✝ : ¬(ev a b c d = 0 ∧ ev b a d c = 0)  ⊢ Of a b c d 0 + r * Of a b c d 1 = Of a b c d 0 + r * Of a b c d 1 -/ rfl
  --> h✝ : ev a b c d = 0 ∧ ev b a d c = 0
  --> ⊢ (if a ≤ b then Ot a b c d + r * if a = b then Od a c d else Ot b a d c else Ot b a d c + r * Ot a b c d) = Of a b c d 0 + r * Of a b c d 1
  rename_i h; simp only [Ot, rd_e, h, if_true, Od, Numerics.lt]
  --> h : ev a b c d = 0 ∧ ev b a d c = 0
  --> ⊢ (if a ≤ b then Of a b c d (if b < a then 1 else 0) + r * if a = b then Of a a c d 1 else Of b a d c (if a < b then 1 else 0) else Of b a d c (if a < b then 1 else 0) + r * Of a b c d (if b < a then 1 else 0)) = Of a b c d 0 + r * Of a b c d 1
  rcases lt_trichotomy a b with l|rfl|l
  --> l : a < b
  · simp [l, l.le, l.ne, l.not_gt, k a b c d]
  --> h : ev a a c d = 0 ∧ ev a a d c = 0
  --> ⊢ (if a ≤ a then Of a a c d (if a < a then 1 else 0) + r * if a = a then Of a a c d 1 else Of a a d c (if a < a then 1 else 0) else Of a a d c (if a < a then 1 else 0) + r * Of a a c d (if a < a then 1 else 0)) = Of a a c d 0 + r * Of a a c d 1
  · simp
  --> l : b < a
  · simp [l, l.not_ge, l.not_gt, k a b c d]
def CC := Cop ML (fun a => uw (shL a)) OO
theorem Cme {k n} (hk : k < NKL) (hn : n < NKL) : ∑ I ∈ cube 5 ML, φL k I * CC (φL n) I = 12 * Cm k n := by
  rw [φLsum hk (ψ := CC _) ((φLy n).cop _ _ _)]; simp only [Cm, Cc]; rw [sum64]; congr 1; sc t ht; congr 1
  --> t : ℕ;  ht : t < ntL k
  --> ⊢ CC (φL n) (ttL k t) = ∑ j ∈ range 5, ∑ i ∈ range j, gC n i j (tuL k t 0) (tuL k t 1) (tuL k t 2) (tuL k t 3) (tuL k t 4)
  suffices ∀ I, ∑ j ∈ range 5, ∑ i ∈ range j, a5 (gC n i j) I = CC (φL n) I from (this _).symm
  --> ⊢ ∀ (I : Tu), ∑ j ∈ range 5, ∑ i ∈ range j, a5 (gC n i j) I = CC (φL n) I
  refine fun I => ps_e (fun i j => P2 ML i j (OO (ur (fun a => uw (shL a)) I i j)) (φL n) I) fun i j l => ?_
  --> I : Tu;  i j : Fin 5;  l : i < j
  --> ⊢ a5 (gC n ↑i ↑j) I = P2 ML i j (OO (ur (fun a => uw (shL a)) I i j)) (φL n) I + P2 ML j i (OO (ur (fun a => uw (shL a)) I j i)) (φL n) I
  have z (x y : ℝ) : (if x = 0 then 0 else y * x) = y * x := by split_ifs with h <;> simp [h]
  simp only [a5, gC, gC1, rd_e, Finset.sum_range (n := 5), sel_e, ph2Le]
  refine (gathL hn l I (fun a b c d => Og a b c d (ur (fun a => uw (shL a)) I i j)) rfl).trans ?_
  --> ⊢ P2 ML i j (fun a b c d => Og a b c d (ur (fun a => uw (shL a)) I i j)) (φL n) I = …
  rw [P2_s l.ne, show ur _ I j i = ur (fun a => uw (shL a)) I i j by unfold ur; ring]; /-> ⊢ … = … + P2 ML i j (fun a b c d => OO (ur (fun a => uw (shL a)) I i j) b a d c) (φL n) I -/ simp only [P2, Og_e, add_mul, sum_add_distrib]
theorem skip_e {k I} (hk : k < NKL) (m : I ∈ cube 5 ML) (h : a5 (Numerics.skip k) I = 1) : a5 (HpL k) I = 0 := by
  refine sum_eq_zero fun j hj => sum_eq_zero fun i hi => ?_
  --> j : ℕ;  hj : j ∈ range 5;  i : ℕ;  hi : i ∈ range j  ⊢ gKL k i j (I 0) (I 1) (I 2) (I 3) (I 4) = 0
  have p (g) (hg : g < 3) (h : a5 (pa g) I = 1) : a5 (gKL k i j) I = 0 := by
    rw [mem_range] at hi hj; lift j to Fin 5 using hj; lift i to Fin 5 using by omega
    --> j i : Fin 5;  hi : ↑i < ↑j  ⊢ a5 (gKL k ↑i ↑j) I = 0
    refine (gKLe hk hi I).trans (sum_eq_zero fun c hc => sum_eq_zero fun d hd => ?_)
    --> c : ℕ;  hc : c ∈ range ML;  d : ℕ;  hd : d ∈ range ML
    --> ⊢ KmL (I i) (I j) c d * φL k (update (update I j d) i c) = 0
    obtain z|z := fPc g hg _ (oaL (mc.1 m i)).ap _ (oaL (mc.1 m j)).ap _ (oaL (mem_range.1 hc)).ap _ (oaL (mem_range.1 hd)).ap
    --> z : anL (alL (I i)) (alL c) (alL (I j)) (alL d) = 0
    · rw [KmLz z, zero_mul]
    --> z : (pc g (alL (I i)) + pc g (alL (I j)) + pc g (alL c) + pc g (alL d)) % 2 = 0
    refine mul_eq_zero_of_right _ (not_not.1 fun n => ?_)
    --> n : ¬φL k (update (update I j d) i c) = 0  ⊢ False
    have := φLw (P := fun a b c d e => pa g a b c d e = 0) (by unfold pa; omega) (fPa g hg k hk) n
    --> this : pa g (update (update I j d) i c 0) (update (update I j d) i c 1) (update (update I j d) i c 2) (update (update I j d) i c 3) (update (update I j d) i c 4) = 0
    clear n; fin_cases i <;> fin_cases j <;> simp at hi <;> simp [a5, pa] at h z this <;> omega
  obtain z|z|z|z := not_not.1 ((ite_eq_left_iff.1 h).mt zero_ne_one)
  --> z : pa 0 (I 0) (I 1) (I 2) (I 3) (I 4) = 1
  exacts [p 0 (by omega) z, p 1 (by omega) z, p 2 (by omega) z, by simp only [gKL, Finset.sum_eq_zero_iff.1 (Finset.sum_eq_zero_iff.1 z j hj) i hi, Finset.sum_range_zero]]
def ia (I : Tu) := if zk (a5 kl I) = 1 then 0 else (am (a5 kl I))⁻¹
theorem kl_s (I : Tu) (σ : Equiv.Perm (Fin 5)) : a5 kl (I ∘ σ) = a5 kl I := by
  have := Equiv.sum_comp σ fun i => lw (lab (I i)); simp only [Fin.sum_univ_five] at this; /-> this : lw (lab (I (σ 0))) + lw (lab (I (σ 1))) + lw (lab (I (σ 2))) + lw (lab (I (σ 3))) + lw (lab (I (σ 4))) = lw (lab (I 0)) + lw (lab (I 1)) + lw (lab (I 2)) + lw (lab (I 3)) + lw (lab (I 4)) -/ exact this
theorem res_e {k} (hk : k < NKL) : ∑ I ∈ cube 5 ML, HHL (φL k) I * (ia I * HHL (φL k) I) = 12 * res k := by
  have y : Sy (-1) (HHL (φL k)) := (φLy k).hop _ _ _ _
  rw [sum12 _ y (ψ := fun I => ia I * HHL (φL k) I) fun i j a b I => by simp only [ia, kl_s, y i j a b]; ring]; congr 1
  --> ⊢ ∑ I ∈ srt ML, HHL (φL k) I * (ia I * HHL (φL k) I) = res k
  refine .trans ?_ (sum_srt ML fun I => if a5 (Numerics.skip k) I = 1 ∨ zk (a5 kl I) = 1 then 0 else a5 (HpL k) I ^ 2 / am (a5 kl I))
  --> ⊢ … = ∑ I ∈ srt ML, if a5 (skip k) I = 1 ∨ zk (a5 kl I) = 1 then 0 else a5 (HpL k) I ^ 2 / am (a5 kl I)
  sc I h; have m := (Finset.mem_filter.1 h).1; rw [← HpLe hk m, ia]
  --> I : Fin 5 → ℕ;  h : I ∈ srt ML;  m : I ∈ cube 5 ML
  --> ⊢ a5 (HpL k) I * ((if zk (a5 kl I) = 1 then 0 else (am (a5 kl I))⁻¹) * a5 (HpL k) I) = …
  by_cases z : a5 (Numerics.skip k) I = 1
  --> z : a5 (skip k) I = 1
  · simp [skip_e hk m z]
  --> z : ¬a5 (skip k) I = 1
  simp only [z, false_or]; /-> ⊢ … = if zk (a5 kl I) = 1 then 0 else a5 (HpL k) I ^ 2 / am (a5 kl I) -/ split_ifs <;> ring
def zT (t : ℕ) : Tu := ![zt t 0, zt t 1, zt t 2, zt t 3, zt t 4]
theorem zok_e {a b c d e} (h : zok a b c d e = 1) : zi b c e < NZ ∧ zT (zi b c e) = ![a,b,c,d,e] := by
  have := not_not.1 ((ite_eq_left_iff.1 h).mt zero_ne_one); /-> this : zi b c e < NZ ∧ zt (zi b c e) 0 = a ∧ zt (zi b c e) 1 = b ∧ zt (zi b c e) 2 = c ∧ zt (zi b c e) 3 = d ∧ zt (zi b c e) 4 = e -/ simp only [zT, this, and_self]
theorem vanish {x} (G : GoodL x) (h : ∀ p < 11, x (zT p) = 0) {I} (m : I ∈ cube 5 ML) (z : zk (a5 kl I) = 1) : x I = 0 := by
  let y : F5 ℝ := fun a b c d e => x ![a,b,c,d,e] * nnL ![a,b,c,d,e]
  have ye (I) : a5 y I = x I * nnL I := by simp only [a5, y, eta5]
  let X (t) := x (zT t) * nnL (zT t)
  have key {a b c d e} (k : zg a b c d e = 1) : Lf NZ X (fun t => zd t a b c d e) = y a b c d e := by
    have : y a b c d e = asy y a b c d e := Sy.ext (φ := fun I => x I * nnL I) (fun i j a b I => by simp only [G.y i j a b, nnLs]; ring) (asy_s y) (fun _ _ _ _ _ p q r => (asy_e y p q r).symm) ![a,b,c,d,e]
    simp only [zd, Lfm]; rw [this, asy]
    --> ⊢ sgn a b c d e * Lf NZ X (dl (zi (s1 a b c) (s2 a b c) (max d e))) = sgn a b c d e * y (s0 a b c) (s1 a b c) (s2 a b c) (min d e) (max d e)
    obtain k|k := not_not.1 ((ite_eq_left_iff.1 k).mt zero_ne_one)
    --> k : sgn a b c d e = 0
    · simp [k]
    --> k : zok (s0 a b c) (s1 a b c) (s2 a b c) (min d e) (max d e) = 1
    rw [Lfd _ _ (zok_e k).1]; /-> ⊢ sgn a b c d e * X … = … -/ simp only [X, y, (zok_e k).2]
  have R {a b c d e} (k : rok a b c d e = 1) (g) : Lf NZ X (fun t => rel g t a b c d e) = 0 := by
    obtain ⟨_, _, _, _, _, k0, k1, k2, k3, k4⟩ := not_not.1 ((ite_eq_left_iff.1 k).mt zero_ne_one)
    --> left✝⁴ : a < ML;  left✝³ : b < ML;  left✝² : c < ML;  left✝¹ : d < ML;  left✝ : e < ML
    --> k0 : zg a b c d e = 1;  k1 : zg d b c a e = 1;  k2 : zg a d c b e = 1;  k3 : zg a b d c e = 1
    --> k4 : ∏ g ∈ range 3, ∏ i ∈ range 5, ∏ r ∈ range 2, zg (up 0 i (joL g (sel i a b c d e) r) a) (up 1 i (joL g (sel i a b c d e) r) b) (up 2 i (joL g (sel i a b c d e) r) c) (up 3 i (joL g (sel i a b c d e) r) d) (up 4 i (joL g (sel i a b c d e) r) e) = 1
    have m : ![a,b,c,d,e] ∈ cube 5 ML := mc.2 (all5.2 ⟨‹_›, ‹_›, ‹_›, ‹_›, ‹_›⟩)
    unfold rel; split_ifs with p q r
    --> p : g < 3
    --> ⊢ (Lf NZ X fun t => ∑ i ∈ range 5, ∑ r ∈ range 2, jc g (alL (sel i a b c d e)) r * zd t (up 0 i (joL g (sel i a b c d e) r) a) (up 1 i (joL g (sel i a b c d e) r) b) (up 2 i (joL g (sel i a b c d e) r) c) (up 3 i (joL g (sel i a b c d e) r) d) (up 4 i (joL g (sel i a b c d e) r) e)) = 0
    · have := JopL ⟨g, p⟩ m (x := x) (y := y) 1 fun I k => by have := nnLp k; rw [ye]; /-> m✝ : I✝ ∈ cube 5 ML;  z : zk (a5 kl I✝) = 1;  k : I ∈ cube 5 ML;  this : 0 < nnL I  ⊢ x I = 1 * (x I * nnL I) / nnL I -/ field_simp
      --> this : Jop ML (JhL ⟨g, p⟩) x ![a, b, c, d, e] = (1 / 8 * ∑ i ∈ range 5, ∑ r ∈ range 2, have c_1 := joL (↑⟨g, p⟩) (a5 (sel i) ![a, b, c, d, e]) r; jc (↑⟨g, p⟩) (alL (a5 (sel i) ![a, b, c, d, e])) r * y (up 0 i c_1 (![a, b, c, d, e] 0)) (up 1 i c_1 (![a, b, c, d, e] 1)) (up 2 i c_1 (![a, b, c, d, e] 2)) (up 3 i c_1 (![a, b, c, d, e] 3)) (up 4 i c_1 (![a, b, c, d, e] 4))) / nnL ![a, b, c, d, e]
      rw [G.j _ _ m, eq_comm, div_eq_zero_iff, or_iff_left (nnLp m).ne', mul_eq_zero, or_iff_right (by norm_num)] at this
      --> this : (∑ i ∈ range 5, …) = 0
      simp only [Finset.prod_eq_one_iff, mem_range] at k4
      --> k4 : ∀ i < 3, ∀ i_1 < 5, ∀ i_2 < 2, zg (up 0 i_1 (joL i (sel i_1 a b c d e) i_2) a) (up 1 i_1 (joL i (sel i_1 a b c d e) i_2) b) (up 2 i_1 (joL i (sel i_1 a b c d e) i_2) c) (up 3 i_1 (joL i (sel i_1 a b c d e) i_2) d) (up 4 i_1 (joL i (sel i_1 a b c d e) i_2) e) = 1
      simp only [Lfs, Lfm]; refine .trans ?_ this; sc i hi; sc r hr; rw [key (k4 g p i hi r hr)]; /-> i : ℕ;  hi : i < 5;  r : ℕ;  hr : r < 2  ⊢ jc g (alL (sel i a b c d e)) r * y … … … … … = have c_1 := joL (↑⟨g, p⟩) (a5 (sel i) ![a, b, c, d, e]) r; jc (↑⟨g, p⟩) (alL (a5 (sel i) ![a, b, c, d, e])) r * y (up 0 i c_1 (![a, b, c, d, e] 0)) (up 1 i c_1 (![a, b, c, d, e] 1)) (up 2 i c_1 (![a, b, c, d, e] 2)) (up 3 i c_1 (![a, b, c, d, e] 3)) (up 4 i c_1 (![a, b, c, d, e] 4)) -/ rfl
    --> p : ¬g < 3;  q : g = 3
    --> ⊢ (Lf NZ X fun t => zd t a b c d e - (zd t d b c a e + zd t a d c b e + zd t a b d c e)) = 0
    · simp only [Lfa, Lfb, key k0, key k1, key k2, key k3, y, nnLf a b c d e]; rw [G.f]; /-> ⊢ (x ![d, b, c, a, e] + x ![a, d, c, b, e] + x ![a, b, d, c, e]) * nnL ![a, b, c, d, e] - (x ![d, b, c, a, e] * nnL ![a, b, c, d, e] + x ![a, d, c, b, e] * nnL ![a, b, c, d, e] + x ![a, b, d, c, e] * nnL ![a, b, c, d, e]) = 0 -/ ring
    --> p : ¬g < 3;  q : ¬g = 3;  r : (lo (alL a) + lo (alL b) + lo (alL c) + lo (alL d) + lo (alL e)) % 2 = 1
    --> ⊢ (Lf NZ X fun t => zd t a b c d e) = 0
    · rw [key k0]; /-> ⊢ y a b c d e = 0 -/ exact mul_eq_zero_of_left (not_not.1 fun n => by have := G.p _ m n; simp [Fin.sum_univ_five] at this; omega) _
    --> p : ¬g < 3;  q : ¬g = 3
    --> r : ¬(lo (alL a) + lo (alL b) + lo (alL c) + lo (alL d) + lo (alL e)) % 2 = 1
    --> ⊢ (Lf NZ X fun t => 0) = 0
    · simp [Lf]
  have P : 0 ≤ Q2 _ X _ := fRow X
  --> P : 0 ≤ Q2 NZ X fun x y => ∑ p ∈ range NR, row x p * row y p - 1e-9 * dl x y
  simp only [Q2b, Q2s, Q2d] at P
  --> P : 0 ≤ (∑ i ∈ range NR, (Lf NZ X fun x => row x i) * Lf NZ X fun x => row x i) - ∑ i ∈ range NZ, 1e-9 * X i ^ 2
  rw [sum_eq_zero fun p k => mul_eq_zero_of_left (by
    --> p : ℕ;  k : p ∈ range NR  ⊢ (Lf NZ X fun x => row x p) = 0
    unfold row; split_ifs with l
    --> l : p < 11  ⊢ (Lf NZ X fun x => dl p x) = 0
    · rw [Lfd _ _ (l.trans (by decide))]; /-> ⊢ X p = 0 -/ simp only [X, h p l, zero_mul]
    --> l : ¬p < 11  ⊢ (Lf NZ X fun x => rel (rt p 5) x (rt p 0) (rt p 1) (rt p 2) (rt p 3) (rt p 4)) = 0
    · exact R (fRok p (mem_range.1 k)) _) _, ← mul_sum] at P
  --> P : 0 ≤ 0 - 1e-9 * ∑ i ∈ range NZ, X i ^ 2
  have Z := (Finset.sum_eq_zero_iff_of_nonneg (s := range NZ) fun i _ => sq_nonneg (X i)).1 (le_antisymm (by linarith) (by positivity))
  --> Z : ∀ i ∈ range NZ, X i ^ 2 = 0
  by_contra n
  --> n : ¬x I = 0  ⊢ False
  refine G.y.wl (P := fun a b c d e => a < ML ∧ b < ML ∧ c < ML ∧ d < ML ∧ e < ML → zk (kl a b c d e) ≠ 1) (fun a b c d e k => ?_) (fun a b c d e p q r n k z => ?_) I n (all5.1 (mc.1 m)) z
  --> a b c d e : ℕ;  k : a < ML ∧ b < ML ∧ c < ML ∧ d < ML ∧ e < ML → zk (kl a b c d e) ≠ 1
  --> ⊢ (b < ML ∧ a < ML ∧ c < ML ∧ d < ML ∧ e < ML → zk (kl b a c d e) ≠ 1) ∧ (a < ML ∧ c < ML ∧ b < ML ∧ d < ML ∧ e < ML → zk (kl a c b d e) ≠ 1) ∧ (a < ML ∧ b < ML ∧ c < ML ∧ e < ML ∧ d < ML → zk (kl a b c e d) ≠ 1)
  · refine ⟨?_, ?_, ?_⟩ <;> intro l <;> convert k (by omega) using 2 <;> unfold kl ky <;> omega
  --> a b c d e : ℕ;  p : a < b;  q : b < c;  r : d < e;  n : x ![a, b, c, d, e] ≠ 0
  --> k : a < ML ∧ b < ML ∧ c < ML ∧ d < ML ∧ e < ML;  z : zk (kl a b c d e) = 1
  have o := zok_e ((fZok c (by omega) b q a p e (by omega) d r).resolve_left (not_not.2 z))
  --> o : zi b c e < NZ ∧ zT (zi b c e) = ![a, b, c, d, e]
  have := Z _ (mem_range.2 o.1); simp only [X, o.2] at this
  --> this : (x ![a, b, c, d, e] * nnL ![a, b, c, d, e]) ^ 2 = 0
  exact pow_ne_zero 2 (mul_ne_zero n (nnLp (mc.2 (all5.2 k))).ne') this
def lb (a : ℕ) := if a < ML then lab a else 8
theorem lb_e (a) : lb a < 9 ∧ (lb a < 8 ↔ a < ML) ∧ (lb a = a ∨ 5 ≤ a ∧ 5 ≤ lb a) ∧ Numerics.le (lb a) ≤ epL a := by
  have : 5 ≤ ML := by decide
  have := fLab a; have := fLe; unfold lb epL; /-> this✝ : a < ML → lab a < 8 ∧ (lab a = a ∨ 5 ≤ a ∧ 5 ≤ lab a) ∧ le (lab a) ≤ eps (shL a);  this : le 8 ≤ eQ  ⊢ (if a < ML then lab a else 8) < 9 ∧ ((if a < ML then lab a else 8) < 8 ↔ a < ML) ∧ ((if a < ML then lab a else 8) = a ∨ 5 ≤ a ∧ 5 ≤ if a < ML then lab a else 8) ∧ le (if a < ML then lab a else 8) ≤ if a < ML then eps (shL a) else eQ -/ grind
theorem a0_l (I : Tu) : a5 a0 (lb ∘ I) ≤ ∑ i, (epL (I i) + 1/2 * ∑ j, wt wb i j I) - EL := by
  simp only [a5, a0, Finset.sum_range, sel_e]
  --> ⊢ ∑ x, le ((lb ∘ I) x) - EL + (∑ x, ∑ x_1, if ↑x ≠ ↑x_1 ∧ (lb ∘ I) x < 5 ∧ (lb ∘ I) x_1 < 5 then wb (if (∑ x_2, if ↑x_2 = ↑x ∨ ↑x_2 = ↑x_1 then 0 else nd ((lb ∘ I) x_2) 0) = 0 then 0 else 1) ((lb ∘ I) x) ((lb ∘ I) x_1) else 0) / 2 ≤ …
  rw [sum_add_distrib, ← mul_sum, sub_add_eq_add_sub, one_div, inv_mul_eq_div]
  --> ⊢ ∑ x, le ((lb ∘ I) x) + … - EL ≤ ∑ x, epL (I x) + (∑ i, ∑ j, wt wb i j I) / 2 - EL
  refine sub_le_sub_right (add_le_add (sum_le_sum fun i _ => (lb_e _).2.2.2) (le_of_eq ?_)) _
  --> ⊢ … = (∑ i, ∑ j, wt wb i j I) / 2
  congr 1; sc i hi; rw [Fin.sum_univ_succAbove _ i, if_neg (by simp), zero_add]; sc j hj
  --> i : Fin 5;  hi : i ∈ Finset.univ;  j : Fin 4;  hj : j ∈ Finset.univ
  --> ⊢ (if ↑i ≠ ↑(i.succAbove j) ∧ (lb ∘ I) i < 5 ∧ (lb ∘ I) (i.succAbove j) < 5 then wb (if (∑ x, if ↑x = ↑i ∨ ↑x = ↑(i.succAbove j) then 0 else nd ((lb ∘ I) x) 0) = 0 then 0 else 1) ((lb ∘ I) i) ((lb ∘ I) (i.succAbove j)) else 0) = wt wb i j I
  have l (a) : (lb a < 5 ↔ a < 5) ∧ (lb a = 0 ↔ a = 0) ∧ (a < 5 → lb a = a) := by have := (lb_e a).2.2.1; /-> this : lb a = a ∨ 5 ≤ a ∧ 5 ≤ lb a -/ omega
  unfold wt; refine if_ctx_congr (by simp [l, Fin.val_inj]) (fun h => ?_) fun _ => rfl
  --> h : I i < 5 ∧ I (i.succAbove j) < 5
  --> ⊢ … = wb (if ∀ (m : Fin 3), I (i.succAbove (j.succAbove m)) ≠ 0 then 0 else 1) (I i) (I (i.succAbove j))
  simp only [Function.comp, (l _).2.2 h.1, (l _).2.2 h.2]; congr 1; refine if_congr ?_ rfl rfl
  --> ⊢ (∑ x, if ↑x = ↑i ∨ ↑x = ↑(i.succAbove j) then 0 else nd (lb (I x)) 0) = 0 ↔ …
  rw [Fin.sum_univ_succAbove _ i, Fin.sum_univ_succAbove _ j]; /-> ⊢ (if ↑i = ↑i ∨ ↑i = ↑(i.succAbove j) then 0 else nd (lb (I i)) 0) + ((if ↑(i.succAbove j) = ↑i ∨ ↑(i.succAbove j) = ↑(i.succAbove j) then 0 else nd (lb (I (i.succAbove j))) 0) + ∑ i_1, if ↑(i.succAbove (j.succAbove i_1)) = ↑i ∨ ↑(i.succAbove (j.succAbove i_1)) = ↑(i.succAbove j) then 0 else nd (lb (I (i.succAbove (j.succAbove i_1)))) 0) = 0 ↔ … -/ simp [Fin.val_inj, nd, (l _).2.1]
theorem am_p {I} (m : I ∈ cube 5 ML) : 0 < am (a5 kl I) := by
  have l (i) : lab (I i) < 9 := (fLab _ (mc.1 m i)).1.trans (by decide)
  exact fAm _ (l _) _ (l _) _ (l _) _ (l _) _ (l _)
theorem ia_p {I} (m : I ∈ cube 5 ML) : 0 ≤ ia I := by have := am_p m; unfold ia; /-> this : 0 < am (a5 kl I)  ⊢ 0 ≤ if zk (a5 kl I) = 1 then 0 else (am (a5 kl I))⁻¹ -/ split_ifs <;> positivity
theorem crude {x} (G : GoodL x) (h : ∀ p < 11, x (zT p) = 0) (r : ℝ) (I) : (if I ∈ cube 5 ML then -(2 * (r * x I) + ia I * (r*r)) else 0) ≤ (∑ i, (epL (I i) + 1/2 * ∑ j, wt wb i j I) - EL) * x I ^ 2 := by
  by_cases n : x I = 0
  --> n : x I = 0
  · rw [n]; split_ifs with m; nlinarith [ia_p m, mul_self_nonneg r]; /-> m : I ∉ cube 5 ML  ⊢ 0 ≤ (∑ i, (epL (I i) + 1 / 2 * ∑ j, wt wb i j I) - EL) * 0 ^ 2 -/ simp
  --> n : ¬x I = 0
  have l (i) := lb_e (I i); have k (m : I ∈ cube 5 ML) : a5 kl I = a5 ky (lb ∘ I) := by simp only [a5, kl, Function.comp, lb, mc.1 m, if_true]
  --> l : ∀ (i : Fin 5), lb (I i) < 9 ∧ (lb (I i) < 8 ↔ I i < ML) ∧ (lb (I i) = I i ∨ 5 ≤ I i ∧ 5 ≤ lb (I i)) ∧ le (lb (I i)) ≤ epL (I i)
  have z := mt (G.y.z (a := I 0) (b := I 1) (c := I 2) (d := I 3) (e := I 4)) (by rwa [eta5])
  --> z : ¬(I 0 = I 1 ∨ I 0 = I 2 ∨ I 1 = I 2 ∨ I 3 = I 4)
  have q (i j) (h : lb (I i) < 5) (e : lb (I i) = lb (I j)) : I i = I j := by have := (l i).2.2.1; have := (l j).2.2.1; /-> this✝ : lb (I i) = I i ∨ 5 ≤ I i ∧ 5 ≤ lb (I i);  this : lb (I j) = I j ∨ 5 ≤ I j ∧ 5 ≤ lb (I j) -/ omega
  obtain a|a|a|a|a := fA0 _ (l 0).1 _ (l 1).1 _ (l 2).1 _ (l 3).1 _ (l 4).1
  --> a : lb (I 0) < 5 ∧ (lb (I 0) = lb (I 1) ∨ lb (I 0) = lb (I 2))
  · have := a.2.imp (q _ _ a.1) (q _ _ a.1); /-> this : I 0 = I 1 ∨ I 0 = I 2 -/ omega
  --> a : lb (I 1) < 5 ∧ lb (I 1) = lb (I 2)
  · have := q _ _ a.1 a.2; /-> this : I 1 = I 2 -/ omega
  --> a : lb (I 3) < 5 ∧ lb (I 3) = lb (I 4)
  · have := q _ _ a.1 a.2; /-> this : I 3 = I 4 -/ omega
  --> a : zk (ky (lb (I 0)) (lb (I 1)) (lb (I 2)) (lb (I 3)) (lb (I 4))) = 1 ∧ lb (I 0) < 8 ∧ lb (I 1) < 8 ∧ lb (I 2) < 8 ∧ lb (I 3) < 8 ∧ lb (I 4) < 8
  · have m : I ∈ cube 5 ML := mc.2 (all5.2 (by simpa only [(l _).2.1] using a.2))
    exact (n (vanish G h m (by rw [k m]; exact a.1))).elim
  --> a : zk (ky (lb (I 0)) (lb (I 1)) (lb (I 2)) (lb (I 3)) (lb (I 4))) = 0 ∧ am (ky (lb (I 0)) (lb (I 1)) (lb (I 2)) (lb (I 3)) (lb (I 4))) ≤ a0 (lb (I 0)) (lb (I 1)) (lb (I 2)) (lb (I 3)) (lb (I 4))
  have p : 0 < am (a5 ky (lb ∘ I)) := fAm _ (l 0).1 _ (l 1).1 _ (l 2).1 _ (l 3).1 _ (l 4).1
  refine le_trans (b := am (a5 ky (lb ∘ I)) * _) ?_ (mul_le_mul_of_nonneg_right (a.2.trans (a0_l I)) (sq_nonneg _))
  --> ⊢ (if I ∈ cube 5 ML then -(2 * (r * x I) + ia I * (r * r)) else 0) ≤ am (a5 ky (lb ∘ I)) * x I ^ 2
  split_ifs with m; swap; /-> m : I ∉ cube 5 ML  ⊢ 0 ≤ am (a5 ky (lb ∘ I)) * x I ^ 2 -/ positivity
  --> m : I ∈ cube 5 ML  ⊢ -(2 * (r * x I) + ia I * (r * r)) ≤ am (a5 ky (lb ∘ I)) * x I ^ 2
  rw [ia, k m, if_neg (c := zk (a5 ky (lb ∘ I)) = 1) (a.1.trans_ne zero_ne_one)]; generalize am (a5 ky _) = A at p; field_simp; /-> A : ℝ;  p : 0 < A  ⊢ -(r * (2 * x I * A + r)) ≤ x I ^ 2 * A ^ 2 -/ nlinarith [sq_nonneg (r + A * x I)]
section
variable {e : ℕ → Space → ℝ} (B : Bas ML e) (h : ∀ a < ML, e a = gL a)
include B h
theorem keyL {F} (c5 : C5 F) (G : GoodL (co e F)) (c : ℕ → ℝ) (z : ∀ p < 11, co e F (zT p) = ΦL c (zT p)) : 12 * 0.000000001 * ∑ k ∈ range NKL, c k^2 ≤ En F - EL * ∫ x, F x * F x ∂μn 5 := by
  obtain ⟨T, S, L⟩ := (OB1 B h).low (ΦLs c) B c5 (bazL h) EL
  --> T : ℝ
  --> S : HasSum (fun I => (∑ i, ((OB1 B h).ep (I i) + 1 / 2 * ∑ j, wt wb i j I) - EL) * (co e F I - ΦL c I) ^ 2) T
  --> L : T + ∑ I ∈ cube 5 ML, Hop ML (OB1 B h).hm (Vc e) EL (ΦL c) I * (2 * co e F I - ΦL c I) ≤ En F - EL * ∫ (x : Fin 5 → Space), F x * F x ∂μn 5 + ∑ I ∈ cube 5 ML, ΦL c I * Cop ML (OB1 B h).u (OB1 B h).O (ΦL c) I
  have g : GoodL fun I => co e F I - ΦL c I := by
    simpa [sub_eq_add_neg] using GoodL.lin .univ ![1, -1] (φ := ![co e F, ΦL c]) fun k _ => by fin_cases k; /-> x✝ : (fun i => i) ⟨0, ⋯⟩ ∈ Finset.univ  ⊢ GoodL (![co e F, ΦL c] ((fun i => i) ⟨0, ⋯⟩)) -/ exacts [G, ΦLg c]
  have A := hasSum_le (fun I => crude g (fun p l => sub_eq_zero.2 (z p l)) (HHL (ΦL c) I) I) (hs_if (cube 5 ML) _) S
  --> A : ∑ i ∈ cube 5 ML, -(2 * (HHL (ΦL c) i * (co e F i - ΦL c i)) + ia i * (HHL (ΦL c) i * HHL (ΦL c) i)) ≤ T
  have E (I) (m : I ∈ cube 5 ML) : Hop ML (OB1 B h).hm (Vc e) EL (ΦL c) I * (2 * co e F I - ΦL c I) = 2 * (HHL (ΦL c) I * (co e F I - ΦL c I)) + ΦL c I * HHL (ΦL c) I := by
    have this (i j) : P2 ML i j (Vc e) (ΦL c) I = P2 ML i j (Vc gL) (ΦL c) I := by unfold P2; sc a ha; sc b hb; /-> a : ℕ;  ha : a < ML;  b : ℕ;  hb : b < ML  ⊢ Vc e (I i) (I j) a b * ΦL c (update (update I j b) i a) = Vc gL (I i) (I j) a b * ΦL c (update (update I j b) i a) -/ simp only [Vc, h _ ha, h _ hb, h _ (mc.1 m _)]
    change Hop ML hmL _ _ _ _ * _ = _; simp only [HHL, Hop, this]; /-> ⊢ (∑ x, (P1 ML x hmL (ΦL c) I + 1 / 2 * ∑ x_1, P2 ML x (x.succAbove x_1) (Vc gL) (ΦL c) I) - EL * ΦL c I) * (2 * co e F I - ΦL c I) = 2 * ((∑ x, (P1 ML x hmL (ΦL c) I + 1 / 2 * ∑ x_1, P2 ML x (x.succAbove x_1) (Vc gL) (ΦL c) I) - EL * ΦL c I) * (co e F I - ΦL c I)) + ΦL c I * (∑ x, (P1 ML x hmL (ΦL c) I + 1 / 2 * ∑ x_1, P2 ML x (x.succAbove x_1) (Vc gL) (ΦL c) I) - EL * ΦL c I) -/ ring
  have C : ∑ I ∈ cube 5 ML, ΦL c I * Cop ML (OB1 B h).u (OB1 B h).O (ΦL c) I = 12 * Q2 NKL c Cm := by
    have this (I) : Cop ML (OB1 B h).u (OB1 B h).O (ΦL c) I = ∑ k ∈ range NKL, c k * CC (φL k) I := Cop_l ..
    simp only [this]; simp only [ΦL]; rw [bil, Q2, mul_sum]; sc k hk; rw [mul_sum]; sc n hn; rw [Cme hk hn]; /-> k : ℕ;  hk : k < NKL;  n : ℕ;  hn : n < NKL  ⊢ c k * (12 * Cm k n) * c n = 12 * (c k * Cm k n * c n) -/ ring
  have R : ∑ I ∈ cube 5 ML, ia I * (HHL (ΦL c) I * HHL (ΦL c) I) ≤ 12 * ∑ k ∈ range NKL, res k / wk k * c k^2 := by
    simp only [ΦLl]
    --> ⊢ ∑ x ∈ cube 5 ML, ia x * ((∑ k ∈ range NKL, c k * HHL (φL k) x) * ∑ k ∈ range NKL, c k * HHL (φL k) x) ≤ …
    refine (sum_le_sum fun I m => mul_le_mul_of_nonneg_left (csB (LinearMap.mul ℝ ℝ) mul_comm mul_self_nonneg (range NKL) (fun k => c k * HHL (φL k) I) wk (fun k a => fWk.1 k (mem_range.1 a)) fWk.2) (ia_p m)).trans (le_of_eq ?_)
    --> ⊢ ∑ i ∈ cube 5 ML, ia i * ∑ i_1 ∈ range NKL, ((LinearMap.mul ℝ ℝ) (c i_1 * HHL (φL i_1) i)) (c i_1 * HHL (φL i_1) i) / wk i_1 = …
    simp only [mul_sum, LinearMap.mul_apply']; rw [sum_comm]; sc k hk; rw [← mul_assoc, ← mul_div_assoc, ← res_e hk, sum_div, sum_mul]; /-> k : ℕ;  hk : k < NKL  ⊢ ∑ x ∈ cube 5 ML, ia x * (c k * HHL (φL k) x * (c k * HHL (φL k) x) / wk k) = ∑ i ∈ cube 5 ML, HHL (φL k) i * (ia i * HHL (φL k) i) / wk k * c k ^ 2 -/ sring
  have P : 0 ≤ Q2 _ c _ := fFin c
  --> P : 0 ≤ Q2 NKL c fun k n => HmL k n - Cm k n - (res k / wk k + 1e-9) * dl k n
  simp only [Q2b, Q2d] at P; simp only [add_mul, sum_add_distrib, ← mul_sum] at P
  --> P : 0 ≤ Q2 NKL c HmL - Q2 NKL c Cm - (∑ x ∈ range NKL, res x / wk x * c x ^ 2 + 1e-9 * ∑ i ∈ range NKL, c i ^ 2)
  rw [sum_congr rfl E, C, sum_add_distrib, ΦLh] at L; rw [Finset.sum_neg_distrib, sum_add_distrib] at A
  --> L : T + (∑ x ∈ cube 5 ML, 2 * (HHL (ΦL c) x * (co e F x - ΦL c x)) + 12 * ∑ k ∈ range NKL, ∑ n ∈ range NKL, c k * HmL k n * c n) ≤ … + 12 * Q2 NKL c Cm
  --> A : -(∑ x ∈ cube 5 ML, 2 * (HHL (ΦL c) x * (co e F x - ΦL c x)) + ∑ x ∈ cube 5 ML, ia x * (HHL (ΦL c) x * HHL (ΦL c) x)) ≤ T
  unfold Q2 at P L; linarith
theorem co_J {F} (c5 : C5 F) (g : Fin 3) {I} (m : I ∈ cube 5 ML) : co e (turn g (g+1) F) I = -Jop ML (JhL g) (co e F) I := by
  have l (i : Fin 5) := c5.ld (v := fun x => Pi.single i (jv g (x i))) ((continuous_single (A := fun _ => Space) i).comp (by fun_prop))
  --> l : ∀ (i : Fin 5), L5 fun x => (fderiv ℝ F x) (Pi.single i (jv g (x i)))
  refine ((HI.sum .univ fun i _ => h2 (pe2 B.f I) (l i)).cg (fun x => by rw [turn_e, mul_sum]) ?_).e
  --> ⊢ ∑ i, ∫ (x : Fin 5 → Space), pe e I x * (fderiv ℝ F x) (Pi.single i (jv g (x i))) ∂μn 5 = -Jop ML (JhL g) (co e F) I
  rw [Jop, ← Finset.sum_neg_distrib]; sc i hi; obtain ⟨a, J, rfl⟩ := ex_ins i I; have ha := ((mci i).1 m).1
  --> i : Fin 5;  hi : i ∈ Finset.univ;  a : ℕ;  J : Fin 4 → ℕ;  m : ins i a J ∈ cube 5 ML;  ha : a < ML
  --> ⊢ ∫ (x : Fin 5 → Space), pe e (ins i a J) x * … ∂μn 5 = -P1 ML i (JhL g) (co e F) (ins i a J)
  have s := sl_1 B.f c5 i J; have f := frn B.f 4
  --> s : C1 (sl e i F J) ∧ ∀ (x v : Space), (fderiv ℝ (sl e i F J) x) v = sl e i (fun x => (fderiv ℝ F x) (Pi.single i v)) J x
  --> f : Frame (μn 4) (pe e)
  have E : sl e i (fun x => fderiv ℝ F x (Pi.single i (jv g (x i)))) J = JJ g (sl e i F J) := by ext x; simp only [JJ, s.2]; /-> x : Space  ⊢ sl e i … J x = sl e i (fun x_1 => (fderiv ℝ F x_1) (Pi.single i (jv g x))) J x -/ simp only [sl, Fin.insertNth_apply_same]
  have j2 : L2 (JJ g (sl e i F J)) := E ▸ f.pm ((l i).comp_measurePreserving (mp1 i)) J
  change co e _ _ = _
  --> ⊢ co e (fun x => (fderiv ℝ F x) (Pi.single i (jv g (x i)))) (ins i a J) = -P1 ML i (JhL g) (co e F) (ins i a J)
  rw [← sl_co B.f f i (l i), E, P1_i, h a ha, sum_congr rfl fun c k => by rw [← sl_co B.f f i c5.l, h c (mem_range.1 k)]]
  --> ⊢ ip (gL a) (JJ g (sl e i F J)) = -∑ c ∈ range ML, JhL g a c * ip (gL c) (sl e i F J)
  have s := s.1; generalize sl e i F J = u at s j2
  --> u : Space → ℝ;  s : C1 u;  j2 : L2 (JJ g u)
  --> ⊢ ip (gL a) (JJ g u) = -∑ c ∈ range ML, JhL g a c * ip (gL c) u
  have K := HI.lin (range ML) (JhL g a) fun c => hip (gLB c).l2 s.b.l2
  --> K : HI μ (fun x => ∑ i ∈ range ML, JhL g a i * (gL i x * u x)) (∑ i ∈ range ML, JhL g a i * ip (gL i) u)
  rw [← K.e, ← (polar K.i).e, gL, ip_orb _ (radLD _) j2, ← integral_neg]; rc r hr
  --> r : ℝ;  hr : 0 < r
  --> ⊢ (r ^ 2 * radL (shL a) r * av fun x => Y (alL a) x * JJ g u (r • x)) = -(r ^ 2 * av fun n => ∑ i ∈ range ML, JhL g a i * (gL i (r • n) * u (r • n)))
  simp only [← JJ_s s.d]; rw [av_JJ (v := fun x => u (r • x)) (Y_d _) (s.d.comp (by fun_prop)), mul_neg, mul_assoc, ← av_mul (radL _ _)]; congr 2
  --> ⊢ (av fun x => radL (shL a) r * (JJ g (Y (alL a)) x * u (r • x))) = …
  refine av_cg fun n => ?_
  --> n : ↑Sp
  --> ⊢ radL (shL a) r * (JJ g (Y (alL a)) ↑n * u (r • ↑n)) = ∑ i ∈ range ML, JhL g a i * (gL i (r • ↑n) * u (r • ↑n))
  rw [← mul_assoc, ← JhLY g ha (radL · r), sum_mul]; /-> ⊢ ∑ i ∈ range ML, JhL g a i * (radL (shL i) r * Y (alL i) ↑n) * u (r • ↑n) = … -/ simp only [gL, orbS hr, mul_assoc]
theorem co_G {F} (s : states.IsState F) : GoodL (co e F) := by
  obtain ⟨d, cs, ⟨pa, sp, om, pr⟩, -⟩ := s
  --> d : ContDiff ℝ (↑⊤) F;  cs : HasCompactSupport F;  pa : (molecule 5 3 nuclei).Allowed F
  --> sp : PureSpin 3 F;  om : HasOrbitalMomentum 0 F;  pr : HasSign (fun r => -r) 1 F
  have c5 : C5 F := ⟨d.of_le (by simp), cs⟩
  have H {F} (c : C5 F) (I) : HI _ _ (co e F I) := h2 (pe2 B.f I) c.l
  --> H : ∀ {F : X5 → ℝ}, C5 F → ∀ (I : Fin 5 → ℕ), HI (μn 5) (fun x => pe e I x * F x) (co e F I)
  have sw (i j I) : HI (μn 5) (fun x => pe e I x * F (x ∘ Equiv.swap i j)) (co e F (I ∘ Equiv.swap i j)) :=
    ((H c5 (I ∘ Equiv.swap i j)).comp (φ := fun x : X5 => x ∘ Equiv.swap i j) (measurePreserving_arrowCongr' (fun _ => μ) (fun _ => μ) (Equiv.swap i j) (.refl _) fun _ => .id μ)).cg (fun x => by rw [pe_sw]; congr 2; ext; simp) rfl
  refine ⟨fun i j a b I => (sw i j I).eq ((H c5 I).mul _) fun x => by rw [pa i j a b]; ring, fun a b c d e' => ?_, fun I m n => ?_, ?_⟩
  --> a b c d e' : ℕ
  --> ⊢ co e F ![a, b, c, d, e'] = co e F ![d, b, c, a, e'] + co e F ![a, d, c, b, e'] + co e F ![a, b, d, c, e']
  · refine ((H c5 _).eq (((sw 0 3 _).add (sw 1 3 _)).add (sw 2 3 _)) fun x => ?_).trans (fockS (co e F) ![a,b,c,d,e'])
    --> x : Fin 5 → Space
    --> ⊢ pe e ![a, b, c, d, e'] x * F x = pe e ![a, b, c, d, e'] x * F (x ∘ ⇑(Equiv.swap 0 3)) + pe e ![a, b, c, d, e'] x * F (x ∘ ⇑(Equiv.swap 1 3)) + pe e ![a, b, c, d, e'] x * F (x ∘ ⇑(Equiv.swap 2 3))
    rw [sp 3 le_rfl x, sum3]; /-> ⊢ pe e ![a, b, c, d, e'] x * (F (x ∘ ⇑(Equiv.swap 0 3)) + F (x ∘ ⇑(Equiv.swap 1 3)) + F (x ∘ ⇑(Equiv.swap 2 3))) = … -/ ring
  --> I : Fin 5 → ℕ;  m : I ∈ cube 5 ML;  n : co e F I ≠ 0  ⊢ (∑ i, lo (alL (I i))) % 2 = 0
  · by_contra o
    --> o : ¬(∑ i, lo (alL (I i))) % 2 = 0  ⊢ False
    have := ((H c5 I).comp (φ := fun x : X5 => -x) (measurePreserving_pi (fun _ => μ) (fun _ => μ) fun _ => Measure.measurePreserving_neg μ)).eq ((H c5 I).mul (-1)) fun x => by
      --> x : X5  ⊢ pe e I (-x) * F (-x) = -1 * (pe e I x * F x)
      rw [show F (-x) = _ from pr x]; simp only [pe, h _ (mc.1 m _), gL, Pi.neg_apply, orb_n (oaL (mc.1 m _)).a9, Finset.prod_mul_distrib, Finset.prod_pow_eq_pow_sum, (Nat.odd_iff.2 (Nat.mod_two_ne_zero.1 o)).neg_one_pow]; /-> ⊢ (-1 * ∏ x_1, orb (alL (I x_1)) (radL (shL (I x_1))) (x x_1)) * (1 * F x) = -1 * ((∏ x_1, orb (alL (I x_1)) (radL (shL (I x_1))) (x x_1)) * F x) -/ ring
    --> this : co e F I = -1 * co e F I
    exact n (by linarith)
  --> ⊢ ∀ (g : Fin 3), ∀ I ∈ cube 5 ML, Jop ML (JhL g) (co e F) I = 0
  have T {F : X5 → ℝ} (d : ContDiff ℝ (⊤:ℕ∞) F ∧ HasCompactSupport F) (g : Fin 3) : ContDiff ℝ (⊤:ℕ∞) (turn g (g+1) F) ∧ HasCompactSupport (turn g (g+1) F) := by
    refine ⟨?_, (d.2.fderiv ℝ).mono fun x n z => n (by simp [turn, z])⟩
    --> ⊢ ContDiff ℝ (↑⊤) (turn g (g + 1) F)
    rw [funext (turn_e g F)]; /-> ⊢ ContDiff ℝ ↑⊤ fun x => ∑ i, (fderiv ℝ F x) (Pi.single i (jv g (x i))) -/ exact ContDiff.sum fun i _ => (d.1.fderiv_right (by simp)).clm_apply ((contDiff_single (𝕜 := ℝ) (F' := fun _ => Space) _ i).comp (by fun_prop))
  have C {F : X5 → ℝ} (d : ContDiff ℝ (⊤:ℕ∞) F ∧ HasCompactSupport F) : C5 F := ⟨d.1.of_le (by simp), d.2⟩
  have Z (I) (m : I ∈ cube 5 ML) : ∑ g, Jop ML (JhL g) (Jop ML (JhL g) (co e F)) I = 0 := by
    rw [← (HI.sum .univ fun g _ => H (C (T (T ⟨d, cs⟩ g) g)) I).eq HI.zero fun x => by rw [← mul_sum, Fin.sum_univ_three]; /-> x : Fin 5 → Space  ⊢ pe e I x * (turn 0 (0 + 1) (turn 0 (0 + 1) F) x + turn 1 (1 + 1) (turn 1 (1 + 1) F) x + turn 2 (2 + 1) (turn 2 (2 + 1) F) x) = 0 -/ exact mul_eq_zero_of_right _ ((om x).trans (by simp))]
    --> ⊢ ∑ g, Jop ML (JhL g) (Jop ML (JhL g) (co e F)) I = ∑ i, co e (turn i (i + 1) (turn i (i + 1) F)) I
    sc g hg; rw [co_J B h (C (T ⟨d, cs⟩ g)) g m, Jop_c (fun I m => co_J B h c5 g m) m]; /-> g : Fin 3;  hg : g ∈ Finset.univ  ⊢ Jop ML (JhL g) (Jop ML (JhL g) (co e F)) I = -Jop ML (JhL g) (fun I => -Jop ML (JhL g) (co e F) I) I -/ simp only [Jop, P1, mul_neg, Finset.sum_neg_distrib, neg_neg]
  have := sum_eq_zero fun I m => mul_eq_zero_of_right (co e F I) (Z I m)
  --> this : ∑ x ∈ cube 5 ML, co e F x * ∑ g, Jop ML (JhL g) (Jop ML (JhL g) (co e F)) x = 0
  simp only [mul_sum] at this; rw [sum_comm] at this; simp only [Jop_a (JhLa _) (co e F), Finset.sum_neg_distrib, neg_eq_zero] at this
  --> this : ∑ x, ∑ I ∈ cube 5 ML, Jop ML (JhL x) (co e F) I * Jop ML (JhL x) (co e F) I = 0
  exact fun g => (Finset.sum_mul_self_eq_zero_iff _ _).1 ((Finset.sum_eq_zero_iff_of_nonneg fun _ _ => sum_nonneg fun _ _ => mul_self_nonneg _).1 this g (by simp))
end
theorem lower {E} (l : Lev E) : EL ≤ E := by
  obtain ⟨e, f, h, o⟩ := exF ML gL (fun a => (gLB a).l2) fun a x b y => gLo x y
  --> e : ℕ → Space → ℝ;  f : Frame μ e;  h : ∀ a < ML, e a = gL a
  --> o : ∀ (a b : ℕ), b < ML → ip (e a) (e b) = if a = b then 1 else 0
  have B : Bas ML e := ⟨f, fun a k => h a k ▸ gLB a, o⟩
  obtain ⟨ψ, H⟩ := l
  --> ψ : Fin 4 → X5 → ℝ
  --> H : ∀ (c : Fin 4 → ℝ), ∑ a, c a ^ 2 = 1 → states.IsState (∑ a, c a • ψ a) ∧ states.energy (∑ a, c a • ψ a) ≤ E
  have c5 {F} (s : states.IsState F) : C5 F := ⟨s.1.of_le (by simp), s.2.1⟩
  have s (a) : states.IsState (ψ a) := by simpa using (H (fun b => if b = a then 1 else 0) (by simp)).1
  obtain ⟨v, z, i, n⟩ := Fintype.not_linearIndependent_iff.1 fun k : LinearIndependent ℝ (Sum.elim (fun (a : Fin 4) (p : Fin 11) => co e (ψ a) (zT p)) fun (k : Fin 8) p => -φL k (zT p)) => by simpa using k.fintype_card_le_finrank
  --> v : Fin 4 ⊕ Fin 8 → ℝ
  --> z : ∑ i, v i • Sum.elim (fun a p => co e (ψ a) (zT ↑p)) (fun k p => -φL (↑k) (zT ↑p)) i = 0
  --> i : Fin 4 ⊕ Fin 8;  n : v i ≠ 0
  have Z (t : ℝ) (p) (l : p < 11) : co e (∑ a, (t * v (.inl a)) • ψ a) (zT p) = ΦL (fun k => t * v (.inr (Fin.ofNat 8 k))) (zT p) := by
    refine ((HI.lin .univ (fun a => t * v (.inl a)) fun a => h2 (pe2 f (zT p)) (c5 (s a)).l).cg (fun x => by simp only [Finset.sum_apply, Pi.smul_apply, smul_eq_mul, mul_sum]; sring) ?_).e
    --> ⊢ ∑ i, t * v (Sum.inl i) * ∫ (x : Fin 5 → Space), pe e (zT p) x * ψ i x ∂μn 5 = …
    have := congrFun z ⟨p, l⟩; simp [add_neg_eq_zero] at this
    --> this : ∑ a₁, v (Sum.inl a₁) * co e (ψ a₁) (zT p) = ∑ x, v (Sum.inr x) * φL (↑x) (zT p)
    simp only [ΦL, show NKL = 8 from rfl, Finset.sum_range, Fin.ofNat_val_eq_self, mul_assoc, ← mul_sum]; /-> ⊢ t * ∑ i, v (Sum.inl i) * … = t * ∑ x, v (Sum.inr x) * φL (↑x) (zT p) -/ exact congrArg _ this
  by_cases y : ∀ a, v (.inl a) = 0
  --> y : ∀ (a : Fin 4), v (Sum.inl a) = 0
  · have := keyL B h (F := 0) ⟨contDiff_const, .zero⟩ (by convert GoodL.lin (∅ : Finset ℕ) 0 (φ := 0) (by simp); simp [co]) (fun k => v (.inr (Fin.ofNat 8 k))) (by simpa [y] using Z 1)
    --> this : 12 * 1e-9 * ∑ k ∈ range NKL, v (Sum.inr (Fin.ofNat 8 k)) ^ 2 ≤ En 0 - EL * ∫ (x : Fin 5 → Space), 0 x * 0 x ∂μn 5
    rw [show En 0 = 0 by simp [En, hd5]] at this; simp only [show NKL = 8 from rfl, Finset.sum_range, Fin.ofNat_val_eq_self, Pi.zero_apply, mul_zero, integral_zero] at this
    --> this : 12 * 1e-9 * ∑ x, v (Sum.inr x) ^ 2 ≤ 0 - 0
    rcases i with i|i; /-> i : Fin 4;  n : v (Sum.inl i) ≠ 0 -/ exact (n (y i)).elim
    --> i : Fin 8;  n : v (Sum.inr i) ≠ 0
    have p : 0 < ∑ k, v (.inr k)^2 := Finset.sum_pos' (fun _ _ => sq_nonneg _) ⟨i, by simp, by positivity⟩
    linarith
  --> y : ¬∀ (a : Fin 4), v (Sum.inl a) = 0
  obtain ⟨a, y⟩ := not_forall.1 y
  --> a : Fin 4;  y : ¬v (Sum.inl a) = 0
  have p : 0 < ∑ k, v (.inl k)^2 := Finset.sum_pos' (fun _ _ => sq_nonneg _) ⟨a, by simp, by positivity⟩
  obtain ⟨S, L⟩ := H (fun a => (√(∑ k, v (.inl k)^2))⁻¹ * v (.inl a)) (by simp only [mul_pow, ← mul_sum, inv_pow, Real.sq_sqrt p.le, inv_mul_cancel₀ p.ne'])
  --> S : states.IsState (∑ a, ((√(∑ k, v (Sum.inl k) ^ 2))⁻¹ * v (Sum.inl a)) • ψ a)
  --> L : states.energy (∑ a, ((√(∑ k, v (Sum.inl k) ^ 2))⁻¹ * v (Sum.inl a)) • ψ a) ≤ E
  have K := le_trans (a := 0) (by positivity) (keyL B h (c5 S) (co_G B h S) _ (Z _))
  --> K : 0 ≤ En (∑ a, ((√(∑ k, v (Sum.inl k) ^ 2))⁻¹ * v (Sum.inl a)) • ψ a) - EL * ∫ (x : Fin 5 → Space), (∑ a, ((√(∑ k, v (Sum.inl k) ^ 2))⁻¹ * v (Sum.inl a)) • ψ a) x * (∑ a, ((√(∑ k, v (Sum.inl k) ^ 2))⁻¹ * v (Sum.inl a)) • ψ a) x ∂μn 5
  obtain ⟨κ, k0, k⟩ := scale; have N := S.2.2.2; rw [(k _ (c5 S)).2] at N; rw [(k _ (c5 S)).1] at L
  --> κ : ℝ;  L : κ * En (∑ a, ((√(∑ k, v (Sum.inl k) ^ 2))⁻¹ * v (Sum.inl a)) • ψ a) ≤ E;  k0 : 0 < κ
  --> k : ∀ (ψ : X5 → ℝ), C5 ψ → states.energy ψ = κ * En ψ ∧ ∫ (x : X5), ψ x ^ 2 = κ * ∫ (x : Fin 5 → Space), ψ x * ψ x ∂μn 5
  --> N : κ * ∫ (x : Fin 5 → Space), (∑ a, ((√(∑ k, v (Sum.inl k) ^ 2))⁻¹ * v (Sum.inl a)) • ψ a) x * (∑ a, ((√(∑ k, v (Sum.inl k) ^ 2))⁻¹ * v (Sum.inl a)) • ψ a) x ∂μn 5 = 1
  linear_combination L + mul_nonneg k0.le K - EL * N
theorem final : EL ≤ quantity ∧ quantity ≤ EU := ⟨le_csInf ⟨EU, upper⟩ fun _ => lower, csInf_le ⟨EL, fun _ => lower⟩ upper⟩
end
end W
theorem main : Facts → Claim (-765.7408) ∧ ¬Claim (-765.7135099999) := by
  intro h
  --> h : Facts
  obtain ⟨a, b⟩ := @W.final ⟨h⟩
  --> a : EL ≤ quantity;  b : quantity ≤ EU
  unfold Numerics.EL at a; unfold Numerics.EU at b; unfold Claim
  --> a : -765.7408 ≤ quantity;  b : quantity ≤ -765.71351
  --> ⊢ -765.7408 ≤ quantity ∧ ¬-765.7135099999 ≤ quantity
  exact ⟨by linarith, by linarith⟩
```
